# Gap of the two-dimensional Ising model in a transverse field: bounds proved in Lean

## Problem

Qubits on an L by L torus, with Pauli matrices X and Z, have the Hamiltonian

H = −Σ over sites x of [ X(x) + (23/100) Z(x) Z(x+(1,0)) + (17/100) Z(x) Z(x+(0,1)) ].

The number is the gap: the lowest energy of a state that is odd under flipping every spin, minus that of a state that is even, as L goes to infinity.

## Result

The exact value is between 1.085204973737972977687604725360870361328125 and 1.0852049740100255803554318845272064208984375. The gap is 2.5e-10 of its size. This result is probabilistic: some of the numerical facts use random numbers, and the proof shows that the chance of a false bound passing is at most 10⁻⁹.

## The claim in Lean 4

```lean
import Mathlib

namespace Problem

noncomputable section

abbrev Site (L : ℕ) := ZMod L × ZMod L

variable (L : ℕ) [NeZero L]

/-- The value of `Z(x) Z(y)` when `S` is the set of up spins. -/
def aligned (S : Finset (Site L)) (x y : Site L) : ℝ := if (x ∈ S ↔ y ∈ S) then 1 else -1

/-- The Hamiltonian is real, so real amplitudes suffice. -/
def energy (ψ : Finset (Site L) → ℝ) : ℝ :=
  -∑ x : Site L, ∑ S, ψ S * (ψ (symmDiff S {x})
    + (23 / 100 * aligned L S x (x + (1, 0)) + 17 / 100 * aligned L S x (x + (0, 1))) * ψ S)

def lowest (parity : ℝ) : ℝ :=
  sInf (energy L '' {ψ | ∑ S, ψ S ^ 2 = 1 ∧ ∀ S, ψ Sᶜ = parity * ψ S})

end

end Problem

noncomputable def value : ℝ :=
  Filter.limsup (fun n : ℕ => Problem.lowest (n + 1) (-1) - Problem.lowest (n + 1) 1) Filter.atTop

def Lower (b : ℝ) : Prop := b ≤ value

def Upper (b : ℝ) : Prop := value ≤ b
```

## Numerical facts for the lower bound

The proof assumes some finite numerical facts, as the proposition `Facts`, with their definitions in the namespace `Numerics`. They were checked in ball arithmetic by a generated program, which isn't shown.

Some assertions are random. `Passes d` says that those hold for a draw `d` of independent uniform numbers, whose law is `Chance.law`. Of them, `Facts` says only that they hold with probability above 10⁻⁹.

## Proof for the lower bound

Comments that start with `-->` or `/->` are Lean's own output: what is new in the first goal and its hypotheses before the next tactic, apart from very long entries. In them, … is a subterm that hasn't changed since that goal or hypothesis was last shown.

```lean
section -- G.Tac

noncomputable section
set_option autoImplicit false set_option maxHeartbeats 400000 set_option maxRecDepth 1500 open Finset
section
open Lean Meta Elab Tactic
def setScoped {α β σ} (e : ScopedEnvExtension α β σ) (state : σ) : MetaM Unit :=
  modifyEnv (e.ext.modifyState (asyncMode := .local) · fun s => { s with stateStack := s.stateStack.map ({ · with state }) })
/- Only to compile faster: as with `attribute [-instance, -simp]`, the searches skip the library entries that this proof never uses. -/
run_meta do
  let used := Std.HashSet.ofList ("… (72421 characters of data)".splitOn.map String.toName)
  let env ← getEnv
  let keep n := used.contains n || (env.getModuleIdxFor? n).all fun i => env.header.modules[i.toNat]!.module.getRoot != `Mathlib
  let i := instanceExtension.getState env
  setScoped instanceExtension { i with discrTree := i.discrTree.mapArrays (·.filter fun e => e.globalName?.all keep ||
    if let .const c _ := e.keys[0]! then c.getRoot == `Lean || c.getString!.startsWith "Coe" || c.getString!.startsWith "Uses" else true) }
  let s := simpExtension.getState env
  setScoped simpExtension { s with post := s.post.mapArrays (·.filter fun t => t.rfl || t.backwardRfl || t.proof.constName?.all keep) }
/-- Replaces each `let x := v` in the goal by a variable `x` and a hypothesis `x_ : x = v`. -/
elab "lets" : tactic => do
  repeat
    let g ← getMainGoal
    let t ← instantiateMVars (← g.getType)
    let some e@(.letE n ty v b _) := t.find? fun e => e.isLet && !e.letValue!.hasLooseBVars | break
    g.withContext do
      let m ← mkFreshExprSyntheticOpaqueMVar (← withLocalDeclD n ty fun x => do
        mkForallFVars #[x] (← mkArrow (← mkEq x v) (t.replace fun s => if s == e then b.instantiate1 x else none)))
      g.assign (mkApp2 (← mkExpectedTypeHint m (← inferType m)) v (← mkEqRefl v))
      replaceMainGoal [(← m.mvarId!.introN 2 [n, n.appendAfter "_"]).2]

/-- Lets the kernel's queue of tasks catch up. -/
elab "pace" : command => do for _ in [:100] do discard <| IO.wait (← BaseIO.asTask (pure ()))

/-- Leaves only these hypotheses. -/
elab "keeping" "[" ts:term,* "]" : tactic => withMainContext do
  let old ← (← getLocalHyps).filterM fun h => return (← isClass? (← inferType h)).isNone
  for t in ts.getElems do evalTactic (← withFreshMacroScope `(tactic| have h := $t))
  liftMetaTactic1 fun g => g.tryClearMany (old.map (·.fvarId!))
end

macro "om" "[" ts:term,* "]" : tactic => `(tactic| (keeping [$ts,*]; omega))
macro "gr" "[" ts:term,* "]" : tactic => `(tactic| (keeping [$ts,*]; grind))
macro "ω" : term => `(by omega)
macro "ω[" ts:term,* "]" : term => `(by om [$ts,*])
macro "pos!" : term => `(by positivity)

lemma sumc {M} [AddCommMonoid M] {n : ℕ} {f g : ℕ → M} (h : ∀ i < n, f i = g i) : ∑ i ∈ range (n), f i = ∑ i ∈ range (n), g i :=
  sum_congr rfl fun i hi => h i (mem_range.1 hi)
lemma prodc {M} [CommMonoid M] {n : ℕ} {f g : ℕ → M} (h : ∀ i < n, f i = g i) : ∏ i ∈ range (n), f i = ∏ i ∈ range (n), g i :=
  prod_congr rfl fun i hi => h i (mem_range.1 hi)
lemma sumz {M} [AddCommMonoid M] {n : ℕ} {f : ℕ → M} (h : ∀ i < n, f i = 0) : ∑ i ∈ range (n), f i = 0 :=
  sum_eq_zero fun i hi => h i (mem_range.1 hi)
lemma suml {M} [AddCommMonoid M] [PartialOrder M] [IsOrderedAddMonoid M] {n : ℕ} {f g : ℕ → M} (h : ∀ i < n, f i ≤ g i) : ∑ i ∈ range (n), f i ≤ ∑ i ∈ range (n), g i :=
  sum_le_sum fun i hi => h i (mem_range.1 hi)

variable {M : Type*} [AddCommMonoid M] {i j m n x : ℕ}
lemma le_sumr (f : ℕ → ℕ) (h : i < n) : f i ≤ ∑ i ∈ range (n), f i := single_le_sum (by simp) (mem_range.2 h)
lemma pre_le (f : ℕ → ℕ) (h : m ≤ n) : ∑ i ∈ range (m), f i ≤ ∑ i ∈ range (n), f i := sum_le_sum_of_subset (by simpa)
lemma pre_lt (f : ℕ → ℕ) (h : m < n) : ∑ i ∈ range (m), f i + f m ≤ ∑ i ∈ range (n), f i := sum_range_succ f m ▸ pre_le f h
lemma sub_le_sum (f : ℕ → ℕ) (h : i ≤ j) (h' : j + m ≤ i + n) : ∑ t ∈ range (m), f (j + t) ≤ ∑ t ∈ range (n), f (i + t) := by
  simpa [sum_Ico_eq_sum_range] using sum_le_sum_of_subset (f := f) (Ico_subset_Ico h h')
lemma sum_pre (z : ℕ → ℕ) (F : ℕ → M) (n) : ∑ x ∈ range (∑ i ∈ range (n), z i), F x = ∑ i ∈ range (n), ∑ p ∈ range (z i), F (∑ j ∈ range (i), z j + p) := by
  induction n <;> simp only [sum_range_succ, sum_range_zero]
  --> a✝ : ∑ x ∈ range (∑ i ∈ range n✝, z i), F x = ∑ i ∈ range n✝, ∑ p ∈ range (z i), F (∑ j ∈ range i, z j + p)
  --> ⊢ ∑ x ∈ range (∑ i ∈ range n✝, z i + z n✝), F x = ∑ i ∈ range n✝, ∑ p ∈ range (z i), F (∑ i ∈ range i, z i + p) + ∑ p ∈ range (z n✝), F (∑ i ∈ range n✝, z i + p)
  simp only [sum_range_add, *]
lemma ex_pre {z : ℕ → ℕ} (h : x < ∑ i ∈ range (n), z i) : ∃ i < n, ∃ p < z i, x = ∑ j ∈ range (i), z j + p := by
  induction' n with n ih
  --> h : x < ∑ i ∈ range 0, z i  ⊢ ∃ i < 0, ∃ p < z i, x = ∑ j ∈ range i, z j + p
  · simp at h
  --> ih : x < ∑ i ∈ range n, z i → ∃ i < n, ∃ p < z i, x = ∑ j ∈ range i, z j + p
  --> h : x < ∑ i ∈ range (n + 1), z i  ⊢ ∃ i < n + 1, ∃ p < z i, x = ∑ j ∈ range i, z j + p
  rw [sum_range_succ] at h
  --> h : x < ∑ x ∈ range n, z x + z n
  by_cases h' : x < ∑ i ∈ range (n), z i
  --> h' : x < ∑ i ∈ range n, z i
  · obtain ⟨i, _, h⟩ := ih h'; /-> i : ℕ;  left✝ : i < n;  h : ∃ p < z i, x = ∑ j ∈ range i, z j + p -/ exact ⟨i, ω, h⟩
  --> h' : ¬x < ∑ i ∈ range n, z i
  · exact ⟨n, ω, x - ∑ i ∈ range (n), z i, ω, ω⟩
lemma sum_mulr (F : ℕ → M) (m n) : ∑ x ∈ range (n * m), F x = ∑ i ∈ range (n), ∑ p ∈ range (m), F (m * i + p) := by
  simpa [mul_comm] using sum_pre (fun _ => m) F n
lemma sum_cut {F : ℕ → M} (h : m ≤ n) (h' : ∀ i < n, m ≤ i → F i = 0) : ∑ i ∈ range (n), F i = ∑ i ∈ range (m), F i :=
  (sum_subset (by simpa) (by simpa)).symm

/-- `e` cuts an interval into `n` pieces. -/
lemma edge_eq {e : ℕ → ℕ} (h : ∀ i < n, e i ≤ e (i + 1)) (hm : m ≤ n) : e m = e 0 + ∑ i ∈ range (m), (e (i + 1) - e i) := by
  induction' m with m ih
  --> hm : 0 ≤ n  ⊢ e 0 = e 0 + ∑ i ∈ range 0, (e (i + 1) - e i)
  · simp
  --> ih : m ≤ n → e m = e 0 + ∑ i ∈ range m, (e (i + 1) - e i);  hm : m + 1 ≤ n
  --> ⊢ e (m + 1) = e 0 + ∑ i ∈ range (m + 1), (e (i + 1) - e i)
  rw [sum_range_succ]; /-> ⊢ e (m + 1) = e 0 + (∑ x ∈ range m, (e (x + 1) - e x) + (e (m + 1) - e m)) -/ om [ih ω, h m hm]
lemma edge_le {e : ℕ → ℕ} (h : ∀ i < n, e i ≤ e (i + 1)) (hi : i ≤ m) (hm : m ≤ n) : e i ≤ e m := by
  rw [edge_eq h hm, edge_eq h (hi.trans hm)]; gcongr
lemma edge_sum {e : ℕ → ℕ} (h : ∀ i < n, e i ≤ e (i + 1)) (F : ℕ → M) : ∑ x ∈ range (e n - e 0), F (e 0 + x) = ∑ i ∈ range (n), ∑ p ∈ range (e (i + 1) - e i), F (e i + p) := by
  rw [edge_eq h le_rfl, Nat.add_sub_cancel_left, sum_pre]
  --> ⊢ ∑ i ∈ range n, ∑ p ∈ range (e (i + 1) - e i), F (e 0 + (∑ j ∈ range i, (e (j + 1) - e j) + p)) = …
  exact sumc fun i hi => by simp only [← add_assoc, ← edge_eq h hi.le]
lemma edge_ex {e : ℕ → ℕ} (h : e 0 ≤ x) (h' : x < e n) : ∃ i < n, ∃ p < e (i + 1) - e i, x = e i + p := by
  induction' n with n ih
  --> h' : x < e 0  ⊢ ∃ i < 0, ∃ p < e (i + 1) - e i, x = e i + p
  · omega
  --> ih : x < e n → ∃ i < n, ∃ p < e (i + 1) - e i, x = e i + p;  h' : x < e (n + 1)
  --> ⊢ ∃ i < n + 1, ∃ p < e (i + 1) - e i, x = e i + p
  by_cases h' : x < e n
  --> h' : x < e n
  · obtain ⟨i, _, h⟩ := ih h'; /-> i : ℕ;  left✝ : i < n;  h : ∃ p < e (i + 1) - e i, x = e i + p -/ exact ⟨i, ω, h⟩
  --> h' : ¬x < e n
  · exact ⟨n, ω, x - e n, ω, ω⟩

lemma off_eq {off cnt : ℕ → ℕ} (h : ∀ g, off g = if g = 0 then 0 else off (g - 1) + cnt (g - 1)) (g) : off g = ∑ i ∈ range (g), cnt i := by
  induction' g with g ih <;> rw [h]
  · rfl
  simp [sum_range_succ, ih]
lemma expand {off cnt own : ℕ → ℕ} (h : ∀ g, off g = if g = 0 then 0 else off (g - 1) + cnt (g - 1)) (hn : n = off m)
    (ho : ∀ g < m, ∀ a < cnt g, own (off g + a) = g) (F : ℕ → ℕ → M) : ∑ p ∈ range (n), F (own p) (p - off (own p)) = ∑ g ∈ range (m), ∑ a ∈ range (cnt g), F g a := by
  rw [hn, off_eq h, sum_pre]
  --> ⊢ ∑ i ∈ range m, ∑ p ∈ range (cnt i), F (own (∑ j ∈ range i, cnt j + p)) (∑ j ∈ range i, cnt j + p - off (own (∑ j ∈ range i, cnt j + p))) = …
  exact sumc fun g hg => sumc fun a ha => by simp [← off_eq h, ho g hg a ha]
lemma expand_lt {off cnt own : ℕ → ℕ} (h : ∀ g, off g = if g = 0 then 0 else off (g - 1) + cnt (g - 1)) (hn : n = off m)
    (ho : ∀ g < m, ∀ a < cnt g, own (off g + a) = g) (hx : x < n) : own x < m ∧ x - off (own x) < cnt (own x) := by
  rw [hn, off_eq h] at hx
  --> hx : x < ∑ i ∈ range m, cnt i
  obtain ⟨g, hg, a, ha, rfl⟩ := ex_pre hx
  --> g : ℕ;  hg : g < m;  a : ℕ;  ha : a < cnt g;  hx : ∑ j ∈ range g, cnt j + a < ∑ i ∈ range m, cnt i
  --> ⊢ own (∑ j ∈ range g, cnt j + a) < m ∧ ∑ j ∈ range g, cnt j + a - off (own (∑ j ∈ range g, cnt j + a)) < cnt (own (∑ j ∈ range g, cnt j + a))
  simp [← off_eq h, ho g hg a ha, hg, ha]

lemma max_principle {ι : Type} [Finite ι] {f : ι → ℝ} {c : ℝ} (h : ∀ μ, c < μ → (∀ i, f i ≤ μ) → ∀ i, f i < μ) (i) : f i ≤ c := by
  have : Nonempty ι := ⟨i⟩
  obtain ⟨j, hj⟩ := Finite.exists_max f
  --> j : ι;  hj : ∀ (x : ι), f x ≤ f j
  exact (hj i).trans (not_lt.1 fun hc => (h _ hc hj j).false)
open Chance
/-- `f` is a decision tree that reads each of the random numbers in `I` at most once, and `g (f _)` has mean at most `c`. -/
inductive Tr {α : Type} (g : α → ℝ) : Set ℕ → (Draw → α) → ℝ → Prop
  | pure {I a c} : g a ≤ c → Tr g I (fun _ => a) c
  | node {I j n C} (f : ℕ → Draw → α) (c : ℕ → ℝ) : j ∈ I → n ≠ 0 → (∀ r < n, Tr g (I \ {j}) (f r) (c r)) → ∑ r ∈ range (n), c r ≤ n * C → Tr g I (fun d => f (randint d j n) d) C
def bnd {α : Type} (t : Draw → ℕ) (F : ℕ → Draw → α) (d : Draw) := F (t d) d
open Lean Meta Elab Tactic in
/-- Writes the function in a goal `Tr g I f c` as `bnd t F`, where `t` starts with this constant. -/
elab "hoist" n:ident : tactic => do
  let n ← realizeGlobalConstNoOverload n
  liftMetaTactic1 fun g => do
    let .app (.app h f) c := (← instantiateMVars (← g.getType)).consumeMData | failure
    let f ← lambdaBoundedTelescope f 1 fun d b => do
      let some t := b.find? (fun e => e.isAppOf n && !e.hasLooseBVars) | failure
      withLocalDeclD `r (mkConst ``Nat) fun r => do
        mkAppM ``bnd #[← mkLambdaFVars d t, ← mkLambdaFVars (#[r] ++ d) (b.replace fun e => if e == t then r else none)]
    g.replaceTargetDefEq (mkApp2 h f c)
macro "omg" : tactic => `(tactic| first | omega | lia | (simp only [true_iff, iff_true, false_iff, iff_false, true_and, and_true, false_and, and_false,
  false_or, or_false, true_or, or_true, imp_false, false_imp_iff, implies_true, true_imp_iff, not_true, not_false_iff] at * <;> omega))
macro "oi" "[" ts:term,* "]" : tactic => `(tactic| (keeping [$ts,*]; split_ifs at * <;> omg))
macro "ι[" ts:term,* "]" : term => `(by oi [$ts,*])
macro_rules | `(ω) => `(by omg)
macro_rules | `(tactic| om [$ts,*]) => `(tactic| (keeping [$ts,*]; omg))
set_option hygiene false
macro "basis" a:ident S:ident : tactic => `(tactic| (induction' $a:ident using B_ind with $S:ident _ _ _ h₁ h₂; swap; focus
  (simp only [map_add, map_smul, mul_add, add_mul, mul_smul_comm, smul_mul_assoc, sum_add_distrib, ← smul_sum, h₁, h₂] <;> module)))
macro "twosite" : tactic => `(tactic| (refine site_ext y ?_ ?_ <;> refine site_ext x ?_ ?_ <;>
  simp [Zo, No, df, at5, p0, p1, pa, pc, part, n.symm, pr_comm y x, dd_comm y x, pr_dd_comm n.symm, ← pr_dd_comm n, -mul_eq_zero, *] <;> algebra with ℝ))
macro "kernel" : tactic => `(tactic| (
  simp only [kb, ker, sum_range_succ, sum_range_zero, TyQ_d, TyZ_d, TyK_d, Quad_d, Ty_vals, coef_vals, Nat.reduceDiv, Nat.reduceMod, Nat.reduceAdd, Nat.reduceEqDiff, Nat.reduceLT, ↓reduceIte,
    I1, I0, fc, zp, part1, mul_zero, zero_mul, smul_zero, add_zero, zero_add, one_mul, pow_zero, pow_one, map_zero, map_add, df, at5, p0, p1, pa, pc, *]
  algebra with ℝ))
macro "unroll" "[" ts:Lean.Parser.Tactic.simpLemma,* "]" l:(Lean.Parser.Tactic.location)? : tactic => `(tactic| simp only [sum_range_succ, sum_range_zero, Nat.reducePow, zero_add, oct, $ts,*] $(l)?)
macro "ix" "[" ts:term,* "]" : tactic => `(tactic| (intro _; simp only [Ix, Set.mem_setOf, Set.mem_diff, Set.mem_singleton_iff, Set.mem_Ico, mem_erase, mem_range, mem_singleton]; gr [$ts,*]))

end
end

section -- G.Base


noncomputable section
set_option autoImplicit false set_option maxHeartbeats 400000 set_option maxRecDepth 1500 open Finset
/-! Each inductive type waits for all proofs before it, so they come first. -/
class OK : Prop where facts : Facts
/-- A large torus, and the algebra ℝ[z]/(z²) with a variable for each site and the ℓ¹ norm. -/
class Big where
  L : ℕ
  [nz : NeZero L]
  hL : 1000 ≤ L
  B : Type
  [ring : NormedCommRing B]
  [alg : NormedAlgebra ℝ B]
  bas : Module.Basis (Finset (ZMod L × ZMod L)) ℝ B
  bas_mul : ∀ S T, bas S * bas T = if Disjoint S T then bas (S ∪ T) else 0
  bas_one : bas ∅ = 1
  bas_norm : ∀ a, ‖a‖ = ∑ S, |bas.repr a S|
attribute [reducible] Big.ring Big.alg
attribute [instance] Big.nz Big.ring Big.alg
export Big (B)
variable [Big] {E : Type} [NormedAddCommGroup E] [NormedSpace ℝ E]
abbrev Λ := ZMod Big.L × ZMod Big.L
def mon (S : Finset Λ) : B := Big.bas S
def lin (f : Finset Λ → E) : B →ₗ[ℝ] E := Big.bas.constr ℝ f
def dg (f : ℕ → ℝ) := lin fun S => f #S • mon S
abbrev Num' := dg Nat.cast
def mass (a : B) := ‖Num' a‖
namespace Numerics
def In (r c : ℕ) := 128 ≤ c % 256 + r ∧ c % 256 ≤ 128 + r ∧ 128 ≤ c / 256 + r ∧ c / 256 ≤ 128 + r
def wd (f : ℕ → ℕ) (t : ℕ) := ∑ j ∈ range (4), f (4 * t + j) * 65536 ^ j
structure Lst (r k : ℕ) (f : ℕ → ℕ) : Prop where
  hk : k ≤ 28
  hr : r ≤ 126
  inn : ∀ {n}, n < k → In r (f n)
  out : ∀ {n}, k ≤ n → f n = 0
def pt (c : ℕ) : Λ := ((c % 256 : ℕ) - 128, (c / 256 : ℕ) - 128)
structure Enum (r : ℕ) (S : Finset Λ) (k : ℕ) (f : ℕ → ℕ) : Prop extends Lst r k f where
  card : #S = k
  sur : ∀ y ∈ S, ∃ n < k, pt (f n) = y
inductive Has (r : ℕ) (S : Finset Λ) (k : ℕ) : ℕ → ℕ → ℕ → ℕ → ℕ → ℕ → ℕ → Prop | mk (f : ℕ → ℕ) : Enum r S k f → Has r S k (wd f 0) (wd f 1) (wd f 2) (wd f 3) (wd f 4) (wd f 5) (wd f 6)
inductive Del (k i w0 w1 w2 w3 w4 w5 w6 u0 u1 u2 u3 u4 u5 u6 : ℕ) : Prop | mk {un : ℕ} : un = (if i < k then Swap (Word w0 w1 w2 w3 w4 w5 w6 (i / 4)) i w0 else 0) →
  u0 = (if i < k ∧ 0 < k then Down w0 w1 un i 0 else w0) → u1 = (if i < k ∧ 4 < k then Down w1 w2 un i 1 else w1) → u2 = (if i < k ∧ 8 < k then Down w2 w3 un i 2 else w2) → u3 = (if i < k ∧ 12 < k then Down w3 w4 un i 3 else w3) → u4 = (if i < k ∧ 16 < k then Down w4 w5 un i 4 else w4) → u5 = (if i < k ∧ 20 < k then Down w5 w6 un i 5 else w5) → u6 = (if i < k ∧ 24 < k then Down w6 0 un i 6 else w6) → Del k i w0 w1 w2 w3 w4 w5 w6 u0 u1 u2 u3 u4 u5 u6
/-- Small corrections to the table, as tiers 36 to 39. -/
class Env where
  δ : ℕ → B
  small : ∀ t, mass (δ t) ≤ DMass / 67108864

end Numerics
end
end

section -- G.Unfold

noncomputable section
set_option autoImplicit false set_option maxHeartbeats 400000 set_option maxRecDepth 1500 open Finset
/-! For each function `F` of the program, a lemma `F_d` with its body as gen.py wrote it, and with inner functions named. -/
namespace Numerics
theorem bar1 (α : Type) (i) : @ite α (Z = Z) i = fun a _ => a := by ext; /-> x✝¹ x✝ : α  ⊢ (if Z = Z then x✝¹ else x✝) = x✝¹ -/ exact if_pos rfl
theorem bar2 (α : Type) (i) : (fun c j => @ite α (Z = Z ∧ c) (@instDecidableAnd _ _ i j)) = fun c j => @ite α c j := by ext; /-> x✝³ : Prop;  x✝² : Decidable x✝³;  x✝¹ x✝ : α  ⊢ (if Z = Z ∧ x✝³ then x✝¹ else x✝) = if x✝³ then x✝¹ else x✝ -/ simp
theorem bar3 (p q r s : Prop) (n : ℕ) (i) (h : Nat.ble 2 n = true) : @ite ℕ (p ∧ q ∧ r ∧ s ∧ min Z 1 = n) i = fun _ b => b := by
  ext; /-> ⊢ (if p ∧ q ∧ r ∧ s ∧ min Z 1 = n then x✝¹ else x✝) = x✝ -/ exact if_neg fun g => ω[Nat.le_of_ble_eq_true h, g.2.2.2.2]
end Numerics

namespace Unfold
open Lean Meta
abbrev M := StateRefT (Array (Expr × Expr)) (StateRefT (Std.HashMap Expr Expr) MetaM)
def stem : Name → Name
  | .str p s => .str p (s.splitOn "_")[0]!
  | n => n
def hole (h : Expr) : M Expr := do
  if let some p := (← get).find? (·.2 == h) then return p.1
  let x := .fvar (← mkFreshFVarId)
  modify (·.push (x, h)); return x

/-- `a = b` by `rfl`, with variables in place of the arithmetic, which the kernels would try to evaluate. -/
def byRfl (α a b : Expr) : MetaM Expr := do
  let cs := (a.app b).getUsedConstants.filter (fun n => n.getPrefix == `Numerics && n.getString!.front.isUpper || n ∈ [``instAddNat, ``instSubNat, ``instMulNat, ``Nat.instDiv, ``Nat.instMod,
    ``instMinNat, ``Nat.instMax, ``Nat.decLt, ``Nat.decLe, ``instDecidableEqNat, ``Real.instAdd, ``Real.instSub, ``Real.instMul, ``Real.instNatCast]) |>.map mkConst
  let p := mkExpectedPropHint (mkApp2 (mkConst ``Eq.refl [1]) α a) (mkApp3 (mkConst ``Eq [1]) α a b)
  withLocalDeclsDND (← cs.mapM fun c => return (`x, ← inferType c)) fun xs =>
    return mkAppN (← mkLambdaFVars xs (p.replace fun e => if e.isConst then (cs.idxOf? e).map (xs[·]!) else none)) cs

/-- Follows the equation `h` by one that removes what optimize.py added. -/
partial def clean (h : Expr) : StateRefT (Std.HashMap Expr Expr) MetaM Expr := do
  let rec go (e : Expr) : M Expr := do
    if e.getAppFn.isLambda then
      if let some h := (← getThe (Std.HashMap Expr Expr))[e.getAppFn]? then return mkAppN (← hole h) (← e.getAppArgs.mapM go)
      if e.isApp then return ← go (e.getAppFn.beta e.getAppArgs)
    match e with
    | .letE n t v b d =>
      if let f :: _ :: _ := n.getString!.splitOn "_" then
        if f == "tag" || f == "W" then return ← go (b.instantiate1 v)
        if let some h := (← getThe (Std.HashMap Expr Expr))[mkConst (.str `Numerics f)]? then
          if (← getThe (Std.HashMap Expr Expr)).contains v then return ← go (b.instantiate1 v)
          let h ← mkEqTrans (← clean (← mkEqRefl v)) (← mkEqSymm h)
          modifyThe (Std.HashMap Expr Expr) (·.insert v h)
          return ← go (b.instantiate1 v)
      return .letE (stem n) t (← go v) (← go b) d
    | .lam n t b i => return .lam (stem n) t (← go b) i
    | .mdata _ e => go e
    | e@(.app f a) =>
      if e.isAppOfArity ``ite 3 then
        let (α, c) := (e.getArg! 0, e.getArg! 1)
        let Z := mkConst ``Numerics.Z
        if c.appArg! == Z then return ← hole (mkApp2 (mkConst ``Numerics.bar1) α a)
        if let some (p, q) := c.and? then
          if p.appArg! == Z then return mkApp2 (← hole (mkApp2 (mkConst ``Numerics.bar2) α (a.getArg! 2))) (← go q) (← go a.appArg!)
          if p.appArg! == mkConst ``Numerics.Z1 then
            let s := q.appArg!.appArg!
            return ← hole (mkAppN (mkConst ``Numerics.bar3) #[p, q.getArg! 0, q.appArg!.getArg! 0, s.getArg! 0, s.appArg!.appArg!, a, ← mkEqRefl (toExpr true)])
      return .app (← go f) (← go a)
    | e => return e
  let t ← inferType h
  let (b, hs) ← (go t.appArg!).run #[]
  let ts ← hs.mapM (inferType ·.2)
  let b := b.abstract (hs.map (·.1))
  let mut l := ts.foldr (fun t b => .lam `x (t.getArg! 0) b .default) b
  let mut r := l
  let mut β := ts.foldr (fun t b => .forallE `x (t.getArg! 0) b .default) (t.getArg! 0)
  let mut p := mkApp2 (mkConst ``Eq.refl [1]) β l
  for (_, h) in hs, t in ts do
    β := β.bindingBody!
    p := mkAppN (mkConst ``_root_.congr [1, 1]) #[t.getArg! 0, β, l, r, t.getArg! 1, t.appArg!, p, h]
    l := l.app (t.getArg! 1); r := r.app t.appArg!
  let v ← Core.betaReduce (b.instantiateRev (ts.map (·.appArg!)))
  let trans (h b c p) := mkApp6 (mkConst ``Eq.trans [1]) β (t.getArg! 1) b c h p
  return trans (trans (trans h t.appArg! l (← byRfl β t.appArg! l)) l r p) r v (← byRfl β r v)

def emit (n : Name) (xs : Array Expr) (b h : Expr) : MetaM Unit := do
  addDecl <| .thmDecl { name := n.appendAfter "_d", levelParams := [], type := ← mkForallFVars xs (← mkEq (mkAppN (mkConst n) xs) b), value := ← mkLambdaFVars xs (← xs.foldlM mkCongrFun h) }

partial def lift (pre : String) : Expr → StateRefT (Array (Expr × Name)) MetaM Expr
  | .letE n t v b d => do
    let fs := (← getLCtx).getFVars.filter (v.containsFVar ·.fvarId!)
    let blk := (← fs.mapM (·.fvarId!.getUserName)) == #[`ds] && n.getString! ∈ "j s row hd m v kj i t0 t1 t2 y un u0 u1 u2 py vn v0 v1 v2 k0 z0 z1 z2".splitOn
    if v.isLambda || n == `mul || blk then
      let c ← lambdaTelescope v fun xs e => do
        let e ← lift pre e
        let value ← mkLambdaFVars (fs ++ xs) e
        if let some p := (← get).find? (·.1 == value) then return p.2
        let name := Name.str `Numerics ((if blk then "b_" else pre) ++ n.getString!)
        if (← get).any (·.2 == name) then return name
        modify (·.push (value, name))
        addDecl <| .defnDecl { name, levelParams := [], type := ← inferType value, value, hints := .regular (10000 + (← get).size.toUInt32), safety := .safe }
        modifyEnv (addNoncomputable · name)
        emit name (fs ++ xs) e (← mkEqRefl (mkConst name))
        setIrreducibleAttribute name
        return name
      lift pre (b.instantiate1 (mkAppN (mkConst c) fs))
    else withLocalDeclD n t fun x => return .letE n t v ((← lift pre (b.instantiate1 x)).abstract #[x]) d
  | .lam n t b i => withLocalDeclD n t fun x => return .lam n t ((← lift pre (b.instantiate1 x)).abstract #[x]) i
  | e@(.app f a) => if e.find? (·.isLet) |>.isNone then return e else return .app (← lift pre f) (← lift pre a)
  | e => return e

def run (names : String) : MetaM Unit := do
  let mut done := {}
  let mut lifted := #[]
  for s in names.splitOn do
    let n := Name.str `Numerics (s.replace "*" "")
    let .defnInfo c ← getConstInfo n | continue
    let h ← if s.endsWith "*" then do
        let some d ← getUnfoldEqnFor? n | throwError n
        forallBoundedTelescope c.type c.type.getNumHeadForalls fun xs _ => xs.foldrM (init := mkAppN (mkConst d) xs) fun x h => do
          let t ← inferType h
          return mkAppN (mkConst ``funext [1, 1]) (#[← inferType x] ++ (← (t.getAppArgs.push h).mapM (mkLambdaFVars #[x] ·)))
      else mkExpectedTypeHint (← mkEqRefl (mkConst n)) (← mkEq (mkConst n) c.value)
    let h ← (clean h).run' done
    let v := (← inferType h).appArg!
    let name := n.appendAfter "_c"
    addDecl <| .thmDecl { name, levelParams := [], type := ← mkEq (mkConst n) v, value := h }
    done := done.insert (mkConst n) (mkConst name)
    lifted ← lambdaTelescope v fun xs b => do
      let (b, l) ← if s ∉ "Walk* Check Round Link Code TailRest TailSize UnitSize Group".splitOn then pure (b, lifted) else (lift (s.front.toLower.toString ++ "_") b).run lifted
      emit n xs b (mkConst name); return l
    setIrreducibleAttribute n
  let mut t := (← getConstInfo ``Facts).value!
  let mut h := mkApp (mkConst ``OK.facts) (.bvar 0)
  for n in "InvD Term Mass FOwn Fkey Fs Ft Fbeg FMag La Lb Lc Rkey Rs Rt Rbeg KMag RErr Link Wt Code UMag Crude Misc Class CMass Prop Base Need Top Fits NQ law".splitOn do
    let all (f : Name → Expr → Expr → BinderInfo → Expr) e := f `i (mkConst ``OK) e .instImplicit
    addDecl <| .thmDecl { name := .str `Numerics ("f_" ++ n), levelParams := [], type := all .forallE (t.getArg! 0), value := all .lam (.proj ``And 0 h) }
    t := t.appArg!; h := .proj ``And 1 h
end Unfold
set_option maxHeartbeats 0 in
run_meta Unfold.run "Coef Side GapN DMass Diff Sel Add Sv Mulmid Mulhi MulP LongDiv Gap Bit Dig Word Get Ones P16 Swap Down Up Cat Mov Find4 Find Dir Nb Partner NbT Near Pattern Pair Hit Clash Far Dups Bad Place PlaceWord Fac InvD Pow32 Pow8 Pow16 Push Tally Tally10 Tally80 Byte Marks Places* Scan Sel80 Lg8 Lg Ex16 Ex Hel Gd Gs Jastrow GZ Clamp TabOf Square Root Norm NormAt Haf2 Haf3 Haf4 Haf5 Haf Scl Row4 Field* Worth Imp Half HitSize Value Dist Mdim Model Away Fit Fit4 Fit12 Fitted ItemImp RankImp Scramble Zh RawHash Pw* Mono Sh Summary Invariant SetKey ZDk ZDn ZDfirst ZDnext ZDe ZDbits ZDc  … (2898 more characters)

end
end

section -- G.Alg

noncomputable section
set_option autoImplicit false set_option maxHeartbeats 400000 set_option maxRecDepth 1500 open Finset

pace
lemma exists_big (L : ℕ) (h : 1000 ≤ L) : ∃ b : Big, b.L = L := by
  have : NeZero L := ⟨ω⟩
  obtain ⟨E, i, j, b, hb⟩ : ∃ (E : Type) (_ : NormedAddCommGroup E) (_ : NormedSpace ℝ E) (b : Module.Basis (Finset (ZMod L × ZMod L)) ℝ E), ∀ a, ‖a‖ = ∑ S, |b.repr a S| :=
    ⟨PiLp 1 fun _ : Finset (ZMod L × ZMod L) => ℝ, inferInstance, inferInstance, PiLp.basisFun 1 ℝ _, fun a => by simp [PiLp.norm_eq_of_L1]⟩
  --> E : Type;  i : NormedAddCommGroup E;  j : NormedSpace ℝ E
  --> b : Module.Basis (Finset (ZMod L × ZMod L)) ℝ E;  hb : ∀ (a : E), ‖a‖ = ∑ S, |(b.repr a) S|
  obtain ⟨m, hm⟩ : ∃ m : E →ₗ[ℝ] E →ₗ[ℝ] E, ∀ S T, m (b S) (b T) = if Disjoint S T then b (S ∪ T) else 0 :=
    ⟨b.constr ℝ fun S => b.constr ℝ fun T => if Disjoint S T then b (S ∪ T) else 0, fun _ _ => by simp only [b.constr_basis]⟩
  have ind (P : E → Prop) (h : ∀ S, P (b S)) (g : ∀ (x y) (c : ℝ), P x → P y → P (c • x + y)) (x) : P x := by
    rw [← b.sum_repr x]
    --> ⊢ P (∑ i_1, (b.repr x) i_1 • b i_1)
    exact univ.induction_on (by simpa using g _ _ (-1) (h ∅) (h ∅)) fun _ _ a i => by rw [sum_insert a]; /-> x✝¹ : Finset (ZMod L × ZMod L);  x✝ : Finset (Finset (ZMod L × ZMod L));  a : x✝¹ ∉ x✝;  i : P (∑ i ∈ x✝, (b.repr x) i • b i)  ⊢ P ((b.repr x) x✝¹ • b x✝¹ + ∑ x_1 ∈ x✝, (b.repr x) x_1 • b x_1) -/ exact g _ _ _ (h _) i
  have hc (x y) : m x y = m y x := by
    induction' x using ind; induction' y using ind
    --> S✝¹ S✝ : Finset (ZMod L × ZMod L)  ⊢ (m (b S✝¹)) (b S✝) = (m (b S✝)) (b S✝¹)
    all_goals simp [*, disjoint_comm, union_comm]
  have h1 (x) : m (b ∅) x = x := by clear hc; induction' x using ind <;> simp [*]
  have ha (x y z) : m (m x y) z = m x (m y z) := by
    clear hc; induction' x using ind; induction' y using ind; induction' z using ind
    --> S✝² S✝¹ S✝ : Finset (ZMod L × ZMod L)
    --> ⊢ (m ((m (b S✝²)) (b S✝¹))) (b S✝) = (m (b S✝²)) ((m (b S✝¹)) (b S✝))
    · simp only [hm]; /-> ⊢ (m (if Disjoint S✝² S✝¹ then b (S✝² ∪ S✝¹) else 0)) (b S✝) = (m (b S✝²)) (if Disjoint S✝¹ S✝ then b (S✝¹ ∪ S✝) else 0) -/ split_ifs <;> simp [*]
    --> S✝¹ S✝ : Finset (ZMod L × ZMod L);  c✝ : ℝ
    --> a✝¹ : (m ((m (b S✝¹)) (b S✝))) x✝ = (m (b S✝¹)) ((m (b S✝)) x✝)
    --> a✝ : (m ((m (b S✝¹)) (b S✝))) y✝ = (m (b S✝¹)) ((m (b S✝)) y✝)
    --> ⊢ (m ((m (b S✝¹)) (b S✝))) (c✝ • x✝ + y✝) = (m (b S✝¹)) ((m (b S✝)) (c✝ • x✝ + y✝))
    all_goals clear hm; simp [*]
  let r : NormedCommRing E := { i with
    mul x y := m x y, one := b ∅, mul_assoc := ha, mul_comm := hc, one_mul := h1, mul_one x := (hc _ _).trans (h1 x)
    left_distrib x := map_add (m x), right_distrib := m.map_add₂, zero_mul := m.map_zero₂, mul_zero x := map_zero (m x)
    norm_mul_le x y := by
      --> x y : E  ⊢ ‖x * y‖ ≤ ‖x‖ * ‖y‖
      show ‖m x y‖ ≤ _
      --> ⊢ ‖(m x) y‖ ≤ ‖x‖ * ‖y‖
      conv_lhs => rw [← b.sum_repr x, ← b.sum_repr y]
      --> ⊢ ‖(m (∑ i_1, (b.repr x) i_1 • b i_1)) (∑ i_1, (b.repr y) i_1 • b i_1)‖ ≤ ‖x‖ * ‖y‖
      rw [hb x, hb y, sum_mul_sum, m.map_sum₂]
      --> ⊢ ‖∑ i_1, (m ((b.repr x) i_1 • b i_1)) (∑ i_2, (b.repr y) i_2 • b i_2)‖ ≤ ∑ i_1, ∑ j_1, |(b.repr x) i_1| * |(b.repr y) j_1|
      refine norm_sum_le_of_le _ fun S _ => ?_
      --> S : Finset (ZMod L × ZMod L);  x✝ : S ∈ univ
      --> ⊢ ‖(m ((b.repr x) S • b S)) (∑ i_1, (b.repr y) i_1 • b i_1)‖ ≤ ∑ j_1, |(b.repr x) S| * |(b.repr y) j_1|
      rw [map_sum]
      --> ⊢ ‖∑ x_1, (m ((b.repr x) S • b S)) ((b.repr y) x_1 • b x_1)‖ ≤ ∑ j_1, |(b.repr x) S| * |(b.repr y) j_1|
      refine norm_sum_le_of_le _ fun T _ => ?_
      --> T : Finset (ZMod L × ZMod L);  x✝ : T ∈ univ
      --> ⊢ ‖(m ((b.repr x) S • b S)) ((b.repr y) T • b T)‖ ≤ |(b.repr x) S| * |(b.repr y) T|
      by_cases h : Disjoint S T <;> simp [hm, show ‖b (S ∪ T)‖ = 1 by simp [hb, Finsupp.single_apply, apply_ite abs], h, norm_smul, mul_comm, mul_nonneg] }
  let a : NormedAlgebra ℝ E := { j, Algebra.ofModule (R := ℝ) (A := E) m.map_smul₂ fun c x => (m x).map_smul c with }
  exact ⟨⟨L, h, E, b, hm, rfl, hb⟩, rfl⟩

variable [Big]
instance : FiniteDimensional ℝ B := Big.bas.finiteDimensional_of_finite
instance : CompleteSpace B := FiniteDimensional.complete ℝ B
instance : Fact (1 < Big.L) := ⟨ω[Big.hL]⟩
variable {S T : Finset Λ} {x y : Λ} {a b : B} {c : ℝ} {E : Type} [NormedAddCommGroup E] [NormedSpace ℝ E]
def co (S : Finset Λ) : B →ₗ[ℝ] ℝ := Big.bas.coord S
def zz (x : Λ) := mon {x}
@[simp] lemma lin_mon (f : Finset Λ → E) : lin f (mon S) = f S := Big.bas.constr_basis ..
@[simp] lemma co_mon : co S (mon T) = if T = S then 1 else 0 := Big.bas.repr_self_apply ..
@[simp] lemma mon_empty : mon ∅ = 1 := Big.bas_one
lemma mon_mul (S T) : mon S * mon T = if Disjoint S T then mon (S ∪ T) else 0 := Big.bas_mul S T
lemma sum_co (a : B) : ∑ S, co S a • mon S = a := Big.bas.sum_repr a
pace
lemma norm_co (a : B) : ‖a‖ = ∑ S, |co S a| := Big.bas_norm a
set_option allowUnsafeReducibility true in attribute [irreducible] mon co lin
lemma co_ext (h : ∀ S, co S a = co S b) : a = b := by rw [← sum_co a]; /-> ⊢ ∑ S, (co S) a • mon S = b -/ simp only [h, sum_co]
@[simp] lemma norm_mon : ‖mon S‖ = 1 := by simp [norm_co, apply_ite abs]
instance : NormOneClass B := ⟨by rw [← mon_empty, norm_mon]⟩
lemma B_ind {P : B → Prop} (h : ∀ S, P (mon S)) (g : ∀ (x y) (c : ℝ), P x → P y → P (c • x + y)) (x) : P x := by
  rw [← sum_co x]
  --> ⊢ P (∑ S, (co S) x • mon S)
  exact univ.induction_on (by simpa using g _ _ (-1) (h ∅) (h ∅)) fun _ _ a i => by rw [sum_insert a]; /-> x✝¹ : Finset Λ;  x✝ : Finset (Finset Λ);  a : x✝¹ ∉ x✝;  i : P (∑ S ∈ x✝, (co S) x • mon S)  ⊢ P ((co x✝¹) x • mon x✝¹ + ∑ x_1 ∈ x✝, (co x_1) x • mon x_1) -/ exact g _ _ _ (h _) i
pace
lemma norm_lin (f : B →ₗ[ℝ] E) (w : Finset Λ → ℝ) (h : ∀ S, ‖f (mon S)‖ ≤ w S) (a) : ‖f a‖ ≤ ∑ S, |co S a| * w S := by
  conv_lhs => rw [← sum_co a, map_sum]
  --> ⊢ ‖∑ x, f ((co x) a • mon x)‖ ≤ ∑ S, |(co S) a| * w S
  exact norm_sum_le_of_le _ fun S _ => by grw [map_smul, norm_smul, h]; /-> S : Finset Λ;  x✝ : S ∈ univ  ⊢ ‖(co S) a‖ * w S ≤ |(co S) a| * w S -/ rfl
lemma norm_lin1 (f : B →ₗ[ℝ] E) (h : ∀ S, ‖f (mon S)‖ ≤ c) (a) : ‖f a‖ ≤ c * ‖a‖ := by
  grw [norm_lin f _ h, norm_co, ← sum_mul, mul_comm]
lemma zz_mon : zz x * mon S = if x ∈ S then 0 else mon (insert x S) := by simp [zz, mon_mul]
@[simp] lemma zz_sq : zz x * zz x = 0 := by simp [zz, mon_mul]
@[simp] lemma norm_zz : ‖zz x‖ = 1 := norm_mon
pace
lemma mon_eq (S) : mon S = ∏ x ∈ S, zz x := by
  induction' S using Finset.induction with x S h i
  --> ⊢ mon ∅ = ∏ x ∈ ∅, zz x
  · simp
  --> x : Λ;  h : x ∉ S;  i : mon S = ∏ x ∈ S, zz x  ⊢ mon (insert x S) = ∏ x ∈ insert x S, zz x
  simp [← i, zz_mon, h]

def subs (c : Λ → ℝ) (σ : Λ → Λ) : B →ₐ[ℝ] B := .ofLinearMap (lin fun S => ∏ x ∈ S, c x • zz (σ x)) (by rw [← mon_empty, lin_mon]; simp) fun a b => by
  --> ⊢ (lin fun S => ∏ x ∈ S, c x • zz (σ x)) (a * b) = (lin fun S => ∏ x ∈ S, c x • zz (σ x)) a * (lin fun S => ∏ x ∈ S, c x • zz (σ x)) b
  basis a S; basis b T
  --> ⊢ … (mon S * mon T) = … (mon S) * … (mon T)
  rw [mon_mul, lin_mon, lin_mon]
  --> ⊢ … (if Disjoint S T then mon (S ∪ T) else 0) = (∏ x ∈ S, c x • zz (σ x)) * ∏ x ∈ T, c x • zz (σ x)
  split_ifs with h
  --> h : Disjoint S T
  --> ⊢ (lin fun S => ∏ x ∈ S, c x • zz (σ x)) (mon (S ∪ T)) = (∏ x ∈ S, c x • zz (σ x)) * ∏ x ∈ T, c x • zz (σ x)
  · rw [lin_mon, prod_union h]
  --> h : ¬Disjoint S T
  --> ⊢ (lin fun S => ∏ x ∈ S, c x • zz (σ x)) 0 = (∏ x ∈ S, c x • zz (σ x)) * ∏ x ∈ T, c x • zz (σ x)
  obtain ⟨x, h, g⟩ := not_disjoint_iff.1 h
  --> h : x ∈ S;  g : x ∈ T
  rw [← mul_prod_erase _ _ h, ← mul_prod_erase _ _ g, mul_mul_mul_comm]; /-> ⊢ … = c x • zz (σ x) * c x • zz (σ x) * ((∏ x ∈ S.erase x, c x • zz (σ x)) * ∏ x ∈ T.erase x, c x • zz (σ x)) -/ simp
lemma subs_mon (c σ) : subs c σ (mon S) = (∏ x ∈ S, c x) • ∏ x ∈ S, zz (σ x) := (lin_mon _).trans (prod_smul ..)
def pr (x : Λ) := subs (fun y => if y ≠ x then 1 else 0) id
def par := subs (fun _ => -1) id
def mv (σ : Λ ≃ Λ) := subs 1 σ
def dd (x : Λ) := lin fun S => if x ∈ S then mon (S.erase x) else 0
@[simp] lemma pr_mon : pr x (mon S) = if x ∈ S then 0 else mon S := by simp only [pr, subs_mon, prod_boole, id, ← mon_eq, forall_mem_not_eq']; /-> ⊢ (if x ∉ S then 1 else 0) • mon S = if x ∈ S then 0 else mon S -/ simp
@[simp] lemma par_mon : par (mon S) = (-1 : ℝ) ^ #S • mon S := by simp [par, subs_mon, ← mon_eq]
variable {σ : Λ ≃ Λ} {f g : ℕ → ℝ} {e : ℕ}
@[simp] lemma mv_mon : mv σ (mon S) = mon (S.image σ) := by rw [mv, subs_mon]; /-> ⊢ (∏ x ∈ S, 1 x) • ∏ x ∈ S, zz (σ x) = mon (image (⇑σ) S) -/ simp [mon_eq]
@[simp] lemma dd_mon : dd x (mon S) = if x ∈ S then mon (S.erase x) else 0 := lin_mon _
@[simp] lemma dg_mon : dg f (mon S) = f #S • mon S := lin_mon _
set_option allowUnsafeReducibility true in attribute [irreducible] pr par mv dd dg
@[simp] lemma mv_zz : mv σ (zz x) = zz (σ x) := by simp [zz]
@[simp] lemma par_zz : par (zz x) = -zz x := by simp [zz]
@[simp] lemma pr_zz : pr x (zz y) = if x = y then 0 else zz y := by simp [zz]
@[simp] lemma dd_zz : dd x (zz y) = if x = y then 1 else 0 := by simp +contextual [zz]
attribute [irreducible] zz
@[simp] lemma dd_one : dd x 1 = 0 := by rw [← mon_empty, dd_mon]; /-> ⊢ (if x ∈ ∅ then mon (∅.erase x) else 0) = 0 -/ simp
@[simp] lemma pr_pr : pr x (pr x a) = pr x a := by basis a S; /-> S : Finset Λ  ⊢ (pr x) ((pr x) (mon S)) = (pr x) (mon S) -/ by_cases h : x ∈ S <;> simp [h]
@[simp] lemma pr_dd : pr x (dd x a) = dd x a := by basis a S; /-> S : Finset Λ  ⊢ (pr x) ((dd x) (mon S)) = (dd x) (mon S) -/ by_cases h : x ∈ S <;> simp [h]
@[simp] lemma dd_pr : dd x (pr x a) = 0 := by basis a S; /-> S : Finset Λ  ⊢ (dd x) ((pr x) (mon S)) = 0 -/ by_cases h : x ∈ S <;> simp [h]
@[simp] lemma dd_dd : dd x (dd x a) = 0 := by basis a S; /-> S : Finset Λ  ⊢ (dd x) ((dd x) (mon S)) = 0 -/ by_cases h : x ∈ S <;> simp [h]
lemma pr_comm (x y a) : pr x (pr y a) = pr y (pr x a) := by basis a S; /-> S : Finset Λ  ⊢ (pr x) ((pr y) (mon S)) = (pr y) ((pr x) (mon S)) -/ by_cases h : x ∈ S <;> by_cases g : y ∈ S <;> simp [h, g]
pace
lemma pr_dd_comm (n : x ≠ y) (a) : pr x (dd y a) = dd y (pr x a) := by basis a S; /-> S : Finset Λ  ⊢ (pr x) ((dd y) (mon S)) = (dd y) ((pr x) (mon S)) -/ by_cases h : x ∈ S <;> by_cases g : y ∈ S <;> simp [h, g, n]
lemma dd_comm (x y a) : dd x (dd y a) = dd y (dd x a) := by
  obtain rfl | n := eq_or_ne x y
  --> ⊢ (dd x) ((dd x) a) = (dd x) ((dd x) a)
  · rfl
  --> n : x ≠ y
  basis a S; /-> S : Finset Λ  ⊢ (dd x) ((dd y) (mon S)) = (dd y) ((dd x) (mon S)) -/ by_cases h : x ∈ S <;> by_cases g : y ∈ S <;> simp [h, g, n, n.symm, erase_right_comm]
lemma decomp (x a) : pr x a + zz x * dd x a = a := by
  rw [← eq_sub_iff_add_eq]; basis a S; /-> S : Finset Λ  ⊢ (pr x) (mon S) = mon S - zz x * (dd x) (mon S) -/ by_cases h : x ∈ S <;> simp [h, zz_mon]
@[simp] lemma dd_mul : dd x (a * b) = dd x a * pr x b + pr x a * dd x b := by
  have h (a) : dd x (zz x * a) = pr x a := by basis a S; /-> S : Finset Λ  ⊢ (dd x) (zz x * mon S) = (pr x) (mon S) -/ by_cases h : x ∈ S <;> simp [h, zz_mon]
  have : a * b = pr x (a * b) + zz x * (dd x a * pr x b + pr x a * dd x b) := by
    conv_lhs => rw [← decomp x a, ← decomp x b]
    --> ⊢ ((pr x) a + zz x * (dd x) a) * ((pr x) b + zz x * (dd x) b) = …
    rw [map_mul]; /-> ⊢ … = (pr x) a * (pr x) b + … -/ linear_combination dd x a * dd x b * zz_sq (x := x)
  rw [this, map_add, dd_pr, h]; /-> ⊢ 0 + (pr x) ((dd x) a * (pr x) b + (pr x) a * (dd x) b) = (dd x) a * (pr x) b + (pr x) a * (dd x) b -/ simp
pace
lemma site_ext (x) (h : pr x a = pr x b) (g : dd x a = dd x b) : a = b := by rw [← decomp x a, h, g, decomp]
lemma mv_pr : mv σ (pr x a) = pr (σ x) (mv σ a) := by basis a S; /-> S : Finset Λ  ⊢ (mv σ) ((pr x) (mon S)) = (pr (σ x)) ((mv σ) (mon S)) -/ by_cases h : x ∈ S <;> simp [h]
lemma mv_dd : mv σ (dd x a) = dd (σ x) (mv σ a) := by basis a S; /-> S : Finset Λ  ⊢ (mv σ) ((dd x) (mon S)) = (dd (σ x)) ((mv σ) (mon S)) -/ by_cases h : x ∈ S <;> simp [h, image_erase σ.injective]
pace
lemma par_pr : par (pr x a) = pr x (par a) := by basis a S; /-> S : Finset Λ  ⊢ par ((pr x) (mon S)) = (pr x) (par (mon S)) -/ by_cases h : x ∈ S <;> simp [h]
lemma par_dd : par (dd x a) = -dd x (par a) := by
  basis a S; by_cases h : x ∈ S <;> simp [h]
  --> S : Finset Λ;  h : x ∈ S  ⊢ (-1) ^ (#S - 1) • mon (S.erase x) = -((-1) ^ #S • mon (S.erase x))
  rw [← card_erase_add_one h]; /-> ⊢ (-1) ^ (#(S.erase x) + 1 - 1) • mon (S.erase x) = -((-1) ^ (#(S.erase x) + 1) • mon (S.erase x)) -/ simp [pow_succ]
@[simp] lemma card_perm : #(S.image σ) = #S := card_image_of_injective _ σ.injective
lemma dg_mv : dg f (mv σ a) = mv σ (dg f a) := by basis a S; /-> S : Finset Λ  ⊢ (dg f) ((mv σ) (mon S)) = (mv σ) ((dg f) (mon S)) -/ simp
pace
lemma mv_mv {τ : Λ ≃ Λ} : mv σ (mv τ a) = mv (τ.trans σ) a := by basis a S; /-> S : Finset Λ  ⊢ (mv σ) ((mv τ) (mon S)) = (mv (τ.trans σ)) (mon S) -/ simp [image_image]
lemma co_dg : co S (dg f a) = f #S * co S a := by rw [← smul_eq_mul]; basis a T; /-> T : Finset Λ  ⊢ (co S) ((dg f) (mon T)) = f #S • (co S) (mon T) -/ simp +contextual
lemma par_eq : par a = dg ((-1) ^ ·) a := by basis a S; /-> S : Finset Λ  ⊢ par (mon S) = (dg fun x => (-1) ^ x) (mon S) -/ simp
pace
lemma norm_mv : ‖mv σ a‖ ≤ ‖a‖ := by simpa using norm_lin1 (c := 1) (mv σ).toLinearMap (by simp) a
lemma norm_pr : ‖pr x a‖ ≤ ‖a‖ := by simpa using norm_lin1 (c := 1) (pr x).toLinearMap (fun S => by simp; split_ifs <;> simp) a
lemma norm_dd : ‖dd x a‖ ≤ ‖a‖ := by simpa using norm_lin1 (c := 1) (dd x) (fun S => by simp; split_ifs <;> simp) a
pace
lemma norm_dg (h : ∀ k, |f k| ≤ c) (a) : ‖dg f a‖ ≤ c * ‖a‖ := norm_lin1 _ (by simp [norm_smul, h]) a
lemma dg_dg : dg f (dg g a) = dg (fun k => f k * g k) a := co_ext fun S => by simp [co_dg, mul_assoc]
lemma dg_comm : dg f (dg g a) = dg g (dg f a) := by simp [dg_dg, mul_comm]
pace
lemma nmul {d : ℝ} (h : ‖a‖ ≤ 1) (g : ‖b‖ ≤ d) : ‖a * b‖ ≤ d := by simpa using norm_mul_le_of_le h g

/-- The even part, the odd part, or 0. -/
def Par (e : ℕ) := dg fun k => if k % 2 = e then 1 else 0
@[simp] lemma Par_mon : Par e (mon S) = if #S % 2 = e then mon S else 0 := by simp [Par]
lemma Par_big (h : 2 ≤ e) : Par e a = 0 := by basis a S; /-> S : Finset Λ  ⊢ (Par e) (mon S) = 0 -/ rw [Par_mon, if_neg ω]
lemma norm_Par : ‖Par e a‖ ≤ ‖a‖ := (norm_dg (fun k => by split_ifs <;> simp) a).trans (one_mul _).le
pace
lemma mass_Par : mass (Par e a) ≤ mass a := by rw [mass, Par, dg_comm]; /-> ⊢ ‖(dg fun k => if k % 2 = e then 1 else 0) ((dg Nat.cast) a)‖ ≤ mass a -/ exact norm_Par
lemma Par0 (a) : Par 0 a = (2⁻¹ : ℝ) • (a + par a) := by
  basis a S; obtain h | h := (#S).mod_two_eq_zero_or_one <;> simp [neg_one_pow_eq_pow_mod_two #S, h]; /-> S : Finset Λ;  h : #S % 2 = 0  ⊢ mon S = 2⁻¹ • mon S + 2⁻¹ • mon S -/ module
lemma Par1 (a) : Par 1 a = (2⁻¹ : ℝ) • (a - par a) := by
  basis a S; obtain h | h := (#S).mod_two_eq_zero_or_one <;> simp [neg_one_pow_eq_pow_mod_two #S, h]; /-> S : Finset Λ;  h : #S % 2 = 1  ⊢ mon S = 2⁻¹ • mon S + 2⁻¹ • mon S -/ module
pace
lemma par_par : par (par a) = a := by basis a S; /-> S : Finset Λ  ⊢ par (par (mon S)) = mon S -/ simp [smul_smul, ← mul_pow]
lemma norm_mass (f : B →ₗ[ℝ] E) (h : ∀ S, ‖f (mon S)‖ ≤ c * #S) (a) : ‖f a‖ ≤ c * mass a := by
  grw [norm_lin f _ h, mass, norm_co, mul_sum]
  --> ⊢ ∑ S, |(co S) a| * (c * ↑(#S)) ≤ ∑ i, c * |(co i) (Num' a)|
  exact sum_le_sum fun S _ => by simp [co_dg]; /-> S : Finset Λ;  x✝ : S ∈ univ  ⊢ |(co S) a| * (c * ↑(#S)) ≤ c * (↑(#S) * |(co S) a|) -/ linarith
lemma sum_num : ∑ x, zz x * dd x a = Num' a := by basis a S; /-> S : Finset Λ  ⊢ ∑ x, zz x * (dd x) (mon S) = Num' (mon S) -/ simp +contextual [zz_mon, Algebra.smul_def]

end
end

section -- G.Sym

noncomputable section
set_option autoImplicit false set_option maxHeartbeats 400000 set_option maxRecDepth 1500 open Finset
/-! Translations, reflections and sums over bonds. -/
variable [Big] {S T : Finset Λ} {x y p : Λ} {a b : B} {d g kd e : ℕ} {M : Type} [AddCommGroup M] [Module ℝ M]
def rf (g : ℕ) : Λ := (if g % 2 = 1 then -1 else 1, if g / 2 = 1 then -1 else 1)
@[simp] lemma rf_zero : rf 0 = 1 := rfl
@[simp] lemma rf_sq : rf g * (rf g * x) = x := by unfold rf; /-> ⊢ (if g % 2 = 1 then -1 else 1, if g / 2 = 1 then -1 else 1) * ((if g % 2 = 1 then -1 else 1, if g / 2 = 1 then -1 else 1) * x) = x -/ split_ifs <;> ext <;> simp
def sy (x : Λ) (g : ℕ) : Λ ≃ Λ := ⟨fun p => x + rf g * p, fun p => rf g * (p - x), fun _ => by simp, fun _ => by simp⟩
pace
lemma sy_ap : sy x g p = x + rf g * p := rfl
attribute [irreducible] sy
lemma sy_zero : sy x 0 p = x + p := by simp [sy_ap]
abbrev tr (x : Λ) := mv (sy x 0)
def dir (d : ℕ) : Λ := if d = 0 then (1, 0) else if d = 1 then (0, 1) else if d = 2 then (-1, 0) else (0, -1)
@[simp] lemma dir_ne : dir d ≠ 0 := by unfold dir; /-> ⊢ (if d = 0 then (1, 0) else if d = 1 then (0, 1) else if d = 2 then (-1, 0) else (0, -1)) ≠ 0 -/ split_ifs <;> simp
@[simp] lemma dir_ne' : 0 ≠ dir d := dir_ne.symm
def NN : ℝ := Big.L * Big.L
lemma NN_pos : 0 < NN := by have := NeZero.pos Big.L; unfold NN; /-> this : 0 < Big.L  ⊢ 0 < ↑Big.L * ↑Big.L -/ positivity
pace
lemma sum_NN (a : M) : ∑ _ : Λ, a = NN • a := by simp [NN, ← Nat.cast_smul_eq_nsmul ℝ]
def Avg : B →ₗ[ℝ] B := (4⁻¹ : ℝ) • ∑ g ∈ range (4), ∑ x, (mv (sy x g)).toLinearMap
lemma Avg_ap (a) : Avg a = (4⁻¹ : ℝ) • ∑ g ∈ range (4), ∑ x, mv (sy x g) a := by simp [Avg]
attribute [irreducible] Avg
lemma sum_shift (f : Λ → M) (p : Λ) : ∑ y, f (y + p) = ∑ y, f y := Equiv.sum_comp (.addRight p) f
pace
lemma Avg_any (hg : g < 4) (f : ℕ → Λ ≃ Λ) (σ : ℕ → Λ → Λ ≃ Λ) (h : ∀ k x p, σ k x p = f k x + rf g * rf k * p) :
    (4⁻¹ : ℝ) • ∑ k ∈ range (4), ∑ x, mv (σ k x) a = Avg a := by
  rw [inv_smul_eq_iff₀ four_ne_zero]; basis a S; rw [← inv_smul_eq_iff₀ four_ne_zero]
  --> S : Finset Λ  ⊢ 4⁻¹ • ∑ k ∈ range 4, ∑ x, (mv (σ k x)) (mon S) = Avg (mon S)
  have : ∀ F : Λ → B, ∑ k ∈ range (4), F (rf g * rf k) = ∑ k ∈ range (4), F (rf k) := fun F => by
    --> F : Λ → B  ⊢ ∑ k ∈ range 4, F (rf g * rf k) = ∑ k ∈ range 4, F (rf k)
    clear h; interval_cases g <;> simp [sum_range_succ, rf] <;> abel
  simp only [Avg_ap, mv_mon, funext (h _ _), fun x g => funext (@sy_ap _ x · g)]
  --> ⊢ 4⁻¹ • ∑ x ∈ range 4, ∑ x_1, mon (image (fun x_2 => (f x) x_1 + rf g * rf x * x_2) S) = 4⁻¹ • ∑ x ∈ range 4, ∑ x_1, mon (image (fun x_2 => x_1 + rf x * x_2) S)
  rw [← this fun r => ∑ x, mon (S.image (x + r * ·))]
  --> ⊢ … = 4⁻¹ • ∑ k ∈ range 4, ∑ x, mon (image (fun x_1 => x + rf g * rf k * x_1) S)
  congr! 2 with k
  --> k : ℕ;  a✝ : k ∈ range 4  ⊢ ∑ x, mon (image (fun x_1 => (f k) x + rf g * rf k * x_1) S) = …
  exact Equiv.sum_comp (f k) fun x => mon (S.image (x + _ * ·))
lemma Avg_mv (hg : g < 4) : Avg (mv (sy x g) a) = Avg a := by
  rw [Avg_ap]; simp only [mv_mv]
  --> ⊢ 4⁻¹ • ∑ x_1 ∈ range 4, ∑ x_2, (mv ((sy x g).trans (sy x_2 x_1))) a = Avg a
  exact Avg_any hg (fun k => sy (rf k * x) 0) _ fun _ _ _ => by simp [sy_ap]; /-> ⊢ x✝¹ + rf x✝² * (x + rf g * x✝) = rf x✝² * x + x✝¹ + rf g * rf x✝² * x✝ -/ ring
def Sy (a : B) := ∀ x, ∀ g < 4, mv (sy x g) a = a
lemma sy_Avg (a) : Sy (Avg a) := fun x g hg => by
  --> ⊢ (mv (sy x g)) (Avg a) = Avg a
  nth_rw 1 [Avg_ap]; simp only [mv_mv, map_smul, map_sum]
  --> ⊢ 4⁻¹ • ∑ x_1 ∈ range 4, ∑ x_2, (mv ((sy x_2 x_1).trans (sy x g))) a = Avg a
  exact Avg_any hg (fun k => sy x g) _ fun _ _ _ => by simp [sy_ap]; /-> ⊢ x + rf g * (x✝¹ + rf x✝² * x✝) = x + rf g * x✝¹ + rf g * rf x✝² * x✝ -/ ring
pace
lemma Sy.avg (h : Sy a) : Avg a = NN • a := by
  rw [Avg_ap, sumc (g := fun _ => NN • a) fun g hg => by simp only [h _ g hg, sum_NN], sum_const, card_range]; /-> ⊢ 4⁻¹ • 4 • NN • a = NN • a -/ module
lemma Avg_one : Avg 1 = NN • 1 := Sy.avg fun _ _ _ => map_one _
lemma norm_Avg : ‖Avg a‖ ≤ NN * ‖a‖ := by
  grw [Avg_ap, norm_smul, norm_sum_le_of_le _ fun _ _ => norm_sum_le_of_le _ fun _ _ => norm_mv, sum_NN]; /-> ⊢ ‖4⁻¹‖ * ∑ b ∈ range 4, NN • ‖a‖ ≤ NN * ‖a‖ -/ simp
pace
lemma Avg_comm (f : B →ₗ[ℝ] B) (h : ∀ x, ∀ g < 4, f (mv (sy x g) a) = mv (sy x g) (f a)) : f (Avg a) = Avg (f a) := by
  simpa [Avg_ap] using sumc fun g hg => by simp [h, hg]
lemma dg_Avg {f} : dg f (Avg a) = Avg (dg f a) := Avg_comm _ fun _ _ _ => dg_mv
lemma Par_Avg : Par e (Avg a) = Avg (Par e a) := dg_Avg
pace
lemma Avg_zz : Avg (zz x) = ∑ y, zz y := by
  simp only [Avg_ap, mv_zz, sy_ap, sum_shift, sum_const, card_range]; /-> ⊢ 4⁻¹ • 4 • ∑ y, zz y = ∑ y, zz y -/ module
lemma par_Avg (h : Par e a = a) : par (Avg a) = (-1 : ℝ) ^ e • Avg a := by
  rw [← h, ← Par_Avg]; generalize Avg a = b
  --> b : B  ⊢ par ((Par e) b) = (-1) ^ e • (Par e) b
  basis b S; /-> S : Finset Λ  ⊢ par ((Par e) (mon S)) = (-1) ^ e • (Par e) (mon S) -/ by_cases h : #S % 2 = e <;> simp [h, neg_one_pow_eq_pow_mod_two #S]

/-- Puts the site `y` at `p`. -/
def put (p y : Λ) (g : ℕ) := sy (p - rf g * y) g
lemma put_ap : put p y g x = p + rf g * (x - y) := by rw [put, sy_ap]; /-> ⊢ p - rf g * y + rf g * x = p + rf g * (x - y) -/ ring
pace
lemma rooted (f : B →ₗ[ℝ] B) (p) (h : ∀ S, p ∉ S → f (mon S) = 0) : f (Avg (mon S)) = (4⁻¹ : ℝ) • ∑ y ∈ S, ∑ g ∈ range (4), f (mon (S.image (put p y g))) := by
  simp only [Avg_ap, map_smul, map_sum, mv_mon, sum_comm (s := S)]
  --> ⊢ 4⁻¹ • ∑ x ∈ range 4, ∑ x_1, f (mon (image (⇑(sy x_1 x)) S)) = 4⁻¹ • ∑ y ∈ range 4, ∑ x ∈ S, f (mon (image (⇑(put p x y)) S))
  congr! 2 with g
  --> g : ℕ;  a✝ : g ∈ range 4
  --> ⊢ ∑ x, f (mon (image (⇑(sy x g)) S)) = ∑ x ∈ S, f (mon (image (⇑(put p x g)) S))
  refine (sum_of_injOn (p - rf g * ·) (fun a _ b _ h => by simpa using congr(rf g * (p - $h))) (fun _ => by simp) (fun x _ hx => h _ ?_) fun _ _ => rfl).symm
  --> x : Λ;  x✝ : x ∈ univ;  hx : x ∉ (fun x => p - rf g * x) '' ↑S  ⊢ p ∉ image (⇑(sy x g)) S
  simp only [mem_image, sy_ap]
  --> ⊢ ¬∃ a ∈ S, x + rf g * a = p
  rintro ⟨y, hy, rfl⟩; /-> y : Λ;  hy : y ∈ S;  h : ∀ (S : Finset Λ), x + rf g * y ∉ S → f (mon S) = 0;  hx : x ∉ (fun x_1 => x + rf g * y - rf g * x_1) '' ↑S  ⊢ False -/ exact hx ⟨y, hy, by simp⟩
lemma norm_rooted (f : B →ₗ[ℝ] B) (p) (h : ∀ S, p ∉ S → f (mon S) = 0) (n : ∀ a, ‖f a‖ ≤ ‖a‖) : ‖f (Avg a)‖ ≤ mass a := by
  refine (norm_mass (f ∘ₗ Avg) (fun S => ?_) a).trans (one_mul _).le
  --> S : Finset Λ  ⊢ ‖(f ∘ₗ Avg) (mon S)‖ ≤ 1 * ↑(#S)
  grw [f.comp_apply, rooted f p h, norm_smul, norm_sum_le_of_le _ fun _ _ => norm_sum_le_of_le _ fun _ _ => (n _).trans norm_mon.le]
  --> ⊢ ‖4⁻¹‖ * ∑ b ∈ S, ∑ b ∈ range 4, 1 ≤ 1 * ↑(#S)
  simp; /-> ⊢ 4⁻¹ * (↑(#S) * 4) ≤ ↑(#S) -/ linarith

/-- The coefficient of `z x`, `z y` or `z x * z y`. -/
def part (kd : ℕ) (x y : Λ) : B →ₗ[ℝ] B := if kd = 0 then (pr y).toLinearMap ∘ₗ dd x else if kd = 1 then (pr x).toLinearMap ∘ₗ dd y else dd x ∘ₗ dd y
lemma part_mon (n : x ≠ y) : part kd x y (mon S) = if (x ∈ S ↔ kd ≠ 1) ∧ (y ∈ S ↔ kd ≠ 0) then mon ((S.erase x).erase y) else 0 := by
  rcases kd with _ | _ | _ <;> by_cases h : x ∈ S <;> by_cases g : y ∈ S <;> simp [part, h, g, n, n.symm]
  --> h : x ∈ S;  g : y ∈ S  ⊢ mon ((S.erase y).erase x) = mon ((S.erase x).erase y)
  rw [erase_right_comm]
pace
lemma mv_part {σ} : mv σ (part kd x y a) = part kd (σ x) (σ y) (mv σ a) := by unfold part; /-> ⊢ (mv σ) ((if kd = 0 then (pr y).toLinearMap ∘ₗ dd x else if kd = 1 then (pr x).toLinearMap ∘ₗ dd y else dd x ∘ₗ dd y) a) = (if kd = 0 then (pr (σ y)).toLinearMap ∘ₗ dd (σ x) else if kd = 1 then (pr (σ x)).toLinearMap ∘ₗ dd (σ y) else dd (σ x) ∘ₗ dd (σ y)) ((mv σ) a) -/ split_ifs <;> simp [mv_pr, mv_dd]
lemma norm_part : ‖part kd x y a‖ ≤ ‖a‖ := by
  unfold part; split_ifs; /-> h✝ : kd = 0  ⊢ ‖((pr y).toLinearMap ∘ₗ dd x) a‖ ≤ ‖a‖ -/ exacts [norm_pr.trans norm_dd, norm_pr.trans norm_dd, norm_dd.trans norm_dd]
lemma part1 : part 1 x y = part 0 y x := by simp [part]
pace
lemma part2 (x y) : part 2 y x = part 2 x y := by ext; /-> x✝ : B  ⊢ (part 2 y x) x✝ = (part 2 x y) x✝ -/ simp [part, dd_comm]
def fac (kd d : ℕ) := part kd 0 (dir d) ∘ₗ Avg
def facm (kd d : ℕ) (S : Finset Λ) (y : Λ) (g : ℕ) := part kd 0 (dir d) (mon (S.image (put (if kd = 1 then dir d else 0) y g)))
lemma part_root (S) (h : (if kd = 1 then dir d else 0) ∉ S) : part kd 0 (dir d) (mon S) = 0 := by
  rw [part_mon dir_ne', if_neg]; /-> ⊢ ¬((0 ∈ S ↔ kd ≠ 1) ∧ (dir d ∈ S ↔ kd ≠ 0)) -/ grind
lemma fac_mon : fac kd d (mon S) = (4⁻¹ : ℝ) • ∑ y ∈ S, ∑ g ∈ range (4), facm kd d S y g := rooted _ _ part_root
pace
lemma norm_fac : ‖fac kd d a‖ ≤ mass a := norm_rooted _ _ part_root fun _ => norm_part
lemma norm_facm : ‖facm kd d S y g‖ ≤ 1 := norm_part.trans norm_mon.le

def JJ (d : ℕ) : ℝ := if d % 2 = 0 then 0.23 else 0.17
def ss (d : ℕ) : ℝ := if d % 2 = 0 then 0.06 else 2459 / 54400
def BS (φ : ℝ → Λ → Λ → M) := ∑ d ∈ range (2), JJ d • ∑ x, φ (ss d) x (x + dir d)
variable {φ ψ : ℝ → Λ → Λ → M}
lemma BS_congr (h : ∀ s x y, x ≠ y → φ s x y = ψ s x y) : BS φ = BS ψ := by simp [BS, h]
pace
lemma BS_add : BS φ + BS ψ = BS fun s x y => φ s x y + ψ s x y := by simp [BS, sum_add_distrib]
lemma BS_smul {c : ℝ} : c • BS φ = BS fun s x y => c • φ s x y := by simp [BS, smul_sum, smul_comm c]
lemma BS_mul {φ} : BS φ * a = BS fun s x y => φ s x y * a := by simp [BS, sum_mul]
pace
lemma BS_map {φ} (f : B →ₐ[ℝ] B) : f (BS φ) = BS fun s x y => f (φ s x y) := by simp [BS]
lemma BS_ap {φ : ℝ → Λ → Λ → B →ₗ[ℝ] B} : BS φ a = BS fun s x y => φ s x y a := by simp [BS]
lemma BS_site (h : ℝ → ℝ) (f : Λ → M) : BS (fun s x y => h s • (f x + f y)) = (0.46 * h 0.06 + 0.34 * h (2459 / 54400)) • ∑ x, f x := by
  simp [BS, sum_range_succ, ← smul_sum, sum_add_distrib, sum_shift, JJ, ss]; match_scalars; /-> ⊢ 0.23 * (h 6e-2 * 1) + 0.17 * (h (2459 / 54400) * 1) + (0.23 * (h 6e-2 * 1) + 0.17 * (h (2459 / 54400) * 1)) = … * 1 -/ ring
pace
lemma sum_back (f : Λ → Λ → M) (p) : ∑ x, f x (x + -p) = ∑ x, f (x + p) x := by rw [← sum_shift _ p]; /-> ⊢ ∑ y, f (y + p) (y + p + -p) = ∑ x, f (x + p) x -/ simp
lemma BS_sy (h : ∀ s x y, φ s x y = φ s y x) (p g) : BS (fun s x y => φ s (sy p g x) (sy p g y)) = BS φ := by
  refine sumc fun d _ => congr_arg _ ?_
  --> d : ℕ;  x✝ : d < 2
  --> ⊢ ∑ x, (fun s x y => φ s ((sy p g) x) ((sy p g) y)) (ss d) x (x + dir d) = ∑ x, φ (ss d) x (x + dir d)
  have this (x) : sy p g (x + dir d) = sy p g x + rf g * dir d := by simp only [sy_ap]; /-> ⊢ p + rf g * (x + dir d) = p + rf g * x + rf g * dir d -/ ring
  simp only [this, Equiv.sum_comp (sy p g) fun x => φ (ss d) x (x + rf g * dir d)]
  --> ⊢ ∑ i, φ (ss d) i (i + rf g * dir d) = ∑ x, φ (ss d) x (x + dir d)
  obtain e | e : rf g * dir d = dir d ∨ rf g * dir d = -dir d := by unfold rf dir; split_ifs <;> simp
  · rw [e]
  simp only [e, sum_back, h _ (_ + _)]
lemma BS_dirs (φ : ℝ → Λ → Λ → M) (u v : ℝ) : ∑ x, ∑ d ∈ range (4), (JJ d * if d < 2 then u else v) • φ (ss d) x (x + dir d) = BS fun s x y => u • φ s x y + v • φ s y x := by
  have : dir 2 = -dir 0 ∧ dir 3 = -dir 1 := by simp [dir]
  simp [BS, sum_range_succ, ← smul_sum, sum_add_distrib, this, JJ, ss, sum_back]; /-> ⊢ (0.23 * u) • ∑ x, φ 6e-2 x (x + dir 0) + (0.17 * u) • ∑ x, φ (2459 / 54400) x (x + dir 1) + (0.23 * v) • ∑ x, φ 6e-2 (x + dir 0) x + (0.17 * v) • ∑ x, φ (2459 / 54400) (x + dir 1) x = 0.23 • u • ∑ x, φ 6e-2 x (x + dir 0) + 0.17 • u • ∑ x, φ (2459 / 54400) x (x + dir 1) + (0.23 • v • ∑ x, φ 6e-2 (x + dir 0) x + 0.17 • v • ∑ x, φ (2459 / 54400) (x + dir 1) x) -/ module
def cf : B →ₗ[ℝ] ℝ := ∑ x, co {x}
pace
lemma cf_mon : cf (mon S) = if #S = 1 then 1 else 0 := by
  simp only [cf, LinearMap.sum_apply, co_mon, card_eq_one]
  --> ⊢ (∑ x, if S = {x} then 1 else 0) = if ∃ a, S = {a} then 1 else 0
  split_ifs with h
  --> h : ∃ a, S = {a}  ⊢ (∑ x, if S = {x} then 1 else 0) = 1
  · obtain ⟨x, rfl⟩ := h; /-> x : Λ  ⊢ (∑ x_1, if {x} = {x_1} then 1 else 0) = 1 -/ simp
  --> h : ¬∃ a, S = {a}  ⊢ (∑ x, if S = {x} then 1 else 0) = 0
  exact sum_eq_zero fun x _ => if_neg fun g => h ⟨x, g⟩

end
end

section -- G.Bond

noncomputable section
set_option autoImplicit false set_option maxHeartbeats 400000 set_option maxRecDepth 1500 open Finset
/-! The Hamiltonian on `v * exp T`, with σ⁺ = 0.54 z and σ⁻ = ∂ / 0.54. -/
variable [Big] {x y : Λ} {a v T R Ψ : B} {s γ : ℝ}
def p0 (s : ℝ) (X Y a b c : B) := c + a * b + X * (b - a * c - a * a * b) + Y * (a - b * c - a * b * b) + X * Y * (1 - a * a - b * b - c * c + a * a * b * b) + s • (X * a + Y * b + X * Y * (c + c))
def p1 (X Y a b c : B) := (X + Y) * (c + a * b) + X * Y * (a + b) * (1 - c - a * b)
def pa (s : ℝ) (X Y a b c : B) := b + s • X - X * c + Y * (1 - b * b) + (2 : ℝ) • (X * a * (Y * (b * b - 1) - b))
def pc (s : ℝ) (X Y a b c : B) := 1 - X * a - Y * b + (2 : ℝ) • (X * Y * (s • 1 - c))
def at5 (p : B → B → B → B → B → B) (x y : Λ) (u : B) :=
  p ((27/50 : ℝ) • zz x) ((27/50 : ℝ) • zz y) ((50/27 : ℝ) • part 0 x y u) ((50/27 : ℝ) • part 0 y x u) ((2500/729 : ℝ) • part 2 x y u)
def df (T v : B) (s : ℝ) (x y : Λ) :=
  (50/27 : ℝ) • (at5 (pa s) x y T * part 0 x y v + at5 (pa s) y x T * part 0 y x v) + (2500/729 : ℝ) • (at5 (pc s) x y T * part 2 x y v)
def F0 (T : B) := BS fun s x y => at5 (p0 s) x y T
def F1 (T : B) := BS fun _ x y => at5 p1 x y T
def GG (T R : B) := BS (df T R) + (-11/50 : ℝ) • F1 T
def Zo (x : Λ) : B →ₗ[ℝ] B := (27/50 : ℝ) • .mulLeft ℝ (zz x) + (50/27 : ℝ) • dd x
def No (x : Λ) : B →ₗ[ℝ] B := .mulLeft ℝ (zz x) ∘ₗ dd x
def Oo (γ : ℝ) (a : B) := ∑ x, (((1 - γ) * (27/50)) • (zz x * a) - (γ * (50/27)) • dd x a)
def Hop : B →ₗ[ℝ] B := BS fun _ x y => Zo x ∘ₗ Zo y
def Ham : B →ₗ[ℝ] B := (2 : ℝ) • Num' - Hop
pace
lemma Hop_ap : Hop a = BS fun _ x y => Zo x (Zo y a) := BS_ap
lemma Ham_ap : Ham a = (2 : ℝ) • Num' a - Hop a := rfl
attribute [irreducible] Hop Ham
lemma sum_No : ∑ x, No x a = Num' a := sum_num
def IsExp (T Ψ : B) := ∀ x, dd x Ψ = dd x T * pr x Ψ

pace
lemma exists_exp (h : par T = T) : ∃ Ψ, IsExp T Ψ ∧ IsUnit Ψ ∧ par Ψ = Ψ := by
  let := NormedAlgebra.restrictScalars ℚ ℝ B
  have m (f : B →ₐ[ℝ] B) := NormedSpace.map_exp f f.toLinearMap.continuous_of_finiteDimensional
  --> m : ∀ (f : B →ₐ[ℝ] B) (x : B), f (NormedSpace.exp x) = NormedSpace.exp (f x)
  refine ⟨NormedSpace.exp T, fun x => ?_, NormedSpace.isUnit_exp T, by rw [m, h]⟩
  --> x : Λ  ⊢ (dd x) (NormedSpace.exp T) = (dd x) T * (pr x) (NormedSpace.exp T)
  nth_rw 1 [← decomp x T]
  --> ⊢ (dd x) (NormedSpace.exp ((pr x) T + zz x * (dd x) T)) = (dd x) T * (pr x) (NormedSpace.exp T)
  rw [NormedSpace.exp_add, ← m, congr_fun (NormedSpace.exp_eq_tsum ℝ) (_ * _), tsum_eq_sum (s := range 2)]
  --> ⊢ (dd x) ((pr x) (NormedSpace.exp T) * ∑ b ∈ range 2, (↑b.factorial)⁻¹ • (zz x * (dd x) T) ^ b) = …
  · simp [sum_range_succ, mul_comm]
  --> ⊢ ∀ b ∉ range 2, (↑b.factorial)⁻¹ • (zz x * (dd x) T) ^ b = 0
  · intro n hn; rw [mul_pow, pow_eq_zero_of_le (m := 2) (by grind) (by simp [sq])]; /-> n : ℕ;  hn : n ∉ range 2  ⊢ (↑n.factorial)⁻¹ • (0 * (dd x) T ^ n) = 0 -/ simp

lemma IsExp.two (h : IsExp T Ψ) (n : x ≠ y) : dd x (pr y Ψ) = dd x (pr y T) * pr x (pr y Ψ) := by simp [← pr_dd_comm n.symm, h x, pr_comm y]
lemma bondA (h : IsExp T Ψ) (n : x ≠ y) : Zo x (Zo y (v * Ψ)) + s • (No x (v * Ψ) + No y (v * Ψ)) = (at5 (p0 s) x y T * v + df T v s x y) * Ψ := by
  have := h.two n; unfold IsExp at h; /-> h : ∀ (x : Λ), (dd x) Ψ = (dd x) T * (pr x) Ψ;  this : (dd x) ((pr y) Ψ) = (dd x) ((pr y) T) * (pr x) ((pr y) Ψ) -/ twosite
pace
lemma bondB (h : IsExp T Ψ) (n : x ≠ y) : No x (Zo y Ψ) + Zo x (No y Ψ) = at5 p1 x y T * Ψ := by
  have := h.two n; unfold IsExp at h; twosite
lemma Zo_Oo : Zo x (Oo γ a) = a - (2 : ℝ) • No x a + Oo γ (Zo x a) ∧ No x (Oo γ a) = ((1 - γ) * (27/50)) • (zz x * a) + (γ * (50/27)) • dd x a + Oo γ (No x a) := by
  constructor <;>
  · rw [← sub_eq_iff_eq_add, Oo, Oo, map_sum, ← sum_sub_distrib, Fintype.sum_eq_single x]
    · refine site_ext x ?_ ?_ <;> simp [Zo, No] <;> module
    intro y n; symm at n; twosite
lemma Oo_lin (γ) : ∃ O : B →ₗ[ℝ] B, Oo γ = O :=
  ⟨∑ x, (((1 - γ) * (27/50)) • .mulLeft ℝ (zz x) - (γ * (50/27)) • dd x), by ext; /-> x✝ : B  ⊢ Oo γ x✝ = (∑ x, (((1 - γ) * (27 / 50)) • LinearMap.mulLeft ℝ (zz x) - (γ * (50 / 27)) • dd x)) x✝ -/ simp [Oo]⟩
pace
lemma Ham_mul (h : IsExp T Ψ) {e : ℝ} (hT : F0 T = (523/256 : ℝ) • Num' T + e • 1) (v) :
    Ham (v * Ψ) = ((523/256 : ℝ) • Num' v - BS (df T v)) * Ψ - e • (v * Ψ) := by
  have h1 := BS_congr fun s x y => bondA (s := s) (v := v) h
  --> h1 : (BS fun s x y => (Zo x) ((Zo y) (v * Ψ)) + s • ((No x) (v * Ψ) + (No y) (v * Ψ))) = BS fun s x y => (at5 (p0 s) x y T * v + df T v s x y) * Ψ
  simp only [← BS_add, ← BS_mul, ← Hop_ap, BS_site fun s => s, sum_No] at h1
  --> h1 : Hop (v * Ψ) + (0.46 * 6e-2 + 0.34 * (2459 / 54400)) • Num' (v * Ψ) = ((BS fun s x y => at5 (p0 s) x y T) * v + BS (df T v)) * Ψ
  have h2 : Num' (v * Ψ) = (Num' v + Num' T * v) * Ψ := by
    simp only [← sum_num, sum_mul, ← sum_add_distrib]
    --> ⊢ ∑ x, zz x * (dd x) (v * Ψ) = ∑ i, (zz i * (dd i) v + zz i * (dd i) T * v) * Ψ
    refine sum_congr rfl fun x _ => site_ext x ?_ ?_ <;> simp [h x]; /-> x : Λ;  x✝ : x ∈ univ  ⊢ (dd x) v * (pr x) Ψ + (pr x) v * ((dd x) T * (pr x) Ψ) = ((dd x) v + (dd x) T * (pr x) v) * (pr x) Ψ -/ ring
  rw [← F0, hT, ← eq_sub_iff_add_eq] at h1
  --> h1 : Hop (v * Ψ) = (((523 / 256) • Num' T + e • 1) * v + BS (df T v)) * Ψ - …
  rw [Ham_ap, h1, h2]; norm_num only; /-> ⊢ 2 • ((Num' v + Num' T * v) * Ψ) - ((((523 / 256) • Num' T + e • 1) * v + BS (df T v)) * Ψ - (11 / 256) • ((Num' v + Num' T * v) * Ψ)) = … -/ algebra with ℝ
lemma Ham_Oo (h : IsExp T Ψ) {Δ : ℝ} (hγ : γ * (2 + Δ) = 0.8) :
    Ham (Oo γ Ψ) = Oo γ (Ham Ψ) + Δ • Oo γ Ψ + (2 : ℝ) • (F1 T * Ψ) - (0.54 * (0.8 - (2 - Δ) * (1 - γ))) • ((∑ x, zz x) * Ψ) := by
  obtain ⟨O, hO⟩ := Oo_lin γ
  --> O : B →ₗ[ℝ] B;  hO : Oo γ = ⇑O
  have hz := fun x a => @Zo_Oo _ x a γ
  --> hz : ∀ (x : Λ) (a : B), (Zo x) (Oo γ a) = a - 2 • (No x) a + Oo γ ((Zo x) a) ∧ (No x) (Oo γ a) = ((1 - γ) * (27 / 50)) • (zz x * a) + (γ * (50 / 27)) • (dd x) a + Oo γ ((No x) a)
  have h1 : Hop (O Ψ) + (2 : ℝ) • (F1 T * Ψ) = O (Hop Ψ) + BS fun s x y => (1 : ℝ) • (Zo x Ψ + Zo y Ψ) := by
    have this (φ) : O (BS φ) = BS fun s x y => O (φ s x y) := by simp [BS]
    simp only [Hop_ap, F1, BS_mul, BS_smul, this, BS_add]
    --> ⊢ (BS fun s x y => (Zo x) ((Zo y) (O Ψ)) + 2 • (at5 p1 x y T * Ψ)) = BS fun s x y => O ((Zo x) ((Zo y) Ψ)) + 1 • ((Zo x) Ψ + (Zo y) Ψ)
    refine BS_congr fun _ x y n => ?_
    --> x y : Λ;  n : x ≠ y
    --> ⊢ (Zo x) ((Zo y) (O Ψ)) + 2 • (at5 p1 x y T * Ψ) = O ((Zo x) ((Zo y) Ψ)) + 1 • ((Zo x) Ψ + (Zo y) Ψ)
    simp [← hO, hz, ← bondB h n]; /-> ⊢ (Zo x) Ψ - 2 • (Zo x) ((No y) Ψ) + ((Zo y) Ψ - 2 • (No x) ((Zo y) Ψ) + Oo γ ((Zo x) ((Zo y) Ψ))) + (2 • (No x) ((Zo y) Ψ) + 2 • (Zo x) ((No y) Ψ)) = Oo γ ((Zo x) ((Zo y) Ψ)) + ((Zo x) Ψ + (Zo y) Ψ) -/ module
  rw [BS_site fun _ => 1, ← eq_sub_iff_add_eq] at h1
  --> h1 : Hop (O Ψ) = O (Hop Ψ) + (0.46 * 1 + 0.34 * 1) • ∑ x, (Zo x) Ψ - 2 • (F1 T * Ψ)
  have h2 := congr_fun hO Ψ
  --> h2 : Oo γ Ψ = O Ψ
  rw [hO] at hz ⊢
  --> hz : ∀ (x : Λ) (a : B), (Zo x) (O a) = a - 2 • (No x) a + O ((Zo x) a) ∧ (No x) (O a) = … + O ((No x) a)
  --> ⊢ Ham (O Ψ) = O (Ham Ψ) + Δ • O Ψ + 2 • (F1 T * Ψ) - (0.54 * (0.8 - (2 - Δ) * (1 - γ))) • ((∑ x, zz x) * Ψ)
  simp only [Ham_ap, h1, ← sum_No, hz]
  --> ⊢ 2 • ∑ x, (((1 - γ) * (27 / 50)) • (zz x * Ψ) + (γ * (50 / 27)) • (dd x) Ψ + O ((No x) Ψ)) - (O (Hop Ψ) + (0.46 * 1 + 0.34 * 1) • ∑ x, (Zo x) Ψ - 2 • (F1 T * Ψ)) = O (2 • ∑ x, (No x) Ψ - Hop Ψ) + Δ • O Ψ + 2 • (F1 T * Ψ) - …
  simp [← h2, Oo, Zo, sum_add_distrib, ← smul_sum, sum_mul]
  --> ⊢ 2 • ((1 - γ) * (27 / 50)) • ∑ x, zz x * Ψ + 2 • (γ * (50 / 27)) • ∑ x, (dd x) Ψ + 2 • ∑ x, O ((No x) Ψ) - (O (Hop Ψ) + ((0.46 + 0.34) • (27 / 50) • ∑ x, zz x * Ψ + (0.46 + 0.34) • (50 / 27) • ∑ x, (dd x) Ψ) - 2 • (F1 T * Ψ)) = 2 • ∑ x, O ((No x) Ψ) - O (Hop Ψ) + Δ • (((1 - γ) * (27 / 50)) • ∑ x, zz x * Ψ - (γ * (50 / 27)) • ∑ x, (dd x) Ψ) + 2 • (F1 T * Ψ) - (0.54 * (0.8 - (2 - Δ) * (1 - γ))) • ∑ x, zz x * Ψ
  match_scalars <;> linarith

lemma par_F0 : par (F0 T) = F0 (par T) := by
  rw [F0, BS_map]; refine BS_congr fun s x y _ => ?_
  --> s : ℝ;  x y : Λ;  x✝ : x ≠ y  ⊢ par (at5 (p0 s) x y T) = at5 (p0 s) x y (par T)
  simp [at5, p0, part, par_pr, par_dd] <;> algebra with ℝ
pace
lemma par_GG : par (GG T R) = -GG (par T) (-par R) := by
  rw [← neg_one_smul ℝ]
  --> ⊢ par (GG T R) = -1 • GG (par T) (-par R)
  simp only [GG, F1, BS_smul, BS_add, BS_map]; refine BS_congr fun s x y _ => ?_
  --> s : ℝ;  x y : Λ;  x✝ : x ≠ y
  --> ⊢ par (df T R s x y + (-11 / 50) • at5 p1 x y T) = -1 • (df (par T) (-par R) s x y + (-11 / 50) • at5 p1 x y (par T))
  simp [at5, p1, df, pa, pc, part, par_pr, par_dd] <;> algebra with ℝ
lemma par_Ham : par (Ham a) = Ham (par a) := by
  have this (x a) : par (Zo x a) = -Zo x (par a) := by simp [Zo, par_dd, add_comm]
  simp [Ham_ap, Hop_ap, BS_map, this]; /-> ⊢ par (Num' a) = Num' (par a) -/ rw [par_eq, par_eq, dg_comm]

def src (Δ : ℝ) := 0.54 * 0.11 * (0.8 - (2 - Δ) * (1 - 0.8 / (2 + Δ)))
lemma exists_odd (h : IsExp T Ψ) {e Δ m : ℝ} (hΔ : 1 ≤ Δ) (hΔ2 : Δ ≤ 1.09) (hT : F0 T = (523/256 : ℝ) • Num' T + e • 1)
    (hR : GG T R = (523/256 : ℝ) • Num' R - Δ • R + (m - src Δ) • ∑ x, zz x) (pT : par T = T) (pR : par R = -R)
    (nT : ∀ x, ‖dd x T‖ ≤ 0.14) (nR : ‖R‖ ≤ NN * 0.024) :
    ∃ V, par V = -V ∧ ‖V - (0.4 : ℝ) • ∑ x, zz x‖ ≤ 0.35 * NN ∧ Ham (V * Ψ) = (Δ - e) • (V * Ψ) - (100/11 * m) • ((∑ x, zz x) * Ψ) := by
  have hγ : 0.8 / (2 + Δ) * (2 + Δ) = 0.8 := by field_simp
  unfold src at hR
  --> hR : GG T R = (523 / 256) • Num' R - Δ • R + (m - 0.54 * 0.11 * (0.8 - (2 - Δ) * (1 - 0.8 / (2 + Δ)))) • ∑ x, zz x
  generalize 0.8 / (2 + Δ) = γ at *
  --> γ : ℝ
  --> hR : GG T R = (523 / 256) • Num' R - Δ • R + (m - 0.54 * 0.11 * (0.8 - (2 - Δ) * (1 - γ))) • ∑ x, zz x
  --> hγ : γ * (2 + Δ) = 0.8
  let o (x) := ((1 - γ) * (27/50)) • zz x - (γ * (50/27)) • (dd x T * (1 - zz x * dd x T))
  have ho : (∑ x, o x) * Ψ = Oo γ Ψ := by
    rw [sum_mul]; /-> ⊢ ∑ i, o i * Ψ = Oo γ Ψ -/ refine sum_congr rfl fun x _ => site_ext x ?_ ?_ <;> simp [o, h x] <;> algebra with ℝ
  refine ⟨∑ x, o x + (100/11 : ℝ) • R, by simp [o, par_dd, pT, pR]; module, ?_, ?_⟩
  --> ⊢ ‖∑ x, o x + (100 / 11) • R - 0.4 • ∑ x, zz x‖ ≤ 0.35 * NN
  · have g1 : γ ≤ 0.27 := by nlinarith
    have g2 : 0.25 ≤ γ := by nlinarith
    have this (x) : ‖o x - (0.4 : ℝ) • zz x‖ ≤ 0.1 := by
      unfold o
      --> ⊢ ‖((1 - γ) * (27 / 50)) • zz x - (γ * (50 / 27)) • ((dd x) T * (1 - zz x * (dd x) T)) - 0.4 • zz x‖ ≤ 0.1
      grw [sub_right_comm, ← sub_smul, norm_sub_le, norm_smul, norm_smul, norm_mul_le (dd x T), norm_sub_le (1 : B), norm_mul_le (zz x), nT, nT x]
      --> ⊢ ‖(1 - γ) * (27 / 50) - 0.4‖ * ‖zz x‖ + ‖γ * (50 / 27)‖ * (0.14 * (‖1‖ + ‖zz x‖ * 0.14)) ≤ 0.1
      simp only [norm_zz, norm_one, Real.norm_eq_abs]; /-> ⊢ |(1 - γ) * (27 / 50) - 0.4| * 1 + |γ * (50 / 27)| * (0.14 * (1 + 1 * 0.14)) ≤ 0.1 -/ grw [show |_ - (0.4 : ℝ)| ≤ 0.01 from abs_le.2 ⟨?_, ?_⟩, abs_of_nonneg] <;> linarith
    grw [add_sub_right_comm, norm_add_le, smul_sum, ← sum_sub_distrib, norm_sum_le_of_le _ fun x _ => this x, sum_NN, norm_smul, nR]
    --> ⊢ NN • 0.1 + ‖100 / 11‖ * (NN * 24e-3) ≤ 0.35 * NN
    norm_num; /-> ⊢ NN * (1 / 10) + 100 / 11 * (NN * (3 / 125)) ≤ 7 / 20 * NN -/ linarith [NN_pos]
  --> ⊢ Ham ((∑ x, o x + (100 / 11) • R) * Ψ) = (Δ - e) • ((∑ x, o x + (100 / 11) • R) * Ψ) - (100 / 11 * m) • ((∑ x, zz x) * Ψ)
  have h1 := Ham_mul h hT 1
  --> h1 : Ham (1 * Ψ) = ((523 / 256) • Num' 1 - BS (df T 1)) * Ψ - e • (1 * Ψ)
  have : Num' 1 = 0 := by rw [← mon_empty, dg_mon]; /-> ⊢ ↑(#∅) • mon ∅ = 0 -/ simp
  simp [this, df, part, BS] at h1
  --> h1 : Ham Ψ = -(e • Ψ)
  rw [GG, ← eq_sub_iff_add_eq] at hR
  --> hR : BS (df T R) = … - (-11 / 50) • F1 T
  obtain ⟨O, hO⟩ := Oo_lin γ
  --> O : B →ₗ[ℝ] B;  hO : Oo γ = ⇑O
  rw [add_mul, ho, smul_mul_assoc, map_add, map_smul, Ham_mul h hT, Ham_Oo h hγ, hR, h1, hO, map_neg, map_smul]
  --> ⊢ -(e • O Ψ) + Δ • O Ψ + 2 • (F1 T * Ψ) - (0.54 * (0.8 - (2 - Δ) * (1 - γ))) • ((∑ x, zz x) * Ψ) + (100 / 11) • (((523 / 256) • Num' R - ((523 / 256) • Num' R - Δ • R + (m - 0.54 * 0.11 * (0.8 - (2 - Δ) * (1 - γ))) • ∑ x, zz x - (-11 / 50) • F1 T)) * Ψ - e • (R * Ψ)) = (Δ - e) • (O Ψ + (100 / 11) • (R * Ψ)) - (100 / 11 * m) • ((∑ x, zz x) * Ψ)
  norm_num only; /-> ⊢ … - (27 / 50 * (4 / 5 - (2 - Δ) * (1 - γ))) • ((∑ x, zz x) * Ψ) + (100 / 11) • (((523 / 256) • Num' R - ((523 / 256) • Num' R - Δ • R + (m - 297 / 5000 * (4 / 5 - (2 - Δ) * (1 - γ))) • ∑ x, zz x - -(11 / 50) • F1 T)) * Ψ - e • (R * Ψ)) = … -/ algebra with ℝ

end
end

section -- G.Spec

noncomputable section
set_option autoImplicit false set_option maxHeartbeats 400000 set_option maxRecDepth 1500 open Finset
/-! From a solution of the coupled-cluster equations to the gap. -/
variable [Big] {x y : Λ} {a b v Ψ : B} {S T U : Finset Λ} {p : ℝ}
def chi (U : Finset Λ) (x : Λ) : ℝ := if x ∈ U then -1 else 1
def ev (U : Finset Λ) : B →ₗ[ℝ] ℝ := lin fun S => ∏ x ∈ S, (50/27 * chi U x)
pace
lemma ev_mon : ev U (mon S) = ∏ x ∈ S, (50/27 * chi U x) := lin_mon _
attribute [irreducible] ev
lemma ev_Zo : ev U (Zo x a) = chi U x • ev U a := by
  basis a S; by_cases h : x ∈ S <;> simp [Zo, zz_mon, h, ev_mon]
  --> S : Finset Λ;  h : x ∈ S
  --> ⊢ 50 / 27 * ∏ x ∈ S.erase x, 50 / 27 * chi U x = chi U x * ∏ x ∈ S, 50 / 27 * chi U x
  · rw [← mul_prod_erase _ _ h, chi]; /-> ⊢ … = (if x ∈ U then -1 else 1) * ((50 / 27 * if x ∈ U then -1 else 1) * ∏ x ∈ S.erase x, 50 / 27 * chi U x) -/ split_ifs <;> ring
  --> S : Finset Λ;  h : x ∉ S
  --> ⊢ 27 / 50 * (50 / 27 * chi U x * ∏ x ∈ S, 50 / 27 * chi U x) = chi U x * ∏ x ∈ S, 50 / 27 * chi U x
  ring
lemma chi_flip : chi (symmDiff U {x}) y = (if y = x then -1 else 1) * chi U y := by unfold chi; /-> ⊢ (if y ∈ symmDiff U {x} then -1 else 1) = (if y = x then -1 else 1) * if y ∈ U then -1 else 1 -/ grind [mem_symmDiff]
pace
lemma No_mon : No x (mon S) = (if x ∈ S then 1 else 0 : ℝ) • mon S := by by_cases h : x ∈ S <;> simp [No, zz_mon, h]
lemma ev_flip : ev (symmDiff U {x}) a = ev U a - (2 : ℝ) • ev U (No x a) := by
  basis a S; simp [No_mon, -ite_smul, ev_mon, chi_flip, prod_mul_distrib, -ite_mul]; /-> S : Finset Λ  ⊢ 50 ^ #S / 27 ^ #S * ((if x ∈ S then -1 else 1) * ∏ x ∈ S, chi U x) = 50 ^ #S / 27 ^ #S * ∏ x ∈ S, chi U x - 2 * ((if x ∈ S then 1 else 0) * (50 ^ #S / 27 ^ #S * ∏ x ∈ S, chi U x)) -/ split_ifs <;> ring
lemma ev_compl : ev Uᶜ a = ev U (par a) := by
  have this (x) : chi Uᶜ x = -chi U x := by simp [chi]; /-> ⊢ (if x ∈ U then 1 else -1) = -if x ∈ U then -1 else 1 -/ split_ifs <;> simp
  basis a S; /-> S : Finset Λ  ⊢ (ev Uᶜ) (mon S) = (ev U) (par (mon S)) -/ simp [ev_mon, this, prod_neg]
def ip : B →ₗ[ℝ] B →ₗ[ℝ] ℝ := ∑ U, (ev U).smulRight (ev U)
pace
lemma ip_ap : ip a b = ∑ U, ev U a * ev U b := by simp [ip]
attribute [irreducible] ip
lemma ip_comm (a b) : ip a b = ip b a := by simp [ip_ap, mul_comm]
lemma sum_sd (x : Λ) (f : Finset Λ → ℝ) : ∑ U, f (symmDiff U {x}) = ∑ U, f U := (symmDiff_left_involutive _).bijective.sum_comp f
pace
lemma ip_No : ip a (No x b) = ip (No x a) b := by
  have := sum_sd x fun U => ev U a * ev (symmDiff U {x}) b
  --> this : ∑ U, (ev (symmDiff U {x})) a * (ev (symmDiff (symmDiff U {x}) {x})) b = ∑ U, (ev U) a * (ev (symmDiff U {x})) b
  simp only [symmDiff_symmDiff_cancel_right] at this
  --> this : ∑ x_1, (ev (symmDiff x_1 {x})) a * (ev x_1) b = ∑ U, (ev U) a * (ev (symmDiff U {x})) b
  simp only [ev_flip, ← map_smul, ← map_sub, ← ip_ap] at this
  --> this : (ip (a - (No x) (2 • a))) b = (ip a) (b - (No x) (2 • b))
  simpa using this.symm
lemma ip_Ham : ip a (Ham b) = ip (Ham a) b := by
  have this (x y) : ip a (Zo x (Zo y b)) = ip (Zo x (Zo y a)) b := by simp [ip_ap, ev_Zo]; congr! 1; /-> x✝ : Finset Λ;  a✝ : x✝ ∈ univ  ⊢ (ev x✝) a * (chi x✝ x * (chi x✝ y * (ev x✝) b)) = chi x✝ x * (chi x✝ y * (ev x✝) a) * (ev x✝) b -/ ring
  simp [Ham_ap, Hop_ap, BS, ← sum_No, ip_No, this]
lemma ip_par (h : par a = -a) (g : par b = b) : ip a b = 0 := by
  have := compl_involutive.bijective.sum_comp fun U => ev U a * ev U b
  --> this : ∑ i, (ev iᶜ) a * (ev iᶜ) b = ∑ i, (ev i) a * (ev i) b
  simp [ev_compl, h, g, ← ip_ap] at this; /-> this : -(ip a) b = (ip a) b -/ linarith
pace
lemma ip_mon (S) : 0 < ip (mon S) (mon S) :=
  ip_ap ▸ sum_pos' (fun _ _ => mul_self_nonneg _) ⟨∅, by simp [ev_mon, chi]⟩
lemma ip_co (a b) : ip a b = ∑ S, (co S a * co S b) * ip (mon S) (mon S) := by
  conv_lhs => rw [← sum_co a, ← sum_co b, ip.map_sum₂]
  --> ⊢ ∑ i, (ip ((co i) a • mon i)) (∑ S, (co S) b • mon S) = ∑ S, (co S) a * (co S) b * (ip (mon S)) (mon S)
  congr! with S
  --> S : Finset Λ;  a✝ : S ∈ univ
  --> ⊢ (ip ((co S) a • mon S)) (∑ S, (co S) b • mon S) = (co S) a * (co S) b * (ip (mon S)) (mon S)
  rw [map_sum, Fintype.sum_eq_single S fun T h => ?_]
  --> ⊢ (ip ((co S) a • mon S)) ((co S) b • mon S) = (co S) a * (co S) b * (ip (mon S)) (mon S)
  · simp only [map_smul, LinearMap.smul_apply, smul_eq_mul]; /-> ⊢ (co S) b * ((co S) a * (ip (mon S)) (mon S)) = (co S) a * (co S) b * (ip (mon S)) (mon S) -/ ring
  --> T : Finset Λ;  h : T ≠ S  ⊢ (ip ((co S) a • mon S)) ((co T) b • mon T) = 0
  obtain ⟨x, hx⟩ := not_forall.1 (mt Finset.ext h)
  --> x : Λ;  hx : ¬(x ∈ T ↔ x ∈ S)
  have := @ip_No _ x (mon S) (mon T)
  --> this : (ip (mon S)) ((No x) (mon T)) = (ip ((No x) (mon S))) (mon T)
  simp only [No_mon, map_smul, LinearMap.smul_apply, smul_eq_mul] at this ⊢; /-> this : (if x ∈ T then 1 else 0) * (ip (mon S)) (mon T) = (if x ∈ S then 1 else 0) * (ip (mon S)) (mon T)  ⊢ (co T) b * ((co S) a * (ip (mon S)) (mon T)) = 0 -/ grind
lemma ip_pos (h : a ≠ 0) : 0 < ip a a := by
  obtain ⟨S, h⟩ := not_forall.1 (mt co_ext h)
  --> S : Finset Λ;  h : ¬(co S) a = (co S) 0
  rw [ip_co]
  --> ⊢ 0 < ∑ S, (co S) a * (co S) a * (ip (mon S)) (mon S)
  exact sum_pos' (fun S _ => mul_nonneg (mul_self_nonneg _) (ip_mon S).le) ⟨S, by simp, mul_pos (by simpa using h) (ip_mon S)⟩
pace
lemma ip_zero (h : ip a a = 0) : a = 0 := by_contra fun g => (ip_pos g).ne' h
lemma ev_inj (h : ∀ U, ev U a = ev U b) : a = b := sub_eq_zero.1 (ip_zero (by simp [ip_ap, h]))
lemma ev_surj (ψ : Finset Λ → ℝ) : ∃ a, (ev · a) = ψ :=
  (LinearMap.injective_iff_surjective_of_finrank_eq_finrank (f := .pi ev) Big.bas.equivFun.finrank_eq).1 (fun _ _ h => ev_inj (congr_fun h)) ψ
pace
lemma energy_ev : Problem.energy Big.L (ev · a) = ip a (Ham a) - NN * ip a a := by
  have this (x : Λ) (U) : ev U a * (ev (symmDiff U {x}) a + (23/100 * Problem.aligned _ U x (x + (1, 0)) + 17/100 * Problem.aligned _ U x (x + (0, 1))) * ev U a) =
      ev U a * ev U (a - (2 : ℝ) • No x a + ∑ d ∈ range (2), JJ d • Zo x (Zo (x + dir d) a)) := by
    have this (y) : Problem.aligned _ U x y = chi U x * chi U y := by unfold Problem.aligned chi; /-> ⊢ (if x ∈ U ↔ y ∈ U then 1 else -1) = (if x ∈ U then -1 else 1) * if y ∈ U then -1 else 1 -/ grind
    --> this : ∀ (y : Problem.Site Big.L), Problem.aligned Big.L U x y = chi U x * chi U y
    congr 1; simp [this, ev_flip, ev_Zo, sum_range_succ, JJ, dir]; /-> ⊢ (23 / 100 * (chi U x * chi U (x + (1, 0))) + 17 / 100 * (chi U x * chi U (x + (0, 1)))) * (ev U) a = 0.23 * (chi U x * (chi U (x + (1, 0)) * (ev U) a)) + 0.17 * (chi U x * (chi U (x + (0, 1)) * (ev U) a)) -/ ring
  --> this : ∀ (x : Λ) (U : Finset Λ), (ev U) a * ((ev (symmDiff U {x})) a + (23 / 100 * Problem.aligned Big.L U x (x + (1, 0)) + 17 / 100 * Problem.aligned Big.L U x (x + (0, 1))) * (ev U) a) = (ev U) a * (ev U) (a - 2 • (No x) a + ∑ d ∈ range 2, JJ d • (Zo x) ((Zo (x + dir d)) a))
  simp only [Problem.energy, this, ← ip_ap, ← map_sum]
  --> ⊢ -(ip a) (∑ x, (a - 2 • (No x) a + ∑ d ∈ range 2, JJ d • (Zo x) ((Zo (x + dir d)) a))) = (ip a) (Ham a) - NN * (ip a) a
  rw [sum_add_distrib, sum_sub_distrib, sum_NN, sum_comm]
  --> ⊢ -(ip a) (NN • a - ∑ x, 2 • (No x) a + ∑ y ∈ range 2, ∑ x, JJ y • (Zo x) ((Zo (x + dir y)) a)) = (ip a) (Ham a) - NN * (ip a) a
  simp [← smul_sum, sum_No, Ham_ap, Hop_ap, BS]; /-> ⊢ -∑ x ∈ range 2, JJ x * ∑ x_1, (ip a) ((Zo x_1) ((Zo (x_1 + dir x)) a)) + (2 * (ip a) (Num' a) - NN * (ip a) a) = 2 * (ip a) (Num' a) - ∑ x ∈ range 2, JJ x * ∑ x_1, (ip a) ((Zo x_1) ((Zo (x_1 + dir x)) a)) - NN * (ip a) a -/ ring

def Nn (a : B) := ∀ S, 0 ≤ co S a
lemma Nn.map (h : Nn a) (f : B →ₗ[ℝ] B) (g : ∀ S, Nn (f (mon S))) : Nn (f a) := fun T => by
  --> ⊢ 0 ≤ (co T) (f a)
  rw [← sum_co a]; simp; /-> ⊢ 0 ≤ ∑ x, (co x) a * (co T) (f (mon x)) -/ exact sum_nonneg fun S _ => mul_nonneg (h S) (g S T)
lemma Nn.zz (h : Nn a) (x) : Nn (zz x * a) := h.map (.mulLeft ℝ _) fun S T => by by_cases h : x ∈ S <;> simp [zz_mon, h]; /-> h : x ∉ S  ⊢ 0 ≤ if insert x S = T then 1 else 0 -/ positivity
pace
lemma Nn.zo (h : Nn a) : Nn (Zo x a) := h.map _ fun S T => by by_cases h : x ∈ S <;> simp [Zo, zz_mon, h] <;> positivity
lemma Nn.hop (h : Nn a) : Nn (Hop a) := fun S => by
  --> ⊢ 0 ≤ (co S) (Hop a)
  simp [Hop_ap, BS]
  --> ⊢ 0 ≤ ∑ x ∈ range 2, JJ x * ∑ x_1, (co S) ((Zo x_1) ((Zo (x_1 + dir x)) a))
  exact sum_nonneg fun d _ => mul_nonneg (by unfold JJ; positivity) (sum_nonneg fun _ _ => h.zo.zo S)
lemma Nn.ip (h : Nn a) (g : Nn b) : 0 ≤ ip a b := ip_co a b ▸ sum_nonneg fun S _ => mul_nonneg (mul_nonneg (h S) (g S)) (ip_mon S).le
pace
lemma pos_part (h : 0 < co S a) (hp : par a = p • a) (μ : ℝ) : ∃ b, b ≠ 0 ∧ Nn b ∧ par b = p • b ∧ ip b (Ham b) - μ * ip b b ≤ ip b (Ham a - μ • a) := by
  obtain ⟨b, hb⟩ : ∃ b, ∀ S, co S b = max (co S a) 0 := ⟨∑ S, max (co S a) 0 • mon S, by simp⟩
  refine ⟨b, fun e => by have := hb S; simp [e] at this; linarith, fun S => by simp [hb], co_ext fun S => ?_, ?_⟩
  --> h : 0 < (co S✝) a  ⊢ (co S) (par b) = (co S) (p • b)
  · have := congr(co S $hp)
    --> this : (co S) (par a) = (co S) (p • a)
    simp [par_eq, co_dg, hb] at this ⊢; /-> this : (-1) ^ #S = p ∨ (co S) a = 0  ⊢ (-1) ^ #S = p ∨ (co S) a ≤ 0 -/ grind
  --> ⊢ (ip b) (Ham b) - μ * (ip b) b ≤ (ip b) (Ham a - μ • a)
  trans ip b (Ham b - μ • b)
  --> ⊢ (ip b) (Ham b) - μ * (ip b) b ≤ (ip b) (Ham b - μ • b)
  · simp
  --> ⊢ (ip b) (Ham b - μ • b) ≤ (ip b) (Ham a - μ • a)
  rw [ip_co, ip_co b]
  --> ⊢ ∑ S, (co S) b * (co S) (Ham b - μ • b) * (ip (mon S)) (mon S) ≤ ∑ S, (co S) b * (co S) (Ham a - μ • a) * (ip (mon S)) (mon S)
  refine sum_le_sum fun S _ => mul_le_mul_of_nonneg_right ?_ (ip_mon S).le
  --> h : 0 < (co S✝) a;  x✝ : S ∈ univ
  --> ⊢ (co S) b * (co S) (Ham b - μ • b) ≤ (co S) b * (co S) (Ham a - μ • a)
  have := Nn.hop (a := b - a) (fun S => by simp [hb]) S
  --> this : 0 ≤ (co S) (Hop (b - a))
  obtain h | h := le_total (co S a) 0 <;> simp [hb, h, Ham_ap, co_dg] at this ⊢
  --> h : 0 ≤ (co S) a;  this : (co S) (Hop a) ≤ (co S) (Hop b)
  --> ⊢ (co S) a * (2 * (↑(#S) * (co S) a) - (co S) (Hop b) - μ * (co S) a) ≤ (co S) a * (2 * (↑(#S) * (co S) a) - (co S) (Hop a) - μ * (co S) a)
  gcongr

def low (p : ℝ) := Problem.lowest Big.L p + NN
lemma low_spec (hp : p = 1 ∨ p = -1) : (∀ a, par a = p • a → low p * ip a a ≤ ip a (Ham a)) ∧ ∃ a, ip a a = 1 ∧ par a = p • a ∧ ip a (Ham a) = low p := by
  let K := {ψ : Finset Λ → ℝ | ∑ S, ψ S ^ 2 = 1 ∧ ∀ S, ψ Sᶜ = p * ψ S}
  have mem (a) : (ev · a) ∈ K ↔ ip a a = 1 ∧ par a = p • a := by
    simp [K, ip_ap, sq, ev_compl]
    --> ⊢ ∑ x, (ev x) a * (ev x) a = 1 → ((∀ (S : Finset Λ), (ev S) (par a) = p * (ev S) a) ↔ par a = p • a)
    exact fun _ => ⟨fun h => ev_inj (by simpa), fun h => by simp [h]⟩
  have nor (a) (h : a ≠ 0) (g : par a = p • a) : ∃ c : ℝ, c * (c * ip a a) = 1 ∧ (ev · (c • a)) ∈ K := by
    have := ip_pos h
    --> this : 0 < (ip a) a
    have : (√(ip a a))⁻¹ * ((√(ip a a))⁻¹ * ip a a) = 1 := by field_simp; /-> ⊢ (ip a) a = √((ip a) a) ^ 2 -/ simp [this.le]
    exact ⟨_, this, (mem _).2 ⟨by simpa, by simp [g, smul_comm p]⟩⟩
  have hK : IsCompact K := by
    refine (isCompact_closedBall 0 1).of_isClosed_subset (.and (isClosed_eq (by fun_prop) (by fun_prop)) ?_) fun ψ h => ?_
    --> ⊢ IsClosed {x | ∀ (S : Finset Λ), x Sᶜ = p * x S}
    · rw [Set.setOf_forall]; /-> ⊢ IsClosed (⋂ i, {x | x iᶜ = p * x i}) -/ exact isClosed_iInter fun _ => isClosed_eq (by fun_prop) (by fun_prop)
    --> ψ : Finset Λ → ℝ;  h : ψ ∈ K  ⊢ ψ ∈ Metric.closedBall 0 1
    rw [mem_closedBall_zero_iff, pi_norm_le_iff_of_nonneg zero_le_one]
    --> ⊢ ∀ (i : Finset Λ), ‖ψ i‖ ≤ 1
    exact fun S => (sq_le_one_iff_abs_le_one _).1 (h.1 ▸ single_le_sum (fun S _ => sq_nonneg (ψ S)) (mem_univ S))
  obtain ⟨S, hS⟩ : ∃ S, par (mon S) = p • mon S := by rcases hp with rfl | rfl; /-> mem : ∀ (a : B), (fun x => (ev x) a) ∈ K ↔ (ip a) a = 1 ∧ par a = 1 • a;  nor : ∀ (a : B), a ≠ 0 → par a = 1 • a → ∃ c, c * (c * (ip a) a) = 1 ∧ (fun x => (ev x) (c • a)) ∈ K  ⊢ ∃ S, par (mon S) = 1 • mon S -/ exacts [⟨∅, by simp⟩, ⟨{0}, by simp⟩]
  obtain ⟨c, -, hc⟩ := nor _ (by rw [← norm_pos_iff, norm_mon]; simp) hS
  --> c : ℝ;  hc : (fun x => (ev x) (c • mon S)) ∈ K
  obtain ⟨⟨ψ, h1, h2⟩, h3⟩ : IsLeast _ (Problem.lowest Big.L p) := (hK.image (f := Problem.energy _) (by unfold Problem.energy; fun_prop)).isLeast_sInf ⟨_, _, hc, rfl⟩
  --> h3 : Problem.lowest Big.L p ∈ lowerBounds (Problem.energy Big.L '' K)
  --> ψ : Finset (Problem.Site Big.L) → ℝ;  h1 : ψ ∈ K
  --> h2 : Problem.energy Big.L ψ = Problem.lowest Big.L p
  constructor
  --> ⊢ ∀ (a : B), par a = p • a → low p * (ip a) a ≤ (ip a) (Ham a)
  · intro a ha
    --> a : B;  ha : par a = p • a
    obtain rfl | h := eq_or_ne a 0
    --> ha : par 0 = p • 0  ⊢ low p * (ip 0) 0 ≤ (ip 0) (Ham 0)
    · simp
    --> h : a ≠ 0
    obtain ⟨c, e, hc⟩ := nor a h ha
    --> hc✝ : (fun x => (ev x) (c✝ • mon S)) ∈ K;  e : c * (c * (ip a) a) = 1
    --> hc : (fun x => (ev x) (c • a)) ∈ K
    have := mul_le_mul_of_nonneg_right (h3 ⟨_, hc, energy_ev⟩) (ip_pos h).le
    --> this : Problem.lowest Big.L p * (ip a) a ≤ ((ip (c • a)) (Ham (c • a)) - NN * (ip (c • a)) (c • a)) * (ip a) a
    simp [e] at this; unfold low; /-> this : Problem.lowest Big.L p * (ip a) a ≤ (c * (c * (ip a) (Ham a)) - NN) * (ip a) a  ⊢ (Problem.lowest Big.L p + NN) * (ip a) a ≤ (ip a) (Ham a) -/ linear_combination this + ip a (Ham a) * e
  --> ⊢ ∃ a, (ip a) a = 1 ∧ par a = p • a ∧ (ip a) (Ham a) = low p
  obtain ⟨a, rfl⟩ := ev_surj ψ
  --> a : B;  h1 : (fun x => (ev x) a) ∈ K
  --> h2 : (Problem.energy Big.L fun x => (ev x) a) = Problem.lowest Big.L p
  rw [mem] at h1
  --> h1 : (ip a) a = 1 ∧ par a = p • a
  exact ⟨a, h1.1, h1.2, by simp [low, ← h2, energy_ev, h1]⟩
lemma eigen (hp : p = 1 ∨ p = -1) (h : par a = p • a) (g : ip a (Ham a) ≤ low p * ip a a) : Ham a = low p • a := by
  refine sub_eq_zero.1 (ip_zero ?_)
  --> ⊢ (ip (Ham a - low p • a)) (Ham a - low p • a) = 0
  generalize hb : Ham a - low p • a = b
  --> b : B;  hb : Ham a - low p • a = b  ⊢ (ip b) b = 0
  have pb : par b = p • b := by simp [← hb, par_Ham, h]; /-> ⊢ p • Ham a - low p • p • a = p • (Ham a - low p • a) -/ module
  have e := congr(ip b $hb)
  --> e : (ip b) (Ham a - low p • a) = (ip b) b
  have := discrim_le_zero (a := ip b (Ham b) - low p * ip b b) (b := 2 * ip b b) (c := 0) fun t => by
    --> t : ℝ  ⊢ 0 ≤ ((ip b) (Ham b) - low p * (ip b) b) * (t * t) + 2 * (ip b) b * t + 0
    have := (low_spec hp).1 (a + t • b) (by simp [h, pb, smul_comm p])
    --> this : low p * (ip (a + t • b)) (a + t • b) ≤ (ip (a + t • b)) (Ham (a + t • b))
    simp [ip_comm a b, ip_Ham (a := a) (b := b), ip_comm (Ham a)] at this e
    --> this : low p * ((ip a) a + t * (ip b) a + t * ((ip b) a + t * (ip b) b)) ≤ (ip a) (Ham a) + t * (ip b) (Ham a) + t * ((ip b) (Ham a) + t * (ip b) (Ham b))
    --> e : (ip b) (Ham a) - low p * (ip b) a = (ip b) b
    linear_combination this + g + 2 * t * e
  --> this : discrim ((ip b) (Ham b) - low p * (ip b) b) (2 * (ip b) b) 0 ≤ 0
  simpa [discrim] using this
pace
lemma ground (hp : p = 1 ∨ p = -1) : ∃ a, a ≠ 0 ∧ Nn a ∧ par a = p • a ∧ Ham a = low p • a := by
  obtain ⟨a, h1, h2, h3⟩ := (low_spec hp).2
  --> a : B;  h1 : (ip a) a = 1;  h2 : par a = p • a;  h3 : (ip a) (Ham a) = low p
  have e := eigen hp h2 (by simp [h1, h3])
  --> e : Ham a = low p • a
  obtain ⟨S, h⟩ := not_forall.1 (mt (co_ext (a := a) (b := 0)) fun h => by simp [h] at h1)
  --> S : Finset Λ;  h : ¬(co S) a = (co S) 0
  obtain ⟨b, g1, g2, g3, g⟩ := pos_part (S := S) (a := co S a • a) (p := p) (by simpa using h) (by simp [h2, smul_comm p]) (low p)
  --> b : B;  g1 : b ≠ 0;  g2 : Nn b;  g3 : par b = p • b
  --> g : (ip b) (Ham b) - low p * (ip b) b ≤ (ip b) (Ham ((co S) a • a) - low p • (co S) a • a)
  exact ⟨b, g1, g2, g3, eigen hp g3 (by simp [e] at g; /-> g : (ip b) (Ham b) ≤ (co S) a * (low p * (ip b) a) - low p * ((co S) a * (ip b) a) + low p * (ip b) b  ⊢ (ip b) (Ham b) ≤ low p * (ip b) b -/ linarith)⟩
lemma low_le (hp : p = 1 ∨ p = -1) : low (-p) ≤ low p + 2 := by
  obtain ⟨a, h1, h2, h3⟩ := (low_spec hp).2
  --> a : B;  h1 : (ip a) a = 1;  h2 : par a = p • a;  h3 : (ip a) (Ham a) = low p
  have h := (low_spec (p := -p) (by gr [hp])).1 (Zo 0 a) (by simp [Zo, par_dd, h2]; /-> ⊢ -((27 / 50) • p • (zz 0 * a)) + -((50 / 27) • p • (dd 0) a) = -(p • (27 / 50) • (zz 0 * a)) + -(p • (50 / 27) • (dd 0) a) -/ module)
  --> h : low (-p) * (ip ((Zo 0) a)) ((Zo 0) a) ≤ (ip ((Zo 0) a)) (Ham ((Zo 0) a))
  have e : ip (Zo 0 a) (Zo 0 a) = ip a a := by simp only [ip_ap, ev_Zo, chi]; congr! 1; /-> x✝ : Finset Λ;  a✝ : x✝ ∈ univ  ⊢ (if 0 ∈ x✝ then -1 else 1) • (ev x✝) a * (if 0 ∈ x✝ then -1 else 1) • (ev x✝) a = (ev x✝) a * (ev x✝) a -/ split_ifs <;> simp
  have : Problem.energy _ (ev · (Zo 0 a)) ≤ Problem.energy _ (ev · a) + ∑ x : Λ, ∑ U, if x = 0 then ev U a * ev U a + ev (symmDiff U {x}) a * ev (symmDiff U {x}) a else 0 := by
    simp only [Problem.energy, ← sum_neg_distrib, ← sum_add_distrib, ev_Zo, chi_flip, smul_eq_mul, eq_comm (a := (0 : Λ))]
    gcongr ∑ x, ∑ U, ?_ with x _ U
    --> x : Problem.Site Big.L;  a✝¹ : x ∈ univ;  U : Finset (Problem.Site Big.L);  a✝ : U ∈ univ
    --> ⊢ -(chi U 0 * (ev U) a * ((if x = 0 then -1 else 1) * chi U 0 * (ev (symmDiff U {x})) a + (23 / 100 * Problem.aligned Big.L U x (x + (1, 0)) + 17 / 100 * Problem.aligned Big.L U x (x + (0, 1))) * (chi U 0 * (ev U) a))) ≤ -((ev U) a * ((ev (symmDiff U {x})) a + (23 / 100 * Problem.aligned Big.L U x (x + (1, 0)) + 17 / 100 * Problem.aligned Big.L U x (x + (0, 1))) * (ev U) a)) + …
    unfold chi; /-> ⊢ -((if 0 ∈ U then -1 else 1) * (ev U) a * (((if x = 0 then -1 else 1) * if 0 ∈ U then -1 else 1) * (ev (symmDiff U {x})) a + … * ((if 0 ∈ U then -1 else 1) * (ev U) a))) ≤ … -/ split_ifs <;> linarith [sq_nonneg (ev U a - ev (symmDiff U {x}) a)]
  --> this : (Problem.energy Big.L fun x => (ev x) ((Zo 0) a)) ≤ (Problem.energy Big.L fun x => (ev x) a) + ∑ x, ∑ U, if x = 0 then (ev U) a * (ev U) a + (ev (symmDiff U {x})) a * (ev (symmDiff U {x})) a else 0
  simp [energy_ev, sum_add_distrib, sum_sd 0 fun U => ev U a * ev U a, ← ip_ap, e, h1] at this h
  --> this : (ip ((Zo 0) a)) (Ham ((Zo 0) a)) ≤ (ip a) (Ham a) - NN + (1 + 1) + NN
  --> h : low (-p) ≤ (ip ((Zo 0) a)) (Ham ((Zo 0) a))
  linarith

variable {K : B →ₗ[ℝ] B} {e : ℝ} (hK : ∀ S, ‖K (mon S)‖ ≤ 1.66 * #S)
include hK
lemma maxp (W : B →ₗ[ℝ] ℝ) {w c : ℝ} (hW : ∀ v, W ((523/256 : ℝ) • Num' v - K v) = w * W v) (hc : 0 ≤ c)
    (h : ∀ S, 0.38 * #S ≤ w → |W (mon S)| ≤ c) (a) : |W a| ≤ c * ‖a‖ := by
  refine norm_lin1 W (max_principle fun μ hμ g S => ?_) a
  --> μ : ℝ;  hμ : c < μ;  g : ∀ (i : Finset Λ), ‖W (mon i)‖ ≤ μ;  S : Finset Λ  ⊢ ‖W (mon S)‖ < μ
  by_cases! k : 0.38 * #S ≤ w
  --> k : 0.38 * ↑(#S) ≤ w
  · exact (h S k).trans_lt hμ
  --> k : w < 0.38 * ↑(#S)
  have h0 := hc.trans_lt hμ
  --> h0 : 0 < μ
  have h1 := norm_lin1 W g (K (mon S))
  --> h1 : ‖W (K (mon S))‖ ≤ μ * ‖K (mon S)‖
  have h2 : W (K (mon S)) = (523/256 * #S - w) * W (mon S) := by have := hW (mon S); simp at this; /-> this : 523 / 256 * (↑(#S) * W (mon S)) - W (K (mon S)) = w * W (mon S) -/ linarith
  have : (0 : ℝ) ≤ #S := pos!
  grw [hK, h2, norm_mul, ← Real.le_norm_self (_ - w)] at h1
  --> h1 : (523 / 256 * ↑(#S) - w) * ‖W (mon S)‖ ≤ μ * (1.66 * ↑(#S))
  by_contra! h
  --> h : μ ≤ ‖W (mon S)‖  ⊢ False
  grw [← h] at h1 <;> nlinarith
pace
lemma even_ground (hu : IsUnit Ψ) (hp : par Ψ = Ψ) (hH : ∀ v, Ham (v * Ψ) = ((523/256 : ℝ) • Num' v - K v) * Ψ - e • (v * Ψ)) :
    low 1 = -e ∧ ∃ c : ℝ, c ≠ 0 ∧ Nn (c • Ψ) := by
  have := NormOneClass.nontrivial (G := B)
  --> this : Nontrivial B
  have h0 := ip_pos hu.ne_zero
  --> h0 : 0 < (ip Ψ) Ψ
  have h1 := hH (mon ∅)
  --> h1 : Ham (mon ∅ * Ψ) = ((523 / 256) • Num' (mon ∅) - K (mon ∅)) * Ψ - e • (mon ∅ * Ψ)
  rw [dg_mon, show K (mon ∅) = 0 by simpa using hK ∅] at h1; simp at h1
  --> h1 : Ham Ψ = -(e • Ψ)
  obtain ⟨a, a0, an, -, ha⟩ := ground (.inl rfl)
  --> a : B;  a0 : a ≠ 0;  an : Nn a;  ha : Ham a = low 1 • a
  have h2 := (low_spec (.inl rfl)).1 Ψ (by simpa)
  --> h2 : low 1 * (ip Ψ) Ψ ≤ (ip Ψ) (Ham Ψ)
  have h3 := @ip_Ham _ a Ψ
  --> h3 : (ip a) (Ham Ψ) = (ip (Ham a)) Ψ
  obtain ⟨c, hc⟩ : ∃ c, ip a Ψ = c * ip Ψ Ψ := ⟨ip a Ψ / ip Ψ Ψ, by field_simp⟩
  simp [h1, ha, hc] at h2 h3
  --> h2 : low 1 * (ip Ψ) Ψ ≤ -(e * (ip Ψ) Ψ);  h3 : -(e * (c * (ip Ψ) Ψ)) = low 1 * (c * (ip Ψ) Ψ)
  have h4 : c * (low 1 + e) = 0 := by gr [h0, h3]
  have := maxp hK (ip (a - c • Ψ) ∘ₗ .mulRight ℝ Ψ) (w := low 1 + e) (fun v => by
    --> v : B
    --> ⊢ (ip (a - c • Ψ) ∘ₗ LinearMap.mulRight ℝ Ψ) ((523 / 256) • Num' v - K v) = (low 1 + e) * (ip (a - c • Ψ) ∘ₗ LinearMap.mulRight ℝ Ψ) v
    have := @ip_Ham _ (a - c • Ψ) (v * Ψ)
    --> this : (ip (a - c • Ψ)) (Ham (v * Ψ)) = (ip (Ham (a - c • Ψ))) (v * Ψ)
    simp [hH, ha, h1, sub_mul] at this ⊢; linear_combination this + h4 * ip Ψ (v * Ψ)) le_rfl fun S h => by
    --> S : Finset Λ;  h : 0.38 * ↑(#S) ≤ low 1 + e
    --> ⊢ |(ip (a - c • Ψ) ∘ₗ LinearMap.mulRight ℝ Ψ) (mon S)| ≤ 0
    obtain rfl : S = ∅ := by simpa using (by nlinarith : (#S : ℝ) ≤ 0)
    --> ⊢ |(ip (a - c • Ψ) ∘ₗ LinearMap.mulRight ℝ Ψ) (mon ∅)| ≤ 0
    simp [hc]
  --> this : ∀ (a_1 : B), |(ip (a - c • Ψ) ∘ₗ LinearMap.mulRight ℝ Ψ) a_1| ≤ 0 * ‖a_1‖
  obtain ⟨v, hv⟩ := hu.dvd (a := a - c • Ψ)
  --> v : B;  hv : a - c • Ψ = Ψ * v
  obtain rfl : a = c • Ψ := sub_eq_zero.1 (ip_zero (by nth_rw 2 [hv]; /-> ⊢ (ip (a - c • Ψ)) (Ψ * v) = 0 -/ simpa [mul_comm] using this v))
  have := left_ne_zero_of_smul a0
  --> this : c ≠ 0
  exact ⟨by gr [this, h4], c, this, an⟩

lemma odd_ground {V : B} {Δ m : ℝ} (hΔ : Δ ≤ 1.09) (hu : IsUnit Ψ) (hp : par Ψ = Ψ) (hn : Nn Ψ) (hA : ∀ a, K (Avg a) = Avg (K a))
    (hH : ∀ v, Ham (v * Ψ) = ((523/256 : ℝ) • Num' v - K v) * Ψ - e • (v * Ψ))
    (pV : par V = -V) (nV : ‖V - (0.4 : ℝ) • ∑ x, zz x‖ ≤ 0.35 * NN) (hV : Ham (V * Ψ) = (Δ - e) • (V * Ψ) - m • ((∑ x, zz x) * Ψ)) :
    (m < 0 → Δ ≤ low (-1) + e) ∧ (0 < m → low (-1) + e ≤ Δ) := by
  have N := NN_pos
  --> N : 0 < NN
  have key (W : B →ₗ[ℝ] ℝ) {c} (hc : 0 < c) (h : ∀ x, W (zz x) = c) (g : ∀ a, |W a| ≤ c * ‖a‖) : 0 < W V := by
    have := g (V - (0.4 : ℝ) • ∑ x, zz x)
    --> this : |W (V - 0.4 • ∑ x, zz x)| ≤ c * ‖V - 0.4 • ∑ x, zz x‖
    grw [nV, ← neg_le_abs] at this
    --> this : -W (V - 0.4 • ∑ x, zz x) ≤ c * (0.35 * NN)
    simp only [map_sub, map_smul, map_sum, h, sum_NN, smul_eq_mul] at this; /-> this : -(W V - 0.4 * (NN * c)) ≤ c * (0.35 * NN) -/ nlinarith
  have zn : Nn ((∑ x, zz x) * Ψ) := fun S => by simpa [sum_mul] using sum_nonneg fun x _ => hn.zz x S
  constructor <;> intro hm
  --> hm : m < 0  ⊢ Δ ≤ low (-1) + e
  · by_contra! hw
    --> hw : low (-1) + e < Δ  ⊢ False
    obtain ⟨a, a0, an, pa, ha⟩ := ground (.inr rfl)
    --> a : B;  a0 : a ≠ 0;  an : Nn a;  pa : par a = -1 • a;  ha : Ham a = low (-1) • a
    obtain ⟨W, hW⟩ : ∃ W : B →ₗ[ℝ] ℝ, ∀ v, W v = ip a (v * Ψ) := ⟨ip a ∘ₗ .mulRight ℝ Ψ, fun _ => rfl⟩
    have mp (f : B →ₗ[ℝ] B) (h1 : ∀ v, K (f v) = f (K v)) (h2 : ∀ g v, dg g (f v) = f (dg g v)) {c} (hc : 0 ≤ c) (h : ∀ x, W (f (zz x)) = c) :=
      maxp hK (W ∘ₗ f) (w := low (-1) + e) (fun v => by
        --> f : B →ₗ[ℝ] B;  h1 : ∀ (v : B), K (f v) = f (K v)
        --> h2 : ∀ (g : ℕ → ℝ) (v : B), (dg g) (f v) = f ((dg g) v);  c : ℝ;  hc : 0 ≤ c
        --> h : ∀ (x : Λ), W (f (zz x)) = c;  v : B
        --> ⊢ (W ∘ₗ f) ((523 / 256) • Num' v - K v) = (low (-1) + e) * (W ∘ₗ f) v
        have := @ip_Ham _ a (f v * Ψ)
        --> this : (ip a) (Ham (f v * Ψ)) = (ip (Ham a)) (f v * Ψ)
        simp [hH, ha, hW, sub_mul, h1, h2] at this ⊢; linarith) hc fun S g => by
      --> f : B →ₗ[ℝ] B;  h1 : ∀ (v : B), K (f v) = f (K v)
      --> h2 : ∀ (g : ℕ → ℝ) (v : B), (dg g) (f v) = f ((dg g) v);  c : ℝ;  hc : 0 ≤ c
      --> h : ∀ (x : Λ), W (f (zz x)) = c;  S : Finset Λ;  g : 0.38 * ↑(#S) ≤ low (-1) + e
      --> ⊢ |(W ∘ₗ f) (mon S)| ≤ c
      have : #S < 3 := by rify; /-> ⊢ ↑(#S) < 3 -/ linarith
      by_cases h3 : #S = 1
      --> h3 : #S = 1
      · obtain ⟨x, rfl⟩ := card_eq_one.1 h3
        --> x : Λ;  g : 0.38 * ↑(#{x}) ≤ low (-1) + e;  this : #{x} < 3;  h3 : #{x} = 1
        --> ⊢ |(W ∘ₗ f) (mon {x})| ≤ c
        unfold zz at h; /-> h : ∀ (x : Λ), W (f (mon {x})) = c -/ simp [h, abs_of_nonneg hc]
      --> h3 : ¬#S = 1
      rwa [W.comp_apply, hW, ip_par (by simpa using pa), abs_zero]
      --> ⊢ par (f (mon S) * Ψ) = f (mon S) * Ψ
      rw [map_mul, hp, par_eq, h2, dg_mon, Even.neg_one_pow (by gr [this, h3]), one_smul]
    --> mp : ∀ (f : B →ₗ[ℝ] B), (∀ (v : B), K (f v) = f (K v)) → (∀ (g : ℕ → ℝ) (v : B), (dg g) (f v) = f ((dg g) v)) → ∀ {c : ℝ}, 0 ≤ c → (∀ (x : Λ), W (f (zz x)) = c) → ∀ (a : B), |(W ∘ₗ f) a| ≤ c * ‖a‖
    obtain h | h : 0 = W (∑ x, zz x) ∨ 0 < W (∑ x, zz x) := by rw [hW]; /-> ⊢ 0 = (ip a) ((∑ x, zz x) * Ψ) ∨ 0 < (ip a) ((∑ x, zz x) * Ψ) -/ exact (an.ip zn).eq_or_lt
    · rw [map_sum, eq_comm, sum_eq_zero_iff_of_nonneg fun x _ => hW _ ▸ an.ip (hn.zz x)] at h
      --> h : ∀ i ∈ univ, W (zz i) = 0
      obtain ⟨v, hv⟩ := hu.dvd (a := a)
      --> v : B;  hv : a = Ψ * v
      exact a0 (ip_zero (by simpa [hW, mul_comm v, ← hv] using mp .id (by simp) (by simp) le_rfl (h · (mem_univ _)) v))
    have g (x) : W (Avg (zz x)) = W (∑ x, zz x) := by rw [Avg_zz]
    have k : 0 < W (Avg V) := key _ h g (mp Avg hA (fun _ _ => dg_Avg) h.le g)
    have : K V = (523/256 : ℝ) • Num' V - Δ • V + m • Avg (zz 0) := hu.mul_right_cancel (by
      --> ⊢ K V * Ψ = ((523 / 256) • Num' V - Δ • V + m • Avg (zz 0)) * Ψ
      rw [hH] at hV; simp only [Avg_zz, sub_mul, add_mul, smul_mul_assoc] at hV ⊢; /-> hV : (523 / 256) • (Num' V * Ψ) - K V * Ψ - e • (V * Ψ) = (Δ - e) • (V * Ψ) - m • ((∑ x, zz x) * Ψ)  ⊢ K V * Ψ = (523 / 256) • (Num' V * Ψ) - Δ • (V * Ψ) + m • ((∑ y, zz y) * Ψ) -/ linear_combination (norm := module) -hV)
    have i := @ip_Ham _ a (Avg V * Ψ)
    --> i : (ip a) (Ham (Avg V * Ψ)) = (ip (Ham a)) (Avg V * Ψ)
    rw [← g 0] at h
    --> h : 0 < W (Avg (zz 0))
    simp [hH, ha, ← hW, hA, dg_Avg, this, (sy_Avg _).avg] at i
    --> i : 523 / 256 * W (Avg ((dg Nat.cast) V)) - (523 / 256 * W (Avg (Num' V)) - Δ * W (Avg V) + m * (NN * W (Avg (zz 0)))) - e * W (Avg V) = low (-1) * W (Avg V)
    nlinarith [mul_pos N h]
  --> hm : 0 < m  ⊢ low (-1) + e ≤ Δ
  have h0 (a b) : co ∅ (a * b) = co ∅ a • co ∅ b := by
    basis a S; basis b T; rw [mon_mul]; /-> S T : Finset Λ  ⊢ (co ∅) (if Disjoint S T then mon (S ∪ T) else 0) = (co ∅) (mon S) • (co ∅) (mon T) -/ split_ifs <;> simp <;> aesop
  have h1 (x a) : co {x} (a * Ψ) = co {x} a • co ∅ Ψ := by
    have this (b) : co {x} (a * b) = co {x} a • co ∅ b + co ∅ a • co {x} b := by
      have h (a) : co {x} a = co ∅ (dd x a) := by basis a S; /-> S : Finset Λ  ⊢ (co {x}) (mon S) = (co ∅) ((dd x) (mon S)) -/ by_cases h : x ∈ S <;> simp [h, erase_eq_empty_iff] <;> aesop
      have g (a) : co ∅ (pr x a) = co ∅ a := by basis a S; by_cases h : x ∈ S <;> simp [h]; /-> S : Finset Λ;  h : x ∈ S  ⊢ ¬S = ∅ -/ exact ne_empty_of_mem h
      simp [h, h0, g]
    have h := congr(co {x} $hp)
    --> h : (co {x}) (par Ψ) = (co {x}) Ψ
    simp [par_eq, co_dg, neg_eq_self] at h; /-> h : (co {x}) Ψ = 0 -/ simp [this, h]
  have h2 : 0 < co ∅ Ψ := (hn ∅).lt_of_ne' fun h => by
    --> h : (co ∅) Ψ = 0  ⊢ False
    obtain ⟨v, hv⟩ := hu.dvd (a := mon ∅)
    --> v : B;  hv : mon ∅ = Ψ * v
    simpa [-mon_empty, h0, h] using congr(co ∅ $hv)
  have k := key cf one_pos (by simp [zz, cf_mon]) (norm_lin1 (c := 1) cf fun S => by rw [cf_mon]; /-> S : Finset Λ  ⊢ ‖if #S = 1 then 1 else 0‖ ≤ 1 -/ split_ifs <;> simp)
  --> k : 0 < cf V
  obtain ⟨x, -, hx⟩ : ∃ x ∈ univ, 0 < co {x} V := exists_lt_of_sum_lt (by simpa [cf] using k)
  obtain ⟨b, g1, g2, g3, g⟩ := pos_part (p := -1) ((mul_pos hx h2).trans_eq (h1 x V).symm) (by simp [pV, hp]) (Δ - e)
  --> b : B;  g1 : b ≠ 0;  g2 : Nn b;  g3 : par b = -1 • b
  --> g : (ip b) (Ham b) - (Δ - e) * (ip b) b ≤ (ip b) (Ham (V * Ψ) - (Δ - e) • (V * Ψ))
  simp [hV] at g
  --> g : m * (ip b) ((∑ x, zz x) * Ψ) + (ip b) (Ham b) ≤ (Δ - e) * (ip b) b
  nlinarith [(low_spec (.inr rfl)).1 b g3, ip_pos g1, g2.ip zn]

lemma physics {t r : B} {Δ m : ℝ} (h1 : 1 ≤ Δ) (h2 : Δ ≤ 1.09) (pt : Par 0 t = t) (pr : Par 1 r = r) (mt : mass t ≤ 0.14) (mr : mass r ≤ 0.024)
    (hA : ∀ a, K (Avg a) = Avg (K a)) (eK : ∀ v, K v = BS (df (Avg t) v)) (hT : F0 (Avg t) = (523/256 : ℝ) • Num' (Avg t) + e • 1)
    (hR : GG (Avg t) (Avg r) = (523/256 : ℝ) • Num' (Avg r) - Δ • Avg r + (m - src Δ) • ∑ x, zz x) :
    (m < 0 → Δ ≤ low (-1) - low 1) ∧ (0 < m → low (-1) - low 1 ≤ Δ) := by
  have pT : par (Avg t) = Avg t := by simpa using par_Avg pt
  obtain ⟨Ψ, h, hu, hp⟩ := exists_exp pT
  --> Ψ : B;  h : IsExp (Avg t) Ψ;  hu : IsUnit Ψ;  hp : par Ψ = Ψ
  obtain ⟨h3, c, c0, hn⟩ := even_ground hK hu hp fun v => eK v ▸ Ham_mul h hT v
  --> h3 : low 1 = -e;  c : ℝ;  c0 : c ≠ 0;  hn : Nn (c • Ψ)
  replace h : IsExp (Avg t) (c • Ψ) := fun x => by simp [h x]
  have : ‖Par 1 r‖ ≤ 1 * mass r := norm_mass _ (fun S => by rw [Par_mon]; split_ifs <;> simp [-one_le_card]; omega) r
  obtain ⟨V, pV, nV, hV⟩ := exists_odd h h1 h2 hT hR pT (by simpa using par_Avg pr)
    (fun x => (norm_rooted _ x (by simp +contextual) fun _ => norm_dd).trans mt) (norm_Avg.trans (by rw [pr] at this; /-> this : ‖r‖ ≤ 1 * mass r  ⊢ NN * ‖r‖ ≤ NN * 24e-3 -/ nlinarith [NN_pos]))
  --> V : B;  pV : par V = -V;  nV : ‖V - 0.4 • ∑ x, zz x‖ ≤ 0.35 * NN
  --> hV : Ham (V * c • Ψ) = (Δ - e) • (V * c • Ψ) - (100 / 11 * m) • ((∑ x, zz x) * c • Ψ)
  have := odd_ground hK h2 (hu.smul (Units.mk0 c c0)) (by simp [hp]) hn hA (fun v => eK v ▸ Ham_mul h hT v) pV nV hV
  --> this : (100 / 11 * m < 0 → Δ ≤ low (-1) + e) ∧ (0 < 100 / 11 * m → low (-1) + e ≤ Δ)
  gr [this, h3]

end
end

section -- G.Ker


noncomputable section
set_option autoImplicit false set_option maxHeartbeats 400000 set_option maxRecDepth 1500 open Finset
/-! Divided differences of the coupled-cluster equations. -/
namespace Numerics
variable [Big] {x y : Λ} {a b c : B} {u s : ℕ → B} {e t q d g n sl : ℕ} {r : ℝ} {S : Finset Λ}
def coef (ty : ℕ) (s : ℝ) : ℝ := if ty = 0 then 1 * (2500 / 729) else if ty = 1 then s * (1 / 1) else if ty = 2 then -1 * (2500 / 729) else if ty = 3 then -2 * (2500 / 729) else if ty = 4 then -2 * (11 / 54) else if ty = 5 then 1 * (1 / 1) else if ty = 6 then -1 * (2500 / 729) else if ty = 7 then -2 * (11 / 54) else if ty = 8 then -2 * (1 / 1) else if ty = 9 then 2 * (2500 / 729) else if ty = 10 then -2 * (297 / 5000) else if ty = 11 then 2 * (11 / 54) else if ty = 12 then 4 * (11 / 54) else if ty = 13 then 2 * (11 / 54) else if ty = 14 then 1 * (2500 / 729) else if ty = 15 then -1 * (2500 / 729) else if ty = 16 then -2 * (11 / 54) else if ty = 17 then -1 * (2500 / 729) else if ty = 18 then -2 * (11 / 54) else if ty = 19 then 2 * s * (1 / 1) else if ty = 20 then -2 * (2500 / 729) else if ty = 21 then 2 * (11 / 54) else if ty = 22 then 2 * (11 / 54) else 0
def I0 (a b c : ℕ → B) := a 0 * b 0 * c 0 + (1/2 : ℝ) • (a 1 * b 0 * c 0 + a 0 * b 1 * c 0 + a 0 * b 0 * c 1) + (1/3 : ℝ) • (a 0 * b 1 * c 1 + a 1 * b 0 * c 1 + a 1 * b 1 * c 0) + (1/4 : ℝ) • (a 1 * b 1 * c 1)
def I1 (E e : ℕ) (a b c : ℕ → B) := if E = e then I0 a b c else if E < e then I0 (a <| · + 2) b c + I0 a (b <| · + 2) c + I0 a b (c <| · + 2) else 0
pace
lemma I1_eq {E} (hE : E < 2) (he : e < 2) (a b c : ℕ → B) : I1 E e a b c =
    ∑ v ∈ range (64), if E + v / 2 % 2 + v / 8 % 2 + v / 32 % 2 = e then ((1 + (v % 2 + v / 4 % 2 + v / 16 % 2) : ℕ) : ℝ)⁻¹ • (a (v % 4) * b (v / 4 % 4) * c (v / 16 % 4)) else 0 := by
  simp only [sum_range_succ, sum_range_zero, Nat.reduceDiv, Nat.reduceMod, Nat.reduceAdd]
  interval_cases E <;> interval_cases e <;> simp [I1, I0] <;> module
def fc (u : ℕ → B) (x y : Λ) (kd v : ℕ) := if kd = 3 then if v = 0 then 1 else 0 else part kd x y (u v)
def zp (z : ℕ) (x y : Λ) := zz x ^ (z % 2) * zz y ^ (z / 2)
def ker (u : ℕ → B) (q e : ℕ) (s : ℝ) (x y : Λ) :=
  ∑ ty ∈ range (23), if TyQ ty = q then coef ty s • (zp (TyZ ty) x y * I1 (Ty ty / 8 % 2) e (fc u x y (TyK ty 0)) (fc u x y (TyK ty 1)) (fc u x y (TyK ty 2))) else 0
def kb (u : ℕ → B) (e : ℕ) (a : B) (s : ℝ) (x y : Λ) := ker u 0 e s x y * part 0 x y a + ker u 0 e s y x * part 0 y x a + ker u 1 e s x y * part 2 x y a
lemma Ty_vals : Ty 0 = 496 ∧ Ty 1 = 1010 ∧ Ty 2 = 754 ∧ Ty 3 = 306 ∧ Ty 4 = 506 ∧ Ty 5 = 1012 ∧ Ty 6 = 372 ∧ Ty 7 = 508 ∧ Ty 8 = 246 ∧ Ty 9 = 326 ∧ Ty 10 = 1022 ∧ Ty 11 = 766 ∧ Ty 12 = 318 ∧ Ty 13 = 382 ∧ Ty 14 = 1009 ∧ Ty 15 = 243 ∧ Ty 16 = 1019 ∧ Ty 17 = 501 ∧ Ty 18 = 1021 ∧ Ty 19 = 1015 ∧ Ty 20 = 759 ∧ Ty 21 = 255 ∧ Ty 22 = 511 ∧ True := by
  simp only [Ty_d]; decide
lemma coef_vals (s) : coef 0 s = 1 * (2500 / 729) ∧ coef 1 s = s * (1 / 1) ∧ coef 2 s = -1 * (2500 / 729) ∧ coef 3 s = -2 * (2500 / 729) ∧ coef 4 s = -2 * (11 / 54) ∧ coef 5 s = 1 * (1 / 1) ∧ coef 6 s = -1 * (2500 / 729) ∧ coef 7 s = -2 * (11 / 54) ∧ coef 8 s = -2 * (1 / 1) ∧ coef 9 s = 2 * (2500 / 729) ∧ coef 10 s = -2 * (297 / 5000) ∧ coef 11 s = 2 * (11 / 54) ∧ coef 12 s = 4 * (11 / 54) ∧ coef 13 s = 2 * (11 / 54) ∧ coef 14 s = 1 * (2500 / 729) ∧ coef 15 s = -1 * (2500 / 729) ∧ coef 16 s = -2 * (11 / 54) ∧ coef 17 s = -1 * (2500 / 729) ∧ coef 18 s = -2 * (11 / 54) ∧ coef 19 s = 2 * s * (1 / 1) ∧ coef 20 s = -2 * (2500 / 729) ∧ coef 21 s = 2 * (11 / 54) ∧ coef 22 s = 2 * (11 / 54) ∧ True := ⟨rfl, rfl, rfl, rfl, rfl, rfl, rfl, rfl, rfl, rfl, rfl, rfl, rfl, rfl, rfl, rfl, rfl, rfl, rfl, rfl, rfl, rfl, rfl, trivial⟩
pace
lemma ker_symm (he : e < 2) (x y) : ker u 1 e r y x = ker u 1 e r x y := by have := part2 x y; /-> this : part 2 y x = part 2 x y -/ interval_cases e <;> kernel
lemma kb_even : at5 (p0 r) x y (u 0 + u 1) = at5 (p0 r) x y (u 0) + kb u 0 (u 1) r x y := by have := part2 x y; kernel
lemma kb_mixed (h : u 3 = 0) : df (u 0 + u 1) (u 2) r x y + (-11/50 : ℝ) • at5 p1 x y (u 0 + u 1) = df (u 0) (u 2) r x y + (-11/50 : ℝ) • at5 p1 x y (u 0) + kb u 1 (u 1) r x y := by have := part2 x y; kernel
pace
lemma kb_odd (h : u 1 = 0) : kb u 0 a r x y = df (u 0) a r x y := by kernel
lemma mv_ker {σ} (h : ∀ v, mv σ (u v) = u v) : mv σ (ker u q e r x y) = ker u q e r (σ x) (σ y) := by
  have this (kd v) : mv σ (fc u x y kd v) = fc u (σ x) (σ y) kd v := by simp [fc, apply_ite (mv σ), mv_part, h]
  simp only [ker, I1, I0, zp, apply_ite (mv σ), map_sum, map_smul, map_mul, map_add, map_pow, map_zero, mv_zz, this]
def Kop (u : ℕ → B) (e : ℕ) : B →ₗ[ℝ] B := BS fun s x y => ker u 0 e s x y • part 0 x y + ker u 0 e s y x • part 0 y x + ker u 1 e s x y • part 2 x y
lemma Kop_ap : Kop u e a = BS (kb u e a) := BS_ap
attribute [irreducible] ker Kop

def us (s : ℕ → B) (p n : ℕ) := ∑ t ∈ range (n), if t % 2 = p then s t else 0
def uv (s : ℕ → B) (t v : ℕ) := Avg (if v % 2 = 1 then if t % 2 = v / 2 then s t else 0 else us s (v / 2) t)
pace
lemma mv_uv (hg : g < 4) (v) : mv (sy x g) (uv s t v) = uv s t v := sy_Avg _ x g hg
lemma Kop_Avg (he : e < 2) (a) : Kop (uv s t) e (Avg a) = Avg (Kop (uv s t) e a) := Avg_comm _ fun p g hg => by
  --> ⊢ (Kop (uv s t) e) ((mv (sy p g)) a) = (mv (sy p g)) ((Kop (uv s t) e) a)
  rw [Kop_ap, Kop_ap, BS_map, ← BS_sy (fun r x y => ?_) p g]
  --> ⊢ (BS fun s_1 x y => kb (uv s t) e ((mv (sy p g)) a) s_1 ((sy p g) x) ((sy p g) y)) = BS fun s_1 x y => (mv (sy p g)) (kb (uv s t) e a s_1 x y)
  · simp only [kb, map_add, map_mul, mv_ker (mv_uv hg), mv_part]
  --> r : ℝ;  x y : Λ  ⊢ kb (uv s t) e ((mv (sy p g)) a) r x y = kb (uv s t) e ((mv (sy p g)) a) r y x
  rw [kb, kb, ker_symm he x y, part2 x y]; /-> ⊢ ker (uv s t) 0 e r x y * (part 0 x y) ((mv (sy p g)) a) + ker (uv s t) 0 e r y x * (part 0 y x) ((mv (sy p g)) a) + ker (uv s t) 1 e r x y * (part 2 x y) ((mv (sy p g)) a) = ker (uv s t) 0 e r y x * (part 0 y x) ((mv (sy p g)) a) + ker (uv s t) 0 e r x y * (part 0 x y) ((mv (sy p g)) a) + ker (uv s t) 1 e r x y * (part 2 x y) ((mv (sy p g)) a) -/ ring
def KK (s : ℕ → B) (t : ℕ) := ∑ e ∈ range (2), Par (t % 2 + e) ∘ₗ Kop (uv s t) e
lemma KK_Avg : KK s t (Avg a) = Avg (KK s t a) := by simp [KK, sum_range_succ, sum_range_zero, Kop_Avg, Par_Avg]
def FF (T R : B) := Par 0 (F0 (Avg T)) + Par 1 (GG (Avg T) (Avg R))
pace
lemma Kop_odd (h : t % 2 = 1) (a) : Kop (uv s t) 0 a = BS (df (Avg (us s 0 t)) a) := by
  rw [Kop_ap]; /-> ⊢ BS (kb (uv s t) 0 a) = BS (df (Avg (us s 0 t)) a) -/ exact BS_congr fun _ _ _ _ => kb_odd (by simp [uv, h])
lemma FF_succ (s t) : FF (us s 0 (t + 1)) (us s 1 (t + 1)) = FF (us s 0 t) (us s 1 t) + Avg (KK s t (s t)) := by
  have this (p) : us s p (t + 1) = us s p t + if t % 2 = p then s t else 0 := sum_range_succ ..
  rw [← KK_Avg]
  --> ⊢ FF (us s 0 (t + 1)) (us s 1 (t + 1)) = FF (us s 0 t) (us s 1 t) + (KK s t) (Avg (s t))
  obtain h | h := t.mod_two_eq_zero_or_one
  --> h : t % 2 = 0
  · have h1 := BS_congr fun r x y _ => @kb_even _ x y (uv s t) r
    --> h1 : (BS fun r x y => at5 (p0 r) x y (uv s t 0 + uv s t 1)) = BS fun r x y => at5 (p0 r) x y (uv s t 0) + kb (uv s t) 0 (uv s t 1) r x y
    have h2 := BS_congr fun r x y _ => @kb_mixed _ x y (uv s t) r (by simp [uv, h])
    --> h2 : (BS fun r x y => df (uv s t 0 + uv s t 1) (uv s t 2) r x y + (-11 / 50) • at5 p1 x y (uv s t 0 + uv s t 1)) = BS fun r x y => df (uv s t 0) (uv s t 2) r x y + (-11 / 50) • at5 p1 x y (uv s t 0) + kb (uv s t) 1 (uv s t 1) r x y
    simp only [← BS_add, ← BS_smul, ← Kop_ap, show uv s t 0 = Avg (us s 0 t) ∧ uv s t 1 = Avg (s t) ∧ uv s t 2 = Avg (us s 1 t) by simp [uv, h]] at h1 h2
    --> h1 : (BS fun r x y => at5 (p0 r) x y (Avg (us s 0 t) + Avg (s t))) = (BS fun s_1 x y => at5 (p0 s_1) x y (Avg (us s 0 t))) + (Kop (uv s t) 0) (Avg (s t))
    --> h2 : (BS (df (Avg (us s 0 t) + Avg (s t)) (Avg (us s 1 t))) + (-11 / 50) • BS fun s_1 x y => at5 p1 x y (Avg (us s 0 t) + Avg (s t))) = (BS (df (Avg (us s 0 t)) (Avg (us s 1 t))) + (-11 / 50) • BS fun s_1 x y => at5 p1 x y (Avg (us s 0 t))) + (Kop (uv s t) 1) (Avg (s t))
    simp [this, h, FF, F0, GG, F1, h1, h2, KK, sum_range_succ, sum_range_zero]; ring
  --> h : t % 2 = 1
  simp [this, h, FF, GG, ← Kop_odd h, KK, sum_range_succ, sum_range_zero, Par_big]; /-> ⊢ (Par 0) (F0 (Avg (us s 0 t))) + ((Par 1) ((Kop (uv s t) 0) (Avg (us s 1 t))) + (Par 1) ((Kop (uv s t) 0) (Avg (s t))) + (-11 / 50) • (Par 1) (F1 (Avg (us s 0 t)))) = (Par 0) (F0 (Avg (us s 0 t))) + ((Par 1) ((Kop (uv s t) 0) (Avg (us s 1 t))) + (-11 / 50) • (Par 1) (F1 (Avg (us s 0 t)))) + (Par 1) ((Kop (uv s t) 0) (Avg (s t))) -/ ring
lemma FF_zero : FF 0 0 = Avg (∑ d ∈ range (2), (JJ d * 0.2916) • (zz 0 * zz (dir d))) := by
  have this (d) : Avg (zz 0 * zz (dir d)) = ∑ x, zz x * zz (x + dir d) := by
    rw [Avg_ap, sumc (g := fun _ => ∑ x, zz x * zz (x + dir d)) fun g _ => ?_, sum_const, card_range]
    --> ⊢ 4⁻¹ • 4 • ∑ x, zz x * zz (x + dir d) = ∑ x, zz x * zz (x + dir d)
    · module
    --> g : ℕ;  x✝ : g < 4  ⊢ ∑ x, (mv (sy x g)) (zz 0 * zz (dir d)) = ∑ x, zz x * zz (x + dir d)
    obtain e | e : rf g * dir d = dir d ∨ rf g * dir d = -dir d := by unfold rf dir; split_ifs <;> simp
    all_goals simp [sy_ap, e, sum_back (zz · * zz ·), mul_comm (zz (_ + _))]
  have h (x d) : Par 0 (zz x * zz (x + dir d)) = zz x * zz (x + dir d) := by simp [zz, mon_mul]
  simp [FF, F0, F1, GG, df, at5, p0, p1, BS, this, h, ← smul_sum, sum_range_succ, sum_range_zero]; /-> ⊢ JJ 0 • (27 / 50) • (27 / 50) • ∑ x, zz x * zz (x + dir 0) + JJ 1 • (27 / 50) • (27 / 50) • ∑ x, zz x * zz (x + dir 1) = (JJ 0 * 0.2916) • ∑ x, zz x * zz (x + dir 0) + (JJ 1 * 0.2916) • ∑ x, zz x * zz (x + dir 1) -/ module

def ptn (S : Finset Λ) (y : Λ) : ℕ := ∑ d ∈ range (4), if y + dir d ∈ S then 2 ^ d else 0
pace
lemma ptn_lt (S y) : ptn S y < 16 := by simp only [ptn, sum_range_succ, sum_range_zero]; /-> ⊢ ((((0 + if y + dir 0 ∈ S then 2 ^ 0 else 0) + if y + dir 1 ∈ S then 2 ^ 1 else 0) + if y + dir 2 ∈ S then 2 ^ 2 else 0) + if y + dir 3 ∈ S then 2 ^ 3 else 0) < 16 -/ split_ifs <;> simp
lemma Bit_ptn (h : d < 4) : Bit (ptn S y) d = if y + dir d ∈ S then 1 else 0 := by
  interval_cases d <;> simp [ptn, sum_range_succ, sum_range_zero, Bit_d] <;> split_ifs <;> rfl
lemma Row_ptn : Row sl (ptn S y) = if 8 ≤ sl then ptn S y else if y + dir (sl / 2) ∈ S then 0 else 15 := by
  rw [Row_d]; refine ite_congr rfl (by simp) fun h => ?_
  --> h : ¬8 ≤ sl  ⊢ 15 - 15 * Bit (ptn S y) (sl / 2) = if y + dir (sl / 2) ∈ S then 0 else 15
  rw [Bit_ptn ω]; /-> ⊢ (15 - 15 * if y + dir (sl / 2) ∈ S then 1 else 0) = if y + dir (sl / 2) ∈ S then 0 else 15 -/ split_ifs <;> rfl
pace
lemma Row_lt (h : n < 16) : Row sl n < 16 := by rw [Row_d]; /-> ⊢ (if 8 ≤ sl then n else 15 - 15 * Bit n (sl / 2)) < 16 -/ split_ifs <;> omega
lemma Bit15 : Bit 15 d = 1 := by rw [Bit_d]; /-> ⊢ (if d = 0 then 15 else if d = 1 then 15 / 2 else if d = 2 then 15 / 4 else 15 / 8) % 2 = 1 -/ split_ifs <;> rfl
def rem1 (S : Finset Λ) (y : Λ) (sl : ℕ) := if sl < 8 then S.erase (y + dir (sl / 2)) else S
abbrev rem (S : Finset Λ) (y : Λ) (sl : ℕ) := rem1 (S.erase y) y sl
lemma card_rem (h : y ∈ S) (g : sl < 8 → Row sl (ptn S y) ≠ 15) : #(rem S y sl) = Left #S sl := by
  rw [Row_ptn] at g; rw [Left_d, rem, rem1]; split_ifs with k
  --> g : sl < 8 → (if 8 ≤ sl then ptn S y else if y + dir (sl / 2) ∈ S then 0 else 15) ≠ 15;  k : sl < 8
  --> ⊢ #((S.erase y).erase (y + dir (sl / 2))) = #S - 2
  · have : y + dir (sl / 2) ∈ S := by grind
    simp [h, this]; /-> ⊢ #S - 1 - 1 = #S - 2 -/ rfl
  --> g : sl < 8 → (if 8 ≤ sl then ptn S y else if y + dir (sl / 2) ∈ S then 0 else 15) ≠ 15;  k : ¬sl < 8
  --> ⊢ #(S.erase y) = #S - 1
  simp [h]
def Ker (s : ℕ → B) (t q e d : ℕ) := (JJ d * if q = 0 then 1 else if 36 ≤ t then 0.5 else if d < 2 then 1 else 0) • ker (uv s t) q e (ss d) 0 (dir d)
def KerD (s : ℕ → B) (t sl d : ℕ) := ∑ q ∈ range (2), if t % 2 + sl % 2 < 2 ∧ sl / 2 = (if q = 0 then 4 else d) then Ker s t q (sl % 2) d else 0
def KerR (s : ℕ → B) (t sl row : ℕ) := ∑ d ∈ range (4), if Bit row d = 0 then KerD s t sl d else 0
pace
lemma Kop_mon (he : e < 2) : (if t % 2 + e < 2 then Kop (uv s t) e (mon S) else 0) = ∑ y ∈ S, ∑ j ∈ range (5), mon (rem S y (2 * j + e)) * tr y (KerR s t (2 * j + e) (Row (2 * j + e) (ptn S y))) := by
  split_ifs with k; swap
  --> k : ¬t % 2 + e < 2
  --> ⊢ 0 = ∑ y ∈ S, ∑ j ∈ range 5, mon (rem S y (2 * j + e)) * (tr y) (KerR s t (2 * j + e) (Row (2 * j + e) (ptn S y)))
  · simp only [KerR, KerD, Nat.mul_add_mod, Nat.mod_eq_of_lt he, k]; /-> ⊢ 0 = ∑ x ∈ S, ∑ x_1 ∈ range 5, mon (rem S x (2 * x_1 + e)) * (tr x) (∑ x_2 ∈ range 4, if Bit (Row (2 * x_1 + e) (ptn S x)) x_2 = 0 then ∑ x ∈ range 2, if False ∧ (2 * x_1 + e) / 2 = if x = 0 then 4 else x_2 then Ker s t x e x_2 else 0 else 0) -/ simp
  --> k : t % 2 + e < 2  ⊢ (Kop (uv s t) e) (mon S) = …
  trans ∑ q ∈ range (2), ∑ x, ∑ d ∈ range (4), tr x (Ker s t q e d) * part (2 * q) x (x + dir d) (mon S)
  --> ⊢ (Kop (uv s t) e) (mon S) = ∑ q ∈ range 2, ∑ x, ∑ d ∈ range 4, (tr x) (Ker s t q e d) * (part (2 * q) x (x + dir d)) (mon S)
  · have this (q) := BS_dirs (fun r x y => ker (uv s t) q e r x y * part (2 * q) x y (mon S)) (if q = 0 then 1 else if 36 ≤ t then 0.5 else 1) (if q = 0 then 1 else if 36 ≤ t then 0.5 else 0)
    rw [sumc fun q _ => .trans ?_ (this q)]
    --> ⊢ (Kop (uv s t) e) (mon S) = ∑ i ∈ range 2, BS fun s_1 x y => (if i = 0 then 1 else if 36 ≤ t then 0.5 else 1) • (ker (uv s t) i e s_1 x y * (part (2 * i) x y) (mon S)) + (if i = 0 then 1 else if 36 ≤ t then 0.5 else 0) • (ker (uv s t) i e s_1 y x * (part (2 * i) y x) (mon S))
    · simp only [sum_range_succ, sum_range_zero, zero_add, BS_add, Kop_ap]
      refine BS_congr fun r x y _ => ?_
      --> r : ℝ;  x y : Λ;  x✝ : x ≠ y  ⊢ (long)
      by_cases h : 36 ≤ t <;> simp [h, kb, ker_symm he x y, part2 x y]; /-> h : 36 ≤ t  ⊢ ker (uv s t) 1 e r x y * (part 2 x y) (mon S) = 0.5 • (ker (uv s t) 1 e r x y * (part 2 x y) (mon S)) + 0.5 • (ker (uv s t) 1 e r x y * (part 2 x y) (mon S)) -/ module
    --> q : ℕ;  x✝ : q < 2
    --> ⊢ … = ∑ x, ∑ d ∈ range 4, (JJ d * if d < 2 then if q = 0 then 1 else if 36 ≤ t then 0.5 else 1 else if q = 0 then 1 else if 36 ≤ t then 0.5 else 0) • (ker (uv s t) q e (ss d) x (x + dir d) * (part (2 * q) x (x + dir d)) (mon S))
    congr! 2 with x _ d
    --> x : Λ;  a✝¹ : x ∈ univ;  d : ℕ;  a✝ : d ∈ range 4
    --> ⊢ (tr x) (Ker s t q e d) * (part (2 * q) x (x + dir d)) (mon S) = (JJ d * if d < 2 then if q = 0 then 1 else if 36 ≤ t then 0.5 else 1 else if q = 0 then 1 else if 36 ≤ t then 0.5 else 0) • (ker (uv s t) q e (ss d) x (x + dir d) * (part (2 * q) x (x + dir d)) (mon S))
    simp only [Ker, map_smul, mv_ker (mv_uv four_pos), sy_zero, add_zero, smul_mul_assoc]
    --> ⊢ (JJ d * if q = 0 then 1 else if 36 ≤ t then 0.5 else if d < 2 then 1 else 0) • … = (JJ d * if d < 2 then if q = 0 then 1 else if 36 ≤ t then 0.5 else 1 else if q = 0 then 1 else if 36 ≤ t then 0.5 else 0) • (ker (uv s t) q e (ss d) x (x + dir d) * (part (2 * q) x (x + dir d)) (mon S))
    congr 2; /-> ⊢ (if q = 0 then 1 else …) = … -/ split_ifs <;> rfl
  --> ⊢ ∑ q ∈ range 2, ∑ x, ∑ d ∈ range 4, (tr x) (Ker s t q e d) * (part (2 * q) x (x + dir d)) (mon S) = …
  rw [sum_comm, ← Fintype.sum_ite_mem S]
  --> ⊢ ∑ y, ∑ x ∈ range 2, ∑ d ∈ range 4, (tr y) (Ker s t x e d) * (part (2 * x) y (y + dir d)) (mon S) = ∑ i, if i ∈ S then ∑ j ∈ range 5, mon (rem S i (2 * j + e)) * (tr i) (KerR s t (2 * j + e) (Row (2 * j + e) (ptn S i))) else 0
  congr! 1 with y
  --> y : Λ;  a✝ : y ∈ univ
  --> ⊢ … = if y ∈ S then ∑ j ∈ range 5, mon (rem S y (2 * j + e)) * (tr y) (KerR s t (2 * j + e) (Row (2 * j + e) (ptn S y))) else 0
  split_ifs with h; swap
  --> h : y ∉ S
  --> ⊢ ∑ x ∈ range 2, ∑ d ∈ range 4, (tr y) (Ker s t x e d) * (part (2 * x) y (y + dir d)) (mon S) = 0
  · simp [part_mon, h]
  --> h : y ∈ S
  --> ⊢ ∑ x ∈ range 2, ∑ d ∈ range 4, (tr y) (Ker s t x e d) * (part (2 * x) y (y + dir d)) (mon S) = ∑ j ∈ range 5, mon (rem S y (2 * j + e)) * (tr y) (KerR s t (2 * j + e) (Row (2 * j + e) (ptn S y)))
  simp only [KerR, map_sum, mul_sum, sum_comm (t := range 4)]
  --> ⊢ ∑ y_1 ∈ range 4, ∑ x ∈ range 2, (tr y) (Ker s t x e y_1) * (part (2 * x) y (y + dir y_1)) (mon S) = ∑ y_1 ∈ range 4, ∑ x ∈ range 5, mon (rem S y (2 * x + e)) * (tr y) (if Bit (Row (2 * x + e) (ptn S y)) y_1 = 0 then KerD s t (2 * x + e) y_1 else 0)
  refine sumc fun d hd => ?_
  --> d : ℕ;  hd : d < 4
  --> ⊢ ∑ x ∈ range 2, (tr y) (Ker s t x e d) * (part (2 * x) y (y + dir d)) (mon S) = ∑ x ∈ range 5, mon (rem S y (2 * x + e)) * (tr y) (if Bit (Row (2 * x + e) (ptn S y)) d = 0 then KerD s t (2 * x + e) d else 0)
  have e1 (j) : (2 * j + e) / 2 = j ∧ (2 * j + e) % 2 = e ∧ (2 * j + e < 8 ↔ j < 4) ∧ (8 ≤ 2 * j + e ↔ ¬ j < 4) := ω
  simp only [KerD, Row_ptn, rem1, e1, k, true_and]
  --> ⊢ … = ∑ x ∈ range 5, mon (if x < 4 then (S.erase y).erase (y + dir x) else S.erase y) * (tr y) (if Bit (if ¬x < 4 then ptn S y else if y + dir x ∈ S then 0 else 15) d = 0 then ∑ x_1 ∈ range 2, if x = if x_1 = 0 then 4 else d then Ker s t x_1 e d else 0 else 0)
  rw [sum_range_succ _ 4, sum_eq_single_of_mem d (mem_range.2 hd) fun j hj n => by simp [sum_range_succ, sum_range_zero, n, (mem_range.1 hj).ne]]
  by_cases g : y + dir d ∈ S <;> simp [sum_range_succ, sum_range_zero, part_mon, h, g, hd, hd.ne, hd.ne', Bit_ptn, Bit15, Bit_d 0, mul_comm]
/-- What a move at `y` makes of the other sites `S`. -/
def op (e : ℕ) (S : Finset Λ) (y : Λ) : B →ₗ[ℝ] B := Par e ∘ₗ (mon S • (tr y).toLinearMap)
lemma op_ap : op e S y a = Par e (mon S * tr y a) := rfl
lemma norm_op : ‖op e S y a‖ ≤ ‖a‖ := norm_Par.trans (nmul norm_mon.le norm_mv)
pace
lemma KK_mon : KK s t (mon S) = ∑ y ∈ S, ∑ sl ∈ range (10), op (t % 2 + sl % 2) (rem S y sl) y (KerR s t sl (Row sl (ptn S y))) := by
  simp only [sum_mulr _ 2 5, sum_comm (t := range 2), KK, LinearMap.sum_apply]
  --> ⊢ ∑ d ∈ range 2, (Par (t % 2 + d) ∘ₗ Kop (uv s t) d) (mon S) = ∑ y ∈ range 2, ∑ x ∈ S, ∑ x_1 ∈ range 5, (op (t % 2 + (2 * x_1 + y) % 2) (rem S x (2 * x_1 + y)) x) (KerR s t (2 * x_1 + y) (Row (2 * x_1 + y) (ptn S x)))
  exact sumc fun e he => by
    --> e : ℕ;  he : e < 2
    --> ⊢ (Par (t % 2 + e) ∘ₗ Kop (uv s t) e) (mon S) = ∑ x ∈ S, ∑ x_1 ∈ range 5, (op (t % 2 + (2 * x_1 + e) % 2) (rem S x (2 * x_1 + e)) x) (KerR s t (2 * x_1 + e) (Row (2 * x_1 + e) (ptn S x)))
    simp only [op_ap, Nat.mul_add_mod, Nat.mod_eq_of_lt he, ← map_sum, ← Kop_mon he]
    --> ⊢ … = (Par (t % 2 + e)) (if t % 2 + e < 2 then (Kop (uv s t) e) (mon S) else 0)
    split_ifs; /-> h✝ : t % 2 + e < 2  ⊢ (Par (t % 2 + e) ∘ₗ Kop (uv s t) e) (mon S) = (Par (t % 2 + e)) ((Kop (uv s t) e) (mon S)) -/ exacts [rfl, (Par_big ω).trans (map_zero _).symm]
lemma norm_Kop (h : ∀ p < 16, ∑ sl ∈ range (10), ‖KerR s t sl (Row sl p)‖ ≤ r) : ∑ e ∈ range (2), ‖if t % 2 + e < 2 then Kop (uv s t) e (mon S) else 0‖ ≤ r * #S := by
  refine (suml fun e he => (congr_arg _ (Kop_mon he)).trans_le (norm_sum_le_of_le _ fun _ _ => norm_sum_le_of_le _ fun _ _ => nmul norm_mon.le norm_mv)).trans ?_
  --> ⊢ ∑ i ∈ range 2, ∑ b ∈ S, ∑ b_1 ∈ range 5, ‖KerR s t (2 * b_1 + i) (Row (2 * b_1 + i) (ptn S b))‖ ≤ r * ↑(#S)
  grw [sum_comm, sum_le_card_nsmul _ _ r]
  --> ⊢ #S • r ≤ r * ↑(#S)
  · simp [mul_comm]
  --> ⊢ ∀ x ∈ S, ∑ x_1 ∈ range 2, ∑ b ∈ range 5, ‖KerR s t (2 * b + x_1) (Row (2 * b + x_1) (ptn S x))‖ ≤ r
  intro y _; rw [sum_comm]; /-> y : Λ;  a✝ : y ∈ S  ⊢ ∑ y_1 ∈ range 5, ∑ x ∈ range 2, ‖KerR s t (2 * y_1 + x) (Row (2 * y_1 + x) (ptn S y))‖ ≤ r -/ simpa only [sum_mulr _ 2 5] using h _ (ptn_lt S y)
attribute [irreducible] op ptn KK KerR KerD FF

end Numerics
end
end

section -- G.Words

noncomputable section
set_option autoImplicit false set_option maxHeartbeats 400000 set_option maxRecDepth 1500 open Finset
/-! Lists of sites, packed into words. -/
namespace Numerics
variable {a c i j k n r t x w0 w1 w2 w3 w4 w5 w6 : ℕ} {f g : ℕ → ℕ}
pace
lemma In.o (h : In r c) : 128 ≤ c % 256 + r ∧ c % 256 ≤ 128 + r ∧ 128 ≤ c / 256 + r ∧ c / 256 ≤ 128 + r := h
lemma In.mono (h : In r c) (g : r ≤ n := by omega) : In n c := by unfold In at *; /-> h : 128 ≤ c % 256 + r ∧ c % 256 ≤ 128 + r ∧ 128 ≤ c / 256 + r ∧ c / 256 ≤ 128 + r  ⊢ 128 ≤ c % 256 + n ∧ c % 256 ≤ 128 + n ∧ 128 ≤ c / 256 + n ∧ c / 256 ≤ 128 + n -/ omega
lemma Far_eq : Far c r = 0 ↔ In r c := by simp only [Far_d, In, ite_eq_left_iff, one_ne_zero, imp_false, not_not]
pace
lemma wd_eq (f t) : wd f t = f (4 * t) + f (4 * t + 1) * 65536 + f (4 * t + 2) * 4294967296 + f (4 * t + 3) * 281474976710656 := by rw [wd]; /-> ⊢ ∑ j ∈ range 4, f (4 * t + j) * 65536 ^ j = … -/ simp [sum_range_succ, sum_range_zero]
set_option allowUnsafeReducibility true in attribute [irreducible] wd
def Sm (f : ℕ → ℕ) := ∀ n, f n < 65536
lemma Sm.o (h : Sm f) (t) : (type_of% (wd_eq f t)) ∧ f (4 * t + 1) < 65536 ∧ f (4 * t + 2) < 65536 ∧ f (4 * t + 3) < 65536 ∧ f (4 * t) < 65536 := ⟨wd_eq f t, h _, h _, h _, h _⟩
lemma Sm.digs (h : Sm f) (t) : wd f t / 1 % 65536 = f (4 * t + 0) ∧ wd f t / 65536 % 65536 = f (4 * t + 1) ∧ wd f t / 4294967296 % 65536 = f (4 * t + 2) ∧ wd f t / 281474976710656 % 65536 = f (4 * t + 3) ∧ True := by rw [and_true, add_zero]; /-> ⊢ wd f t / 1 % 65536 = f (4 * t) ∧ … ∧ … ∧ … -/ om [h.o t]
pace
lemma Dig_eq (w n) : Dig w n = if n % 4 = 0 then w / 1 % 65536 else if n % 4 = 1 then w / 65536 % 65536 else if n % 4 = 2 then w / 4294967296 % 65536 else w / 281474976710656 % 65536 := by
  simp only [Dig_d]; /-> ⊢ (if n % 2 = 1 then (if n / 2 % 2 = 1 then w / 4294967296 else w) / 65536 else if n / 2 % 2 = 1 then w / 4294967296 else w) % 65536 = … -/ split_ifs <;> omega
lemma Dig_lt (w n) : Dig w n < 65536 := by simp only [Dig_d]; /-> ⊢ (if n % 2 = 1 then (if n / 2 % 2 = 1 then w / 4294967296 else w) / 65536 else if n / 2 % 2 = 1 then w / 4294967296 else w) % 65536 < 65536 -/ omega
lemma Sm.dig (h : Sm f) : Dig (wd f (n / 4)) n = f n := by
  simp only [Dig_eq, h.digs]; /-> ⊢ (if n % 4 = 0 then f (4 * (n / 4) + 0) else if n % 4 = 1 then f (4 * (n / 4) + 1) else if n % 4 = 2 then f (4 * (n / 4) + 2) else f (4 * (n / 4) + 3)) = f n -/ split_ifs <;> exact congr_arg f ω
pace
lemma Word_eq (w : ℕ → ℕ) (t) : Word (w 0) (w 1) (w 2) (w 3) (w 4) (w 5) (w 6) t = w (min t 6) := by rw [Word_d]; /-> ⊢ (if t < 2 then if t = 0 then w 0 else w 1 else if t < 3 then w 2 else if t < 4 then w 3 else if t < 5 then w 4 else if t < 6 then w 5 else w 6) = w (min t 6) -/ split_ifs <;> exact congr_arg w ω
lemma Sm.get (h : Sm f) (hn : n < 28) : Get (wd f 0) (wd f 1) (wd f 2) (wd f 3) (wd f 4) (wd f 5) (wd f 6) n = f n := by rw [Get_d, Word_eq, min_eq_left ω, h.dig]
lemma Ones_eq (n) : Ones n = wd (if · < n then 1 else 0) 0 := by
  rw [Ones_d, wd_eq]; rcases n with _ | _ | _ | _ | n <;> simp +arith
def swp (f : ℕ → ℕ) (i n : ℕ) := f (if n = i then 0 else n)
pace
lemma Sm.swap (h : Sm f) : Swap (wd f (i / 4)) i (wd f 0) = wd (swp f i) (i / 4) := by
  have e : P16 (i % 8) = 65536 ^ (i % 8 % 4) := by simp only [P16_d]; have := i.mod_lt (y := 8) ω; revert this; generalize i % 8 = j; revert j; decide
  rw [Swap_d, h.dig, e, show wd f 0 % 65536 = f 0 by simpa using (h.digs 0).1, show i % 8 % 4 = i % 4 from ω]
  --> ⊢ wd f (i / 4) - f i * 65536 ^ (i % 4) + f 0 * 65536 ^ (i % 4) = wd (swp f i) (i / 4)
  obtain ⟨t, j, hj, rfl⟩ : ∃ t, ∃ j < 4, i = 4 * t + j := ⟨i / 4, i % 4, ω⟩
  --> ⊢ wd f ((4 * t + j) / 4) - f (4 * t + j) * 65536 ^ ((4 * t + j) % 4) + f 0 * 65536 ^ ((4 * t + j) % 4) = wd (swp f (4 * t + j)) ((4 * t + j) / 4)
  rw [show (4 * t + j) / 4 = t from ω, wd_eq, wd_eq]; clear e
  --> ⊢ f (4 * t) + f (4 * t + 1) * 65536 + f (4 * t + 2) * 4294967296 + f (4 * t + 3) * 281474976710656 - … + f 0 * 65536 ^ ((4 * t + j) % 4) = swp f (4 * t + j) (4 * t) + swp f (4 * t + j) (4 * t + 1) * 65536 + swp f (4 * t + j) (4 * t + 2) * 4294967296 + swp f (4 * t + j) (4 * t + 3) * 281474976710656
  interval_cases j <;> simp [swp] <;> omega
lemma Sm.down (h : Sm f) : Down (wd f t) (wd f (t + 1)) (wd (swp f i) (i / 4)) i t = wd (swp f i <| · + 1) t := by
  have this (t) : (if i / 4 = t then wd (swp f i) (i / 4) else wd f t) = wd (swp f i) t := by
    split_ifs with h
    --> h : i / 4 = t  ⊢ wd (swp f i) (i / 4) = wd (swp f i) t
    · rw [h]
    --> h : ¬i / 4 = t  ⊢ wd f t = wd (swp f i) t
    unfold wd; /-> ⊢ ∑ j ∈ range 4, f (4 * t + j) * 65536 ^ j = ∑ j ∈ range 4, swp f i (4 * t + j) * 65536 ^ j -/ exact sumc fun j _ => by rw [swp, if_neg ω]
  have g : Sm (swp f i) := fun _ => h _
  have k := g.o (t + 1)
  --> k : wd (swp f i) (t + 1) = swp f i (4 * (t + 1)) + swp f i (4 * (t + 1) + 1) * 65536 + swp f i (4 * (t + 1) + 2) * 4294967296 + swp f i (4 * (t + 1) + 3) * 281474976710656 ∧ swp f i (4 * (t + 1) + 1) < 65536 ∧ swp f i (4 * (t + 1) + 2) < 65536 ∧ swp f i (4 * (t + 1) + 3) < 65536 ∧ swp f i (4 * (t + 1)) < 65536
  rw [Down_d, this, this, wd_eq (swp f i <| · + 1), show wd _ (t + 1) % 65536 = swp f i (4 * (t + 1)) from ω[k]]
  --> ⊢ wd (swp f i) t / 65536 + swp f i (4 * (t + 1)) * 281474976710656 = swp f i (4 * t + 1) + swp f i (4 * t + 1 + 1) * 65536 + swp f i (4 * t + 2 + 1) * 4294967296 + swp f i (4 * t + 3 + 1) * 281474976710656
  simp only [mul_add, Nat.add_assoc (4 * t), Nat.reduceAdd, mul_one]; /-> ⊢ wd (swp f i) t / 65536 + swp f i (4 * t + 4) * 281474976710656 = swp f i (4 * t + 1) + swp f i (4 * t + 2) * 65536 + swp f i (4 * t + 3) * 4294967296 + swp f i (4 * t + 4) * 281474976710656 -/ om [g.o t]
def app (n : ℕ) (g f : ℕ → ℕ) (i : ℕ) := g i + if n ≤ i then f (i - n) else 0
lemma Sm.cat (h : Sm f) (hn : n < 28 ∨ f = 0) (t) : Cat (if 0 ≤ t then wd f (t - 0) else 0) (if 1 ≤ t then wd f (t - 1) else 0) (if 2 ≤ t then wd f (t - 2) else 0) (if 3 ≤ t then wd f (t - 3) else 0) (if 4 ≤ t then wd f (t - 4) else 0) (if 5 ≤ t then wd f (t - 5) else 0) (if 6 ≤ t then wd f (t - 6) else 0) n (wd g t) = wd (app n g f) t ∨ 6 < t := by
  refine or_iff_not_imp_right.2 fun ht => ?_
  --> ht : ¬6 < t
  --> ⊢ Cat (if 0 ≤ t then wd f (t - 0) else 0) (if 1 ≤ t then wd f (t - 1) else 0) (if 2 ≤ t then wd f (t - 2) else 0) (if 3 ≤ t then wd f (t - 3) else 0) (if 4 ≤ t then wd f (t - 4) else 0) (if 5 ≤ t then wd f (t - 5) else 0) (if 6 ≤ t then wd f (t - 6) else 0) n (wd g t) = wd (app n g f) t
  obtain rfl | hn := hn.symm
  --> h : Sm 0;  hn : n < 28 ∨ 0 = 0
  --> ⊢ Cat (if 0 ≤ t then wd 0 (t - 0) else 0) (if 1 ≤ t then wd 0 (t - 1) else 0) (if 2 ≤ t then wd 0 (t - 2) else 0) (if 3 ≤ t then wd 0 (t - 3) else 0) (if 4 ≤ t then wd 0 (t - 4) else 0) (if 5 ≤ t then wd 0 (t - 5) else 0) (if 6 ≤ t then wd 0 (t - 6) else 0) n (wd g t) = wd (app n g 0) t
  · simp [Cat_d, Word_d, Up_d, wd, app]
  --> hn : n < 28
  obtain ⟨F, hF⟩ : ∃ F : ℕ → ℕ, ∀ i, F i = if 28 ≤ i then f (i - 28) else 0 := ⟨_, fun _ => rfl⟩
  have s : Sm F := fun i => by rw [hF]; split_ifs; /-> i : ℕ;  h✝ : 28 ≤ i  ⊢ f (i - 28) < 65536 -/ exacts [h _, ω]
  have e (q) (hq : q ≤ 7) : (if q ≤ t then wd f (t - q) else 0) = wd F (t + 7 - q) := by
    unfold wd; split_ifs
    --> h✝ : q ≤ t
    --> ⊢ ∑ j ∈ range 4, f (4 * (t - q) + j) * 65536 ^ j = ∑ j ∈ range 4, F (4 * (t + 7 - q) + j) * 65536 ^ j
    · exact sumc fun j _ => by rw [hF, if_pos ω]; congr 2; /-> j : ℕ;  x✝ : j < 4  ⊢ 4 * (t - q) + j = 4 * (t + 7 - q) + j - 28 -/ omega
    --> h✝ : ¬q ≤ t  ⊢ 0 = ∑ j ∈ range 4, F (4 * (t + 7 - q) + j) * 65536 ^ j
    exact (sumz fun j _ => by rw [hF, if_neg ω, zero_mul]).symm
  have e1 := Word_eq (fun q => if q + 1 ≤ t then wd f (t - (q + 1)) else 0) (n / 4)
  --> e1 : Word (if 0 + 1 ≤ t then wd f (t - (0 + 1)) else 0) (if 1 + 1 ≤ t then wd f (t - (1 + 1)) else 0) (if 2 + 1 ≤ t then wd f (t - (2 + 1)) else 0) (if 3 + 1 ≤ t then wd f (t - (3 + 1)) else 0) (if 4 + 1 ≤ t then wd f (t - (4 + 1)) else 0) (if 5 + 1 ≤ t then wd f (t - (5 + 1)) else 0) (if 6 + 1 ≤ t then wd f (t - (6 + 1)) else 0) (n / 4) = if min (n / 4) 6 + 1 ≤ t then wd f (t - (min (n / 4) 6 + 1)) else 0
  simp only [Nat.reduceAdd, if_neg (show ¬ 7 ≤ t from ω)] at e1
  --> e1 : Word (if 1 ≤ t then wd f (t - 1) else 0) (if 2 ≤ t then wd f (t - 2) else 0) (if 3 ≤ t then wd f (t - 3) else 0) (if 4 ≤ t then wd f (t - 4) else 0) (if 5 ≤ t then wd f (t - 5) else 0) (if 6 ≤ t then wd f (t - 6) else 0) 0 (n / 4) = …
  obtain ⟨u, hu⟩ : ∃ u, t + 7 - (n / 4 + 1) = u := ⟨_, rfl⟩
  have e2 : wd (app n g f) t = wd g t + ∑ j ∈ range (4), F (4 * u + (4 + j - n % 4)) * 65536 ^ j := by
    rw [wd, wd, ← sum_add_distrib]
    --> ⊢ ∑ j ∈ range 4, app n g f (4 * t + j) * 65536 ^ j = ∑ x ∈ range 4, (g (4 * t + x) * 65536 ^ x + F (4 * u + (4 + x - n % 4)) * 65536 ^ x)
    refine sumc fun j _ => ?_
    --> j : ℕ;  x✝ : j < 4
    --> ⊢ app n g f (4 * t + j) * 65536 ^ j = g (4 * t + j) * 65536 ^ j + F (4 * u + (4 + j - n % 4)) * 65536 ^ j
    rw [app, add_mul, hF]; congr 2; /-> ⊢ (if n ≤ 4 * t + j then f (4 * t + j - n) else 0) = if 28 ≤ 4 * u + (4 + j - n % 4) then f (4 * u + (4 + j - n % 4) - 28) else 0 -/ exact if_congr ω (congr_arg f ω) rfl
  rw [Cat_d, e1, Word_eq fun q => if q ≤ t then wd f (t - q) else 0, min_eq_left ω, e _ ω, e _ ω, hu, show t + 7 - n / 4 = u + 1 from ω, e2, Up_d]
  --> ⊢ (wd g t + if n % 4 = 1 then wd F (u + 1) % 281474976710656 * 65536 + wd F u / 281474976710656 else if n % 4 = 0 then wd F (u + 1) else if n % 4 = 3 then wd F (u + 1) % 65536 * 281474976710656 + wd F u / 65536 else wd F (u + 1) % 4294967296 * 4294967296 + wd F u / 4294967296) = wd g t + ∑ j ∈ range 4, F (4 * u + (4 + j - n % 4)) * 65536 ^ j
  have k := s.o (u + 1)
  --> k : wd F (u + 1) = F (4 * (u + 1)) + F (4 * (u + 1) + 1) * 65536 + F (4 * (u + 1) + 2) * 4294967296 + F (4 * (u + 1) + 3) * 281474976710656 ∧ F (4 * (u + 1) + 1) < 65536 ∧ F (4 * (u + 1) + 2) < 65536 ∧ F (4 * (u + 1) + 3) < 65536 ∧ F (4 * (u + 1)) < 65536
  simp only [mul_add, Nat.add_assoc (4 * u), Nat.reduceAdd, mul_one] at k
  --> k : wd F (u + 1) = F (4 * u + 4) + F (4 * u + 5) * 65536 + F (4 * u + 6) * 4294967296 + F (4 * u + 7) * 281474976710656 ∧ F (4 * u + 5) < 65536 ∧ F (4 * u + 6) < 65536 ∧ F (4 * u + 7) < 65536 ∧ F (4 * u + 4) < 65536
  have := n.mod_lt four_pos
  --> this : n % 4 < 4
  interval_cases n % 4 <;> simp [sum_range_succ, sum_range_zero] <;> om [k, s.o u]

pace
lemma Lst.o (h : Lst r k f) (n) : n < k ∧ 32896 ≤ f n + 257 * r ∧ 514 ≤ f n ∧ f n < 65536 ∨ k ≤ n ∧ f n = 0 := by
  obtain g | g := lt_or_ge n k; /-> g : n < k -/ exacts [ω[(h.inn g).o, g, h.hr], .inr ⟨g, h.out g⟩]
lemma Lst.sm (h : Lst r k f) : Sm f := fun n => ω[h.o n]
lemma Lst.zero (h : Lst r k f) (g : k ≤ 4 * t) : wd f t = 0 := by rw [wd]; /-> ⊢ ∑ j ∈ range 4, f (4 * t + j) * 65536 ^ j = 0 -/ exact sumz fun _ _ => by rw [h.out ω, zero_mul]
pace
lemma Lst.get (h : Lst r k f) (g : n < k) : Get (wd f 0) (wd f 1) (wd f 2) (wd f 3) (wd f 4) (wd f 5) (wd f 6) n = f n := h.sm.get (g.trans_le h.hk)
def mp (k : ℕ) (φ f : ℕ → ℕ) (n : ℕ) := if n < k then φ (f n) else 0
lemma Lst.mov (h : Lst r k f) (hr : r ≤ 63) (hx : 16448 ≤ x) (t) : Mov (wd f t) (k - 4 * t) x = wd (mp k (· + x - 32896) f) t := by
  have e : wd f t = wd (mp k (· - 16448) f) t + 16448 * Ones (k - 4 * t) := ?_
  rw [Mov_d, e, Nat.add_sub_cancel]; clear e
  --> ⊢ wd (mp k (fun x => x - 16448) f) t + (x - 16448) * Ones (k - 4 * t) = …
  all_goals
    simp only [Ones_eq, wd, mul_sum, ← sum_add_distrib, ← mul_assoc, ← add_mul]
    refine sumc fun j _ => congr_arg (· * _) ?_
    have := h.o (4 * t + j)
    rw [mp]; try rw [mp]
    split_ifs <;> omega
lemma Lst.place (h : Lst r k f) : PlaceWord (wd f t) a j x = wd (mp k (Place · a j x) f) t := by
  have this (n) : mp k (Place · a j x) f n = Place (f n) a j x := ite_eq_left_iff.2 fun _ => by rw [h.out ω]; /-> n : ℕ;  x✝ : ¬n < k  ⊢ 0 = (fun x_1 => Place x_1 a j x) 0 -/ simp only [Place_d, if_true]
  simp only [PlaceWord_d, h.sm.digs, wd_eq (mp _ _ _), this, add_zero]
pace
lemma Sm.find (h : Sm f) (e : Find (wd f 0) (wd f 1) (wd f 2) (wd f 3) (wd f 4) (wd f 5) (wd f 6) c = i) : i ≤ 28 ∧ (i < 28 → f i = c) ∧ ∀ n < i, f n ≠ c := by
  let P (t i : ℕ) := i ≤ 28 ∧ (i < 28 → f i = c) ∧ ∀ n < i, 4 * t ≤ n → f n ≠ c
  have s (t i) (ht : t < 7) (g : P (t + 1) i) : P t (if Find4 (wd f t) c < 4 then 4 * t + Find4 (wd f t) c else i) := by
    have : (Find4 (wd f t) c < 4 → f (4 * t + Find4 (wd f t) c) = c) ∧ ∀ j < 4, j < Find4 (wd f t) c → f (4 * t + j) ≠ c := by
      simp only [Find4_d, h.digs, Nat.forall_lt_succ_right]; gr []
    refine ⟨by gr [g.1, ht], by gr [g.2.1, this.1], fun n h1 h2 => ?_⟩
    --> n : ℕ;  h1 : n < if Find4 (wd f t) c < 4 then 4 * t + Find4 (wd f t) c else i;  h2 : 4 * t ≤ n
    --> ⊢ f n ≠ c
    gr [g.2.2 n, this.2 (n - 4 * t), h1, h2, Nat.add_sub_cancel' h2]
  have : P 0 i := by
    rw [← e, Find_d]
    --> ⊢ P 0 (if Find4 (wd f 0) c < 4 then 0 + Find4 (wd f 0) c else if Find4 (wd f 1) c < 4 then 4 + Find4 (wd f 1) c else if Find4 (wd f 2) c < 4 then 8 + Find4 (wd f 2) c else if Find4 (wd f 3) c < 4 then 12 + Find4 (wd f 3) c else if Find4 (wd f 4) c < 4 then 16 + Find4 (wd f 4) c else if Find4 (wd f 5) c < 4 then 20 + Find4 (wd f 5) c else 24 + Find4 (wd f 6) c)
    refine s 0 _ (by decide) <| s 1 _ (by decide) <| s 2 _ (by decide) <| s 3 _ (by decide) <| s 4 _ (by decide) <| s 5 _ (by decide) <| ?_
    --> ⊢ P (5 + 1) (24 + Find4 (wd f 6) c)
    have : Find4 (wd f 6) c ≤ 4 := by rw [Find4_d]; /-> ⊢ (if wd f 6 / 1 % 65536 = c then 0 else if wd f 6 / 65536 % 65536 = c then 1 else if wd f 6 / 4294967296 % 65536 = c then 2 else if wd f 6 / 281474976710656 % 65536 = c then 3 else 4) ≤ 4 -/ split_ifs <;> decide
    exact (congr_arg (P 6) (by split_ifs <;> omega)).mp (s 6 28 (by decide) ⟨le_rfl, ω, ω⟩)
  simpa [P] using this
lemma over_eq (g : ℕ → ℕ) (h : ∀ t, k ≤ 4 * t → g t = 0) : (g 0 + if 4 < k then g 1 + if 8 < k then g 2 + if 12 < k then g 3 + if 16 < k then g 4 + if 20 < k then g 5 + if 24 < k then g 6 else 0 else 0 else 0 else 0 else 0 else 0) = ∑ t ∈ range (7), g t := by
  have := And.intro (h 1) <| And.intro (h 2) <| And.intro (h 3) <| And.intro (h 4) <| And.intro (h 5) <| And.intro (h 6) (h 0)
  --> this : (k ≤ 4 * 1 → g 1 = 0) ∧ (k ≤ 4 * 2 → g 2 = 0) ∧ (k ≤ 4 * 3 → g 3 = 0) ∧ (k ≤ 4 * 4 → g 4 = 0) ∧ (k ≤ 4 * 5 → g 5 = 0) ∧ (k ≤ 4 * 6 → g 6 = 0) ∧ (k ≤ 4 * 0 → g 0 = 0)
  simp only [sum_range_succ, sum_range_zero]; /-> ⊢ … = 0 + g 0 + g 1 + g 2 + g 3 + g 4 + g 5 + g 6 -/ split_ifs <;> omega
lemma Lst.pattern (h : Lst r k f) (hx : In 126 x) : Pattern k (wd f 0) (wd f 1) (wd f 2) (wd f 3) (wd f 4) (wd f 5) (wd f 6) x = ∑ d ∈ range (4), ∑ n ∈ range (k), if f n = Nb x d then 2 ^ d else 0 := by
  obtain ⟨x1, x2⟩ : 514 ≤ x ∧ x < 65536 := ω[hx.o]
  have e (c) : NbT (c + (65536 - x)) = ∑ d ∈ range (4), if c = Nb x d then 2 ^ d else 0 := by
    have : Dir 0 = 257 ∧ Dir 1 = 512 ∧ Dir 2 = 255 ∧ Dir 3 = 0 ∧ True := by simp only [Dir_d]; decide
    simp only [NbT_d, sum_range_succ, sum_range_zero, Nb_d, Nat.reduceMod, this]; /-> ⊢ (if c + (65536 - x) = 65537 then 1 else if c + (65536 - x) = 65792 then 2 else if c + (65536 - x) = 65535 then 4 else if c + (65536 - x) = 65280 then 8 else 0) = (((0 + if c = x + 257 - 256 then 2 ^ 0 else 0) + if c = x + 512 - 256 then 2 ^ 1 else 0) + if c = x + 255 - 256 then 2 ^ 2 else 0) + if c = x + 0 - 256 then 2 ^ 3 else 0 -/ gr [x1, x2]
  have z : NbT (0 + (65536 - x)) = 0 := by rw [NbT_d]; /-> ⊢ (if 0 + (65536 - x) = 65537 then 1 else if 0 + (65536 - x) = 65792 then 2 else if 0 + (65536 - x) = 65535 then 4 else if 0 + (65536 - x) = 65280 then 8 else 0) = 0 -/ gr [x1, x2]
  rw [Pattern_d, over_eq (fun t => Near (wd f t) x) fun t g => by simp only [h.zero g, Near_d, Nat.zero_div, Nat.zero_mod, z], sum_comm]
  --> ⊢ ∑ t ∈ range 7, Near (wd f t) x = ∑ y ∈ range k, ∑ x_1 ∈ range 4, if f y = Nb x x_1 then 2 ^ x_1 else 0
  simp only [← e]
  --> ⊢ ∑ t ∈ range 7, Near (wd f t) x = ∑ x_1 ∈ range k, NbT (f x_1 + (65536 - x))
  rw [← sum_cut h.hk fun _ _ g => by rw [h.out g, z], sum_mulr _ 4 7]
  --> ⊢ ∑ t ∈ range 7, Near (wd f t) x = ∑ i ∈ range 7, ∑ p ∈ range 4, NbT (f (4 * i + p) + (65536 - x))
  exact sumc fun t _ => by simp only [Near_d, h.sm.digs, sum_range_succ, sum_range_zero, zero_add]
pace
lemma Lst.clash (h : Lst r k f) (h' : Lst a n g) : Clash k (wd f 0) (wd f 1) (wd f 2) (wd f 3) (wd f 4) (wd f 5) (wd f 6) n (wd g 0) (wd g 1) (wd g 2) (wd g 3) (wd g 4) (wd g 5) (wd g 6) = 0 ↔ ∀ i < k, ∀ j < n, f i ≠ g j := by
  have e (i j) : f i = max 1 (g j) ↔ i < k ∧ j < n ∧ f i = g j := ω[h.o i, h'.o j]
  have p (t u) : Pair (wd f t) (wd g u) = 0 ↔ ∀ i < 4, ∀ j < 4, ¬ f (4 * t + i) = max 1 (g (4 * u + j)) := by
    simp only [Pair_d, h.sm.digs, h'.sm.digs, ite_eq_right_iff, one_ne_zero, imp_false, not_or, Nat.forall_lt_succ_right, Nat.not_lt_zero, false_imp_iff, implies_true, true_and, and_assoc]
  simp only [e] at p
  --> p : ∀ (t u : ℕ), Pair (wd f t) (wd g u) = 0 ↔ ∀ i < 4, ∀ j < 4, ¬(4 * t + i < k ∧ 4 * u + j < n ∧ f (4 * t + i) = g (4 * u + j))
  have q (u) : Hit k (wd f 0) (wd f 1) (wd f 2) (wd f 3) (wd f 4) (wd f 5) (wd f 6) (wd g u) = ∑ t ∈ range (7), Pair (wd f t) (wd g u) := by
    rw [Hit_d, over_eq (fun t => Pair (wd f t) (wd g u)) fun t _ => (p _ _).2 ω]
  rw [Clash_d, over_eq (fun u => Hit k (wd f 0) (wd f 1) (wd f 2) (wd f 3) (wd f 4) (wd f 5) (wd f 6) (wd g u)) fun t _ => (q t).trans (sumz fun _ _ => (p _ _).2 ω)]
  --> ⊢ ∑ t ∈ range 7, Hit k (wd f 0) (wd f 1) (wd f 2) (wd f 3) (wd f 4) (wd f 5) (wd f 6) (wd g t) = 0 ↔ ∀ i < k, ∀ j < n, f i ≠ g j
  simp only [q, sum_eq_zero_iff, mem_range, p]
  --> ⊢ (∀ i < 7, ∀ i_1 < 7, ∀ i_2 < 4, ∀ j < 4, ¬(4 * i_1 + i_2 < k ∧ 4 * i + j < n ∧ f (4 * i_1 + i_2) = g (4 * i + j))) ↔ ∀ i < k, ∀ j < n, f i ≠ g j
  refine ⟨fun H i hi j hj => ?_, by gr []⟩
  --> H : ∀ i < 7, ∀ i_1 < 7, ∀ i_2 < 4, ∀ j < 4, ¬(4 * i_1 + i_2 < k ∧ 4 * i + j < n ∧ f (4 * i_1 + i_2) = g (4 * i + j))
  --> i : ℕ;  hi : i < k;  j : ℕ;  hj : j < n
  simpa [Nat.div_add_mod, hi, hj] using H (j / 4) ω[h'.hk, hj] (i / 4) ω[h.hk, hi] (i % 4) ω (j % 4) ω
lemma Lst.dups (h : Lst r k f) : Dups k (wd f 0) (wd f 1) (wd f 2) (wd f 3) (wd f 4) (wd f 5) (wd f 6) = 0 ↔ ∀ n < k, ∀ i < n, f i ≠ f n := by
  simp +contextual only [Dups_d, sum_eq_zero_iff, mem_range, h.get]
  --> ⊢ (∀ i < k, (if Find (wd f 0) (wd f 1) (wd f 2) (wd f 3) (wd f 4) (wd f 5) (wd f 6) (f i) = i then 0 else 1) = 0) ↔ ∀ n < k, ∀ i < n, f i ≠ f n
  refine forall₂_congr fun n hn => ?_
  --> n : ℕ;  hn : n < k
  --> ⊢ (if Find (wd f 0) (wd f 1) (wd f 2) (wd f 3) (wd f 4) (wd f 5) (wd f 6) (f n) = n then 0 else 1) = 0 ↔ ∀ i < n, f i ≠ f n
  generalize e : Find _ _ _ _ _ _ _ _ = i
  --> i : ℕ;  e : Find (wd f 0) (wd f 1) (wd f 2) (wd f 3) (wd f 4) (wd f 5) (wd f 6) (f n) = i
  --> ⊢ (if i = n then 0 else 1) = 0 ↔ ∀ i < n, f i ≠ f n
  gr [h.sm.find e, h.hk, hn]
lemma of_Bad (h : Bad k w0 w1 w2 w3 w4 w5 w6 r = 0) (hk : k ≤ 28) (hr : r ≤ 126) : ∃ f, w0 = wd f 0 ∧ w1 = wd f 1 ∧ w2 = wd f 2 ∧ w3 = wd f 3 ∧ w4 = wd f 4 ∧ w5 = wd f 5 ∧ w6 = wd f 6 ∧ Lst r k f := by
  rw [Bad_d] at h; split_ifs at h with g
  --> g : w0 ≤ 65535 * Ones (k - 0) ∧ w1 ≤ 65535 * Ones (k - 4) ∧ w2 ≤ 65535 * Ones (k - 8) ∧ w3 ≤ 65535 * Ones (k - 12) ∧ w4 ≤ 65535 * Ones (k - 16) ∧ w5 ≤ 65535 * Ones (k - 20) ∧ w6 ≤ 65535 * Ones (k - 24)
  --> h : ∑ n ∈ range k, Far (Get w0 w1 w2 w3 w4 w5 w6 n) r = 0
  obtain ⟨w, rfl, rfl, rfl, rfl, rfl, rfl, rfl, hw⟩ : ∃ w : ℕ → ℕ, w0 = w 0 ∧ w1 = w 1 ∧ w2 = w 2 ∧ w3 = w 3 ∧ w4 = w 4 ∧ w5 = w 5 ∧ w6 = w 6 ∧ ∀ t, w t ≤ 65535 * Ones (k - 4 * t) :=
    ⟨([w0, w1, w2, w3, w4, w5, w6].getD · 0), rfl, rfl, rfl, rfl, rfl, rfl, rfl, by rintro (_ | _ | _ | _ | _ | _ | _ | t) <;> simp <;> simp only [Nat.sub_zero] at g <;> simp only [g]⟩
  --> ⊢ ∃ f, w 0 = wd f 0 ∧ w 1 = wd f 1 ∧ w 2 = wd f 2 ∧ w 3 = wd f 3 ∧ w 4 = wd f 4 ∧ w 5 = wd f 5 ∧ w 6 = wd f 6 ∧ Lst r k f
  clear g
  have b (t) : w t < 18446744073709551616 ∧ (k ≤ 4 * t + 0 → w t < 1) ∧ (k ≤ 4 * t + 1 → w t < 65536) ∧ (k ≤ 4 * t + 2 → w t < 4294967296) ∧ (k ≤ 4 * t + 3 → w t < 281474976710656) ∧ 0 = 0 := by
    have := hw t
    --> this : w t ≤ 65535 * Ones (k - 4 * t)
    rw [Ones_eq, wd_eq] at this; /-> this : w t ≤ 65535 * ((if 4 * 0 < k - 4 * t then 1 else 0) + (if 4 * 0 + 1 < k - 4 * t then 1 else 0) * 65536 + (if 4 * 0 + 2 < k - 4 * t then 1 else 0) * 4294967296 + (if 4 * 0 + 3 < k - 4 * t then 1 else 0) * 281474976710656) -/ split_ifs at this <;> omega
  obtain ⟨f, hf⟩ : ∃ f : ℕ → ℕ, ∀ n, f n = Dig (w (n / 4)) n := ⟨_, fun _ => rfl⟩
  have e : w = wd f := by ext t; simp [wd_eq, hf, Dig_eq, Nat.mul_add_div]; /-> t : ℕ  ⊢ w t = w t % 65536 + w t / 65536 % 65536 * 65536 + w t / 4294967296 % 65536 * 4294967296 + w t / 281474976710656 % 65536 * 281474976710656 -/ om [(b t).1]
  refine ⟨f, congr_fun e _, congr_fun e _, congr_fun e _, congr_fun e _, congr_fun e _, congr_fun e _, congr_fun e _, hk, hr, @fun n hn => ?_, @fun n hn => ?_⟩
  --> n : ℕ;  hn : n < k  ⊢ In r (f n)
  · have := sum_eq_zero_iff.1 h n (mem_range.2 hn)
    --> this : Far (Get (w 0) (w 1) (w 2) (w 3) (w 4) (w 5) (w 6) n) r = 0
    rwa [e, Sm.get (fun n => hf n ▸ Dig_lt _ _) ω, Far_eq] at this
  --> n : ℕ;  hn : k ≤ n  ⊢ f n = 0
  have := b (n / 4)
  --> this : w (n / 4) < 18446744073709551616 ∧ (k ≤ 4 * (n / 4) + 0 → w (n / 4) < 1) ∧ (k ≤ 4 * (n / 4) + 1 → w (n / 4) < 65536) ∧ (k ≤ 4 * (n / 4) + 2 → w (n / 4) < 4294967296) ∧ (k ≤ 4 * (n / 4) + 3 → w (n / 4) < 281474976710656) ∧ 0 = 0
  rw [hf, Dig_eq]; /-> ⊢ (if n % 4 = 0 then w (n / 4) / 1 % 65536 else if n % 4 = 1 then w (n / 4) / 65536 % 65536 else if n % 4 = 2 then w (n / 4) / 4294967296 % 65536 else w (n / 4) / 281474976710656 % 65536) = 0 -/ split_ifs <;> omega

end Numerics
end
end

section -- G.Has


noncomputable section
set_option autoImplicit false set_option maxHeartbeats 400000 set_option maxRecDepth 1500 open Finset
/-! The set that a packed list stands for. -/
namespace Numerics
variable [Big]
variable {a b c d e g i j k l m n o p q r s t v w x y it lo cn kd kk row pat nest w0 w1 w2 w3 w4 w5 w6 u0 u1 u2 u3 u4 u5 u6 v0 v1 v2 v3 v4 v5 v6 c0 c1 c2 c3 c4 c5 c6 d0 d1 d2 d3 d4 d5 d6 z0 z1 z2 z3 z4 z5 z6 : ℕ} {S T C : Finset Λ} {f : ℕ → ℕ} {un : ℕ}
@[simp] lemma pt_zero : pt 32896 = 0 := by simp [pt]
pace
lemma pt_rf (g p c a) (h1 : r % 256 + (if g % 2 = 1 then c else a) % 256 = p % 256 + (if g % 2 = 1 then a else c) % 256)
    (h2 : r / 256 + (if g / 2 = 1 then c else a) / 256 = p / 256 + (if g / 2 = 1 then a else c) / 256) : pt r = pt p + rf g * (pt c - pt a) := by
  apply congr_arg (Nat.cast (R := ZMod Big.L)) at h1; apply congr_arg (Nat.cast (R := ZMod Big.L)) at h2
  --> h1 : ↑(r % 256 + (if g % 2 = 1 then c else a) % 256) = ↑(p % 256 + (if g % 2 = 1 then a else c) % 256)
  --> h2 : ↑(r / 256 + (if g / 2 = 1 then c else a) / 256) = ↑(p / 256 + (if g / 2 = 1 then a else c) / 256)
  push_cast at h1 h2
  --> h1 : ↑(r % 256) + ↑((if g % 2 = 1 then c else a) % 256) = ↑(p % 256) + ↑((if g % 2 = 1 then a else c) % 256)
  --> h2 : ↑(r / 256) + ↑((if g / 2 = 1 then c else a) / 256) = ↑(p / 256) + ↑((if g / 2 = 1 then a else c) / 256)
  ext <;> simp only [pt, rf, Prod.mk_sub_mk, Prod.mk_mul_mk, Prod.mk_add_mk]
  --> ⊢ ↑(r % 256) - 128 = ↑(p % 256) - 128 + (if g % 2 = 1 then -1 else 1) * (↑(c % 256) - 128 - (↑(a % 256) - 128))
  · split_ifs at h1 ⊢ <;> linear_combination h1
  --> ⊢ ↑(r / 256) - 128 = ↑(p / 256) - 128 + (if g / 2 = 1 then -1 else 1) * (↑(c / 256) - 128 - (↑(a / 256) - 128))
  · split_ifs at h2 ⊢ <;> linear_combination h2
lemma pt_add (p c a) (h : r % 256 + a % 256 = p % 256 + c % 256 ∧ r / 256 + a / 256 = p / 256 + c / 256) : pt r = pt p + (pt c - pt a) := by
  simpa using pt_rf 0 p c a h.1 h.2
lemma pt_inj (ha : a < 65536) (hb : b < 65536) : pt a = pt b ↔ a = b := by
  simp only [pt, Prod.mk_inj, sub_left_inj, ZMod.natCast_eq_natCast_iff']
  --> ⊢ a % 256 % Big.L = b % 256 % Big.L ∧ a / 256 % Big.L = b / 256 % Big.L ↔ a = b
  have := Big.hL
  --> this : 1000 ≤ Big.L
  iterate 4 rw [Nat.mod_eq_of_lt (b := Big.L)]
  --> ⊢ a % 256 = b % 256 ∧ a / 256 = b / 256 ↔ a = b
  all_goals omega
pace
lemma pt_nb (hd : d < 4) : pt (Nb 32896 d) = dir d ∧ In 1 (Nb 32896 d) := by interval_cases d <;> norm_num [Nb_d, Dir_d, pt, dir, In]
set_option allowUnsafeReducibility true in attribute [irreducible] pt
lemma In.add (h : In r c) (g : In s x) (k : r + s ≤ 127) : In (r + s) (c + x - 32896) ∧ pt (c + x - 32896) = pt x + pt c := by
  unfold In at *
  --> h : 128 ≤ c % 256 + r ∧ c % 256 ≤ 128 + r ∧ 128 ≤ c / 256 + r ∧ c / 256 ≤ 128 + r
  --> g : 128 ≤ x % 256 + s ∧ x % 256 ≤ 128 + s ∧ 128 ≤ x / 256 + s ∧ x / 256 ≤ 128 + s
  --> ⊢ (128 ≤ (c + x - 32896) % 256 + (r + s) ∧ (c + x - 32896) % 256 ≤ 128 + (r + s) ∧ 128 ≤ (c + x - 32896) / 256 + (r + s) ∧ (c + x - 32896) / 256 ≤ 128 + (r + s)) ∧ pt (c + x - 32896) = pt x + pt c
  have : (c + x - 32896) / 256 + 128 = c / 256 + x / 256 := ω
  exact ⟨ω, by simpa using pt_add x c 32896 (r := c + x - 32896) ω⟩
lemma In.nb (h : In 126 x) (hd : d < 4) : In 127 (Nb x d) ∧ pt (Nb x d) = pt x + dir d := by
  rw [← (pt_nb hd).1, show Nb x d = Nb 32896 d + x - 32896 by rw [Nb_d, Nb_d]; /-> ⊢ x + Dir (d % 8) - 256 = 32896 + Dir (d % 8) - 256 + x - 32896 -/ omega]
  --> ⊢ In 127 (Nb 32896 d + x - 32896) ∧ pt (Nb 32896 d + x - 32896) = pt x + pt (Nb 32896 d)
  exact (pt_nb hd).2.add h le_rfl
pace
lemma In.neg (h : In 31 x) : In 31 (65792 - x) ∧ pt (65792 - x) = -pt x := by
  unfold In at *
  --> h : 128 ≤ x % 256 + 31 ∧ x % 256 ≤ 128 + 31 ∧ 128 ≤ x / 256 + 31 ∧ x / 256 ≤ 128 + 31
  --> ⊢ (128 ≤ (65792 - x) % 256 + 31 ∧ (65792 - x) % 256 ≤ 128 + 31 ∧ 128 ≤ (65792 - x) / 256 + 31 ∧ (65792 - x) / 256 ≤ 128 + 31) ∧ pt (65792 - x) = -pt x
  have : (65792 - x) / 256 + x / 256 = 256 := ω
  exact ⟨ω, by rw [pt_add 32896 32896 x (r := 65792 - x) ω]; /-> ⊢ pt 32896 + (pt 32896 - pt x) = -pt x -/ simp⟩
lemma In.place (hc : In 31 c) (ha : In 31 a) (hp : In 1 p) : In 63 (Place c a g p) ∧ pt (Place c a g p) = put (pt p) (pt a) g (pt c) := by
  have this (r a b c d) (e : r = p + a % 256 + b / 256 * 256 - (c % 256 + d / 256 * 256)) (h : In 31 a ∧ In 31 b ∧ In 31 c ∧ In 31 d) :
      In 63 r ∧ r % 256 + c % 256 = p % 256 + a % 256 ∧ r / 256 + d / 256 = p / 256 + b / 256 := by
    clear hc ha; unfold In at *
    --> hp : 128 ≤ p % 256 + 1 ∧ p % 256 ≤ 128 + 1 ∧ 128 ≤ p / 256 + 1 ∧ p / 256 ≤ 128 + 1
    --> h : (128 ≤ a % 256 + 31 ∧ a % 256 ≤ 128 + 31 ∧ 128 ≤ a / 256 + 31 ∧ a / 256 ≤ 128 + 31) ∧ (128 ≤ b % 256 + 31 ∧ b % 256 ≤ 128 + 31 ∧ 128 ≤ b / 256 + 31 ∧ b / 256 ≤ 128 + 31) ∧ (128 ≤ c % 256 + 31 ∧ c % 256 ≤ 128 + 31 ∧ 128 ≤ c / 256 + 31 ∧ c / 256 ≤ 128 + 31) ∧ 128 ≤ d % 256 + 31 ∧ d % 256 ≤ 128 + 31 ∧ 128 ≤ d / 256 + 31 ∧ d / 256 ≤ 128 + 31
    --> ⊢ (128 ≤ r % 256 + 63 ∧ r % 256 ≤ 128 + 63 ∧ 128 ≤ r / 256 + 63 ∧ r / 256 ≤ 128 + 63) ∧ …
    have : r / 256 + d / 256 = p / 256 + b / 256 := ω
    omega
  obtain ⟨h0, h1, h2⟩ := this _ _ _ _ _ ((Place_d c a g p).trans (if_neg ω[hc.o])) (by split_ifs <;> simp [hc, ha])
  --> h0 : In 63 (Place c a g p)
  --> h1 : Place c a g p % 256 + (if g % 2 = 1 then c else a) % 256 = p % 256 + (if g % 2 = 1 then a else c) % 256
  --> h2 : Place c a g p / 256 + (if g / 2 = 1 then c else a) / 256 = p / 256 + (if g / 2 = 1 then a else c) / 256
  exact ⟨h0, by rw [put_ap, pt_rf g p c a h1 h2]⟩

lemma Enum.eq (h : Enum r S k f) : S = (range k).image (pt <| f ·) :=
  eq_of_subset_of_card_le (fun y hy => by simpa using h.sur y hy) (card_image_le.trans (by simp [h.card]))
pace
lemma Enum.mem (h : Enum r S k f) (y) : y ∈ S ↔ ∃ n < k, pt (f n) = y := by simp [h.eq]
lemma Enum.inj (h : Enum r S k f) : Set.InjOn (pt <| f ·) (range k) := card_image_iff.1 (by rw [← h.eq, h.card, card_range])
@[to_additive] lemma Enum.prod {M} [CommMonoid M] (h : Enum r S k f) (F : Λ → M) : ∏ y ∈ S, F y = ∏ n ∈ range (k), F (pt (f n)) := by rw [h.eq, prod_image h.inj]
lemma Enum.map (h : Enum r S k f) (φ : ℕ → ℕ) (σ : Λ ≃ Λ) (hs : s ≤ 126) (g : ∀ c, In r c → In s (φ c) ∧ pt (φ c) = σ (pt c)) : Enum s (S.image σ) k (mp k φ f) := by
  refine ⟨⟨h.hk, hs, fun i => ?_, fun i => if_neg ω⟩, by simp [h.card], forall_mem_image.2 fun y hy => ?_⟩
  --> i : n✝ < k  ⊢ In s (mp k φ f n✝)
  · rw [mp, if_pos i]; /-> ⊢ In s (φ (f n✝)) -/ exact (g _ (h.inn i)).1
  --> y : Λ;  hy : y ∈ S  ⊢ ∃ n < k, pt (mp k φ f n) = σ y
  obtain ⟨n, i, rfl⟩ := h.sur y hy
  --> n : ℕ;  i : n < k;  hy : pt (f n) ∈ S  ⊢ ∃ n_1 < k, pt (mp k φ f n_1) = σ (pt (f n))
  exact ⟨n, i, by rw [mp, if_pos i, (g _ (h.inn i)).2]⟩
def wset (k w0 w1 w2 w3 w4 w5 w6 : ℕ) := (range k).image (pt <| Get w0 w1 w2 w3 w4 w5 w6 ·)
def wmon (k w0 w1 w2 w3 w4 w5 w6 : ℕ) := ∏ n ∈ range (k), zz (pt (Get w0 w1 w2 w3 w4 w5 w6 n))
pace
lemma Del.three (hk : k ≤ 12) (h : un = if i < k then Swap (Word w0 w1 w2 0 0 0 0 (i / 4)) i w0 else 0)
    (h0 : u0 = if i < k ∧ 0 < k then Down w0 w1 un i 0 else w0) (h1 : u1 = if i < k ∧ 4 < k then Down w1 w2 un i 1 else w1) (h2 : u2 = if i < k ∧ 8 < k then Down w2 0 un i 2 else w2) : Del k i w0 w1 w2 0 0 0 0 u0 u1 u2 0 0 0 0 :=
  .mk h h0 h1 h2 (if_neg ω[hk]).symm (if_neg ω[hk]).symm (if_neg ω[hk]).symm (if_neg ω[hk]).symm
namespace Has
variable (h : Has r S k w0 w1 w2 w3 w4 w5 w6)
include h
lemma cast (h0 : w0 = u0) (h1 : w1 = u1) (h2 : w2 = u2) (h3 : w3 = u3) (h4 : w4 = u4) (h5 : w5 = u5) (h6 : w6 = u6) : Has r S k u0 u1 u2 u3 u4 u5 u6 := by subst h0 h1 h2 h3 h4 h5 h6; /-> ⊢ Has r S k w0 w1 w2 w3 w4 w5 w6 -/ exact h
lemma card : #S = k := by obtain ⟨f, h⟩ := h; /-> f : ℕ → ℕ;  h : Enum r S k f -/ exact h.card
pace
lemma hk : k ≤ 28 := by obtain ⟨f, h⟩ := h; exact h.hk
lemma mono (g : r ≤ s ∧ s ≤ 126 := by decide) : Has s S k w0 w1 w2 w3 w4 w5 w6 := by
  obtain ⟨f, h⟩ := h; /-> f : ℕ → ℕ;  h : Enum r S k f  ⊢ Has s S k (wd f 0) (wd f 1) (wd f 2) (wd f 3) (wd f 4) (wd f 5) (wd f 6) -/ exact ⟨f, ⟨h.hk, g.2, fun i => (h.inn i).mono, h.out⟩, h.card, h.sur⟩
lemma get (g : i < k) : In r (Get w0 w1 w2 w3 w4 w5 w6 i) ∧ pt (Get w0 w1 w2 w3 w4 w5 w6 i) ∈ S := by
  obtain ⟨f, h⟩ := h; rw [h.get g, h.mem]; /-> f : ℕ → ℕ;  h : Enum r S k f  ⊢ In r (f i) ∧ ∃ n < k, pt (f n) = pt (f i) -/ exact ⟨h.inn g, i, g, rfl⟩
@[to_additive] lemma prod {M} [CommMonoid M] (F : Λ → M) : ∏ y ∈ S, F y = ∏ n ∈ range (k), F (pt (Get w0 w1 w2 w3 w4 w5 w6 n)) := by
  obtain ⟨f, h⟩ := h; rw [h.prod]; /-> f : ℕ → ℕ;  h : Enum r S k f  ⊢ ∏ n ∈ range k, F (pt (f n)) = ∏ n ∈ range k, F (pt (Get (wd f 0) (wd f 1) (wd f 2) (wd f 3) (wd f 4) (wd f 5) (wd f 6) n)) -/ exact prod_congr rfl fun i g => by rw [h.get (mem_range.1 g)]
pace
lemma set : wset k w0 w1 w2 w3 w4 w5 w6 = S := by obtain ⟨f, h⟩ := h; rw [h.eq]; /-> f : ℕ → ℕ;  h : Enum r S k f  ⊢ wset k (wd f 0) (wd f 1) (wd f 2) (wd f 3) (wd f 4) (wd f 5) (wd f 6) = image (fun x => pt (f x)) (range k) -/ exact image_congr fun i g => congr_arg pt (h.get (mem_range.1 g))
lemma mon : wmon k w0 w1 w2 w3 w4 w5 w6 = mon S := by rw [mon_eq, h.prod, wmon]
lemma zero : (¬ 0 < k → w0 = 0) ∧ (¬ 4 < k → w1 = 0) ∧ (¬ 8 < k → w2 = 0) ∧ (¬ 12 < k → w3 = 0) ∧ (¬ 16 < k → w4 = 0) ∧ (¬ 20 < k → w5 = 0) ∧ (¬ 24 < k → w6 = 0) ∧ True := by obtain ⟨f, h⟩ := h; /-> f : ℕ → ℕ;  h : Enum r S k f  ⊢ (¬0 < k → wd f 0 = 0) ∧ (¬4 < k → wd f 1 = 0) ∧ (¬8 < k → wd f 2 = 0) ∧ (¬12 < k → wd f 3 = 0) ∧ (¬16 < k → wd f 4 = 0) ∧ (¬20 < k → wd f 5 = 0) ∧ (¬24 < k → wd f 6 = 0) ∧ True -/ exact ⟨fun _ => h.zero ω, fun _ => h.zero ω, fun _ => h.zero ω, fun _ => h.zero ω, fun _ => h.zero ω, fun _ => h.zero ω, fun _ => h.zero ω, trivial⟩
pace
lemma trim (h0 : u0 = if 0 < k then w0 else 0) (h1 : u1 = if 4 < k then w1 else 0) (h2 : u2 = if 8 < k then w2 else 0) (h3 : u3 = if 12 < k then w3 else 0) (h4 : u4 = if 16 < k then w4 else 0) (h5 : u5 = if 20 < k then w5 else 0) (h6 : u6 = if 24 < k then w6 else 0) : Has r S k u0 u1 u2 u3 u4 u5 u6 :=
  h.cast (h0.trans (ite_eq_left_iff.2 fun g => (h.zero.1 g).symm)).symm (h1.trans (ite_eq_left_iff.2 fun g => (h.zero.2.1 g).symm)).symm (h2.trans (ite_eq_left_iff.2 fun g => (h.zero.2.2.1 g).symm)).symm (h3.trans (ite_eq_left_iff.2 fun g => (h.zero.2.2.2.1 g).symm)).symm (h4.trans (ite_eq_left_iff.2 fun g => (h.zero.2.2.2.2.1 g).symm)).symm (h5.trans (ite_eq_left_iff.2 fun g => (h.zero.2.2.2.2.2.1 g).symm)).symm (h6.trans (ite_eq_left_iff.2 fun g => (h.zero.2.2.2.2.2.2.1 g).symm)).symm
lemma three (g : k ≤ 12) : Has r S k w0 w1 w2 0 0 0 0 := h.cast rfl rfl rfl (h.zero.2.2.2.1 ω) (h.zero.2.2.2.2.1 ω) (h.zero.2.2.2.2.2.1 ω) (h.zero.2.2.2.2.2.2.1 ω)
lemma find (hc : In 127 c) (e : Find w0 w1 w2 w3 w4 w5 w6 c = i) : i < k ∧ Get w0 w1 w2 w3 w4 w5 w6 i = c ∨ i = 28 ∧ pt c ∉ S := by
  obtain ⟨f, h⟩ := h
  --> f : ℕ → ℕ;  h : Enum r S k f
  --> e : Find (wd f 0) (wd f 1) (wd f 2) (wd f 3) (wd f 4) (wd f 5) (wd f 6) c = i
  --> ⊢ i < k ∧ Get (wd f 0) (wd f 1) (wd f 2) (wd f 3) (wd f 4) (wd f 5) (wd f 6) i = c ∨ i = 28 ∧ pt c ∉ S
  obtain ⟨h1, h2, h3⟩ := h.sm.find e
  --> h1 : i ≤ 28;  h2 : i < 28 → f i = c;  h3 : ∀ n < i, f n ≠ c
  by_cases g : i < 28
  --> g : i < 28
  · have : i < k := ω[h2 g, h.o i, hc.o]
    exact .inl ⟨this, (h.get this).trans (h2 g)⟩
  --> g : ¬i < 28
  refine .inr ⟨ω, fun m => ?_⟩
  --> m : pt c ∈ S  ⊢ False
  obtain ⟨n, hn, m⟩ := h.sur _ m
  --> n : ℕ;  hn : n < k;  m : pt (f n) = pt c
  exact h3 n ω[h.hk, hn, g] ((pt_inj (h.sm n) ω[hc.o]).1 m)
pace
lemma del (g : Del k i w0 w1 w2 w3 w4 w5 w6 u0 u1 u2 u3 u4 u5 u6) (hi : i < k) : Has r (S.erase (pt (Get w0 w1 w2 w3 w4 w5 w6 i))) (k - 1) u0 u1 u2 u3 u4 u5 u6 := by
  have m := (h.get hi).2
  --> m : pt (Get w0 w1 w2 w3 w4 w5 w6 i) ∈ S
  obtain ⟨f, h⟩ := h
  --> f : ℕ → ℕ;  h : Enum r S k f
  --> g : Del k i (wd f 0) (wd f 1) (wd f 2) (wd f 3) (wd f 4) (wd f 5) (wd f 6) u0 u1 u2 u3 u4 u5 u6
  --> m : pt (Get (wd f 0) (wd f 1) (wd f 2) (wd f 3) (wd f 4) (wd f 5) (wd f 6) i) ∈ S
  --> ⊢ Has r (S.erase (pt (Get (wd f 0) (wd f 1) (wd f 2) (wd f 3) (wd f 4) (wd f 5) (wd f 6) i))) (k - 1) u0 u1 u2 u3 u4 u5 u6
  rw [h.get hi] at m ⊢
  --> m : pt (f i) ∈ S  ⊢ Has r (S.erase (pt (f i))) (k - 1) u0 u1 u2 u3 u4 u5 u6
  have E : Enum r (S.erase (pt (f i))) (k - 1) (swp f i <| · + 1) := by
    refine ⟨⟨ω[h.hk], h.hr, fun _ => h.inn (by split_ifs <;> omega), fun _ => h.out (by split_ifs <;> omega)⟩, by simp [m, h.card], fun y hy => ?_⟩
    --> y : Λ;  hy : y ∈ S.erase (pt (f i))  ⊢ ∃ n < k - 1, pt (swp f i (n + 1)) = y
    obtain ⟨n, hn, rfl⟩ := h.sur y (mem_of_mem_erase hy)
    --> n : ℕ;  hn : n < k;  hy : pt (f n) ∈ S.erase (pt (f i))
    --> ⊢ ∃ n_1 < k - 1, pt (swp f i (n_1 + 1)) = pt (f n)
    have : n ≠ i := by rintro rfl; /-> hi : n < k;  g : Del k n (wd f 0) (wd f 1) (wd f 2) (wd f 3) (wd f 4) (wd f 5) (wd f 6) u0 u1 u2 u3 u4 u5 u6;  m : pt (f n) ∈ S;  hy : pt (f n) ∈ S.erase (pt (f n))  ⊢ False -/ simp at hy
    exact ⟨(if n = 0 then i else n) - 1, by gr [this, hn, hi], congr_arg (pt ∘ f) (by gr [this])⟩
  obtain @⟨un, e, e0, e1, e2, e3, e4, e5, e6⟩ := g
  --> un : ℕ
  --> e : un = if i < k then Swap (Word (wd f 0) (wd f 1) (wd f 2) (wd f 3) (wd f 4) (wd f 5) (wd f 6) (i / 4)) i (wd f 0) else 0
  --> e0 : u0 = if i < k ∧ 0 < k then Down (wd f 0) (wd f 1) un i 0 else wd f 0
  --> e1 : u1 = if i < k ∧ 4 < k then Down (wd f 1) (wd f 2) un i 1 else wd f 1
  --> e2 : u2 = if i < k ∧ 8 < k then Down (wd f 2) (wd f 3) un i 2 else wd f 2
  --> e3 : u3 = if i < k ∧ 12 < k then Down (wd f 3) (wd f 4) un i 3 else wd f 3
  --> e4 : u4 = if i < k ∧ 16 < k then Down (wd f 4) (wd f 5) un i 4 else wd f 4
  --> e5 : u5 = if i < k ∧ 20 < k then Down (wd f 5) (wd f 6) un i 5 else wd f 5
  --> e6 : u6 = if i < k ∧ 24 < k then Down (wd f 6) 0 un i 6 else wd f 6
  rw [if_pos hi, Word_eq, min_eq_left ω[h.hk, hi], h.sm.swap] at e
  --> e : un = wd (swp f i) (i / 4)
  have this (t) : wd (swp f i <| · + 1) t = if i < k ∧ 4 * t < k then Down (wd f t) (wd f (t + 1)) un i t else wd f t := by
    split_ifs with g
    --> g : i < k ∧ 4 * t < k  ⊢ wd (fun x => swp f i (x + 1)) t = Down (wd f t) (wd f (t + 1)) un i t
    · rw [e, h.sm.down]
    --> g : ¬(i < k ∧ 4 * t < k)  ⊢ wd (fun x => swp f i (x + 1)) t = wd f t
    rw [h.zero ω[hi, g], E.zero ω[hi, g]]
  refine (mk _ E).cast ((this 0).trans e0.symm) ((this 1).trans e1.symm) ((this 2).trans e2.symm) ((this 3).trans e3.symm) ((this 4).trans e4.symm) ((this 5).trans e5.symm) ?_
  --> ⊢ wd (fun x => swp f i (x + 1)) 6 = u6
  rw [e6, this, h.zero (t := 6 + 1) h.hk]
lemma partner (hy : In 126 y) (e : i = Partner w0 w1 w2 w3 w4 w5 w6 y s) (g : Del k i w0 w1 w2 w3 w4 w5 w6 u0 u1 u2 u3 u4 u5 u6) :
    (i < k ↔ s < 8 ∧ pt y + dir (s / 2) ∈ S) ∧ Has r (rem1 S (pt y) s) (if i < k then k - 1 else k) u0 u1 u2 u3 u4 u5 u6 := by
  have no (n : ¬ i < k) : Has r S k u0 u1 u2 u3 u4 u5 u6 := by
    obtain ⟨-, rfl, rfl, rfl, rfl, rfl, rfl, rfl⟩ := g; /-> ⊢ Has r S k (if i < k ∧ 0 < k then Down w0 w1 un✝ i 0 else w0) (if i < k ∧ 4 < k then Down w1 w2 un✝ i 1 else w1) (if i < k ∧ 8 < k then Down w2 w3 un✝ i 2 else w2) (if i < k ∧ 12 < k then Down w3 w4 un✝ i 3 else w3) (if i < k ∧ 16 < k then Down w4 w5 un✝ i 4 else w4) (if i < k ∧ 20 < k then Down w5 w6 un✝ i 5 else w5) (if i < k ∧ 24 < k then Down w6 0 un✝ i 6 else w6) -/ simpa only [n, false_and, if_false]
  have := h.hk
  --> this : k ≤ 28
  rw [Partner_d] at e
  --> e : i = if s < 8 then Find w0 w1 w2 w3 w4 w5 w6 (Nb y (s / 2)) else 28
  split_ifs at e with hs; swap
  --> hs : ¬s < 8;  e : i = 28
  · have n : ¬ i < k := ω
    simp [rem1, hs, n, no n]
  --> hs : s < 8;  e : i = Find w0 w1 w2 w3 w4 w5 w6 (Nb y (s / 2))
  obtain ⟨h1, h2⟩ := hy.nb (d := s / 2) ω
  --> h1 : In 127 (Nb y (s / 2));  h2 : pt (Nb y (s / 2)) = pt y + dir (s / 2)
  obtain ⟨n, m⟩ | ⟨n, m⟩ := h.find h1 e.symm
  --> n : i < k;  m : Get w0 w1 w2 w3 w4 w5 w6 i = Nb y (s / 2)
  · simp [rem1, hs, n, ← h2, ← m, h.get n, h.del g n]
  --> n : i = 28;  m : pt (Nb y (s / 2)) ∉ S
  have n : ¬ i < k := ω
  simp [rem1, hs, n, ← h2, m, no n]
lemma pattern (hy : In 126 y) : Pattern k w0 w1 w2 w3 w4 w5 w6 y = ptn S (pt y) := by
  obtain ⟨f, h⟩ := h
  --> f : ℕ → ℕ;  h : Enum r S k f
  --> ⊢ Pattern k (wd f 0) (wd f 1) (wd f 2) (wd f 3) (wd f 4) (wd f 5) (wd f 6) y = ptn S (pt y)
  rw [h.pattern hy, ptn]
  --> ⊢ (∑ d ∈ range 4, ∑ n ∈ range k, if f n = Nb y d then 2 ^ d else 0) = ∑ d ∈ range 4, if pt y + dir d ∈ S then 2 ^ d else 0
  refine sumc fun d hd => ?_
  --> d : ℕ;  hd : d < 4
  --> ⊢ (∑ n ∈ range k, if f n = Nb y d then 2 ^ d else 0) = if pt y + dir d ∈ S then 2 ^ d else 0
  obtain ⟨h1, h2⟩ := hy.nb hd
  --> h1 : In 127 (Nb y d);  h2 : pt (Nb y d) = pt y + dir d
  rw [← sum_ite_eq' S _ fun _ => 2 ^ d, h.sum, ← h2]
  --> ⊢ … = ∑ n ∈ range k, if pt (f n) = pt (Nb y d) then 2 ^ d else 0
  simp only [pt_inj (h.sm _) (show Nb y d < _ from ω[h1.o])]
pace
lemma clash (g : Has s T n c0 c1 c2 c3 c4 c5 c6) : Clash k w0 w1 w2 w3 w4 w5 w6 n c0 c1 c2 c3 c4 c5 c6 = 0 ↔ Disjoint S T := by
  obtain ⟨f, h⟩ := h; obtain ⟨f', g⟩ := g
  --> f : ℕ → ℕ;  h : Enum r S k f;  f' : ℕ → ℕ;  g : Enum s T n f'
  --> ⊢ Clash k (wd f 0) (wd f 1) (wd f 2) (wd f 3) (wd f 4) (wd f 5) (wd f 6) n (wd f' 0) (wd f' 1) (wd f' 2) (wd f' 3) (wd f' 4) (wd f' 5) (wd f' 6) = 0 ↔ Disjoint S T
  rw [h.clash g.1, disjoint_iff_ne, h.eq, g.eq]
  --> ⊢ (∀ i < k, ∀ j < n, f i ≠ f' j) ↔ ∀ a ∈ image (fun x => pt (f x)) (range k), ∀ b ∈ image (fun x => pt (f' x)) (range n), a ≠ b
  simp only [forall_mem_image, mem_range, ne_eq, pt_inj (h.sm _) (g.sm _)]
lemma mov (hx : In r x) (hr : r ≤ 63) : Has (r + r) (S.image (sy (pt x) 0)) k (Mov w0 (k - 0) x) (Mov w1 (k - 4) x) (Mov w2 (k - 8) x) (Mov w3 (k - 12) x) (Mov w4 (k - 16) x) (Mov w5 (k - 20) x) (Mov w6 (k - 24) x) := by
  obtain ⟨f, h⟩ := h
  --> f : ℕ → ℕ;  h : Enum r S k f
  --> ⊢ Has (r + r) (image (⇑(sy (pt x) 0)) S) k (Mov (wd f 0) (k - 0) x) (Mov (wd f 1) (k - 4) x) (Mov (wd f 2) (k - 8) x) (Mov (wd f 3) (k - 12) x) (Mov (wd f 4) (k - 16) x) (Mov (wd f 5) (k - 20) x) (Mov (wd f 6) (k - 24) x)
  have this (t) := (h.mov (x := x) hr ω[hx.o, hr] t).symm
  --> this : ∀ (t : ℕ), wd (mp k (fun x_1 => x_1 + x - 32896) f) t = Mov (wd f t) (k - 4 * t) x
  exact (mk _ (h.map (· + x - 32896) _ ω fun c g => by rw [sy_zero]; exact g.add hx ω)).cast (this 0) (this 1) (this 2) (this 3) (this 4) (this 5) (this 6)
lemma place (hr : r = 31) (ha : In 31 a) (hp : In 1 p) (g) : Has 63 (S.image (put (pt p) (pt a) g)) k (PlaceWord w0 a g p) (PlaceWord w1 a g p) (PlaceWord w2 a g p) (PlaceWord w3 a g p) (PlaceWord w4 a g p) (PlaceWord w5 a g p) (PlaceWord w6 a g p) := by
  obtain ⟨f, h⟩ := h; subst hr
  --> f : ℕ → ℕ;  h : Enum 31 S k f
  --> ⊢ Has 63 (image (⇑(put (pt p) (pt a) g)) S) k (PlaceWord (wd f 0) a g p) (PlaceWord (wd f 1) a g p) (PlaceWord (wd f 2) a g p) (PlaceWord (wd f 3) a g p) (PlaceWord (wd f 4) a g p) (PlaceWord (wd f 5) a g p) (PlaceWord (wd f 6) a g p)
  simp only [h.place]
  --> ⊢ Has 63 (image (⇑(put (pt p) (pt a) g)) S) k (wd (mp k (fun x => Place x a g p) f) 0) (wd (mp k (fun x => Place x a g p) f) 1) (wd (mp k (fun x => Place x a g p) f) 2) (wd (mp k (fun x => Place x a g p) f) 3) (wd (mp k (fun x => Place x a g p) f) 4) (wd (mp k (fun x => Place x a g p) f) 5) (wd (mp k (fun x => Place x a g p) f) 6)
  exact mk _ (h.map _ _ ω fun c g => g.place ha hp)
pace
lemma cat (g : Has r T n c0 c1 c2 c3 c4 c5 c6) (hd : Disjoint S T) (hn : k + n ≤ 28) :
    Has r (S ∪ T) (k + n) (Cat w0 0 0 0 0 0 0 n c0) (Cat w1 w0 0 0 0 0 0 n c1) (Cat w2 w1 w0 0 0 0 0 n c2) (Cat w3 w2 w1 w0 0 0 0 n c3) (Cat w4 w3 w2 w1 w0 0 0 n c4) (Cat w5 w4 w3 w2 w1 w0 0 n c5) (Cat w6 w5 w4 w3 w2 w1 w0 n c6) := by
  obtain ⟨f, h⟩ := h; obtain ⟨f', g⟩ := g
  --> f : ℕ → ℕ;  h : Enum r S k f;  f' : ℕ → ℕ;  g : Enum r T n f'  ⊢ (long)
  have e (i) : app n f' f i = if n ≤ i then f (i - n) else f' i := by by_cases k : n ≤ i <;> simp [app, k, g.out]
  have E : Enum r (S ∪ T) (k + n) (app n f' f) := by
    refine ⟨⟨hn, h.hr, fun _ => ?_, fun _ => by rw [e, if_pos ω, h.out ω]⟩, by simp [hd, h.card, g.card], fun y hy => ?_⟩
    --> x✝ : n✝ < k + n  ⊢ In r (app n f' f n✝)
    · rw [e]; split_ifs; /-> h✝ : n ≤ n✝  ⊢ In r (f (n✝ - n)) -/ exacts [h.inn ω, g.inn ω]
    --> y : Λ;  hy : y ∈ S ∪ T  ⊢ ∃ n_1 < k + n, pt (app n f' f n_1) = y
    rw [mem_union, h.mem, g.mem] at hy
    --> hy : (∃ n < k, pt (f n) = y) ∨ ∃ n_1 < n, pt (f' n_1) = y
    obtain ⟨i, hi, rfl⟩ | ⟨i, hi, rfl⟩ := hy
    --> i : ℕ;  hi : i < k  ⊢ ∃ n_1 < k + n, pt (app n f' f n_1) = pt (f i)
    exacts [⟨i + n, ω, by simp [e]⟩, ⟨i, ω, by rw [e, if_neg ω]⟩]
  have this (t) (ht) := ((h.sm.cat (n := n) (g := f') (or_iff_not_imp_left.2 fun _ => funext fun _ => h.out ω) t).resolve_right ht).symm
  --> this : ∀ (t : ℕ), ¬6 < t → wd (app n f' f) t = Cat (if 0 ≤ t then wd f (t - 0) else 0) (if 1 ≤ t then wd f (t - 1) else 0) (if 2 ≤ t then wd f (t - 2) else 0) (if 3 ≤ t then wd f (t - 3) else 0) (if 4 ≤ t then wd f (t - 4) else 0) (if 5 ≤ t then wd f (t - 5) else 0) (if 6 ≤ t then wd f (t - 6) else 0) n (wd f' t)
  --> ⊢ (long)
  apply (mk _ E).cast <;> rw [this _ (by decide)] <;> simp
end Has
lemma Has.nil : Has 63 ∅ 0 0 0 0 0 0 0 0 := by simpa [wd] using Has.mk (r := 63) (S := ∅) (k := 0) 0 ⟨⟨ω, ω, ω, fun _ => rfl⟩, rfl, by simp⟩
lemma ptn_erase (y) : ptn (S.erase y) y = ptn S y := by simp [ptn]
pace
lemma Has.fac_mon (h : Has r S k w0 w1 w2 w3 w4 w5 w6) : fac kd d (_root_.mon S) = (4⁻¹ : ℝ) • ∑ r ∈ range (k * 4), facm kd d S (pt (Get w0 w1 w2 w3 w4 w5 w6 (r / 4))) (r % 4) := by
  rw [_root_.fac_mon, h.sum, sum_mulr]
  --> ⊢ 4⁻¹ • ∑ n ∈ range k, ∑ g ∈ range 4, facm kd d S (pt (Get w0 w1 w2 w3 w4 w5 w6 n)) g = 4⁻¹ • ∑ i ∈ range k, ∑ p ∈ range 4, facm kd d S (pt (Get w0 w1 w2 w3 w4 w5 w6 ((4 * i + p) / 4))) ((4 * i + p) % 4)
  exact congr_arg _ (sumc fun i _ => sumc fun g _ => by congr <;> omega)
lemma Has.fac (h : Has 31 S k w0 w1 w2 w3 w4 w5 w6) (hi : i < k) (hg : g < 4) (hk : kd < 3) (hd : d < 4) (e : Fac k w0 w1 w2 w3 w4 w5 w6 i g kd d 7 = m) :
    m = 0 ∧ facm kd d S (pt (Get w0 w1 w2 w3 w4 w5 w6 i)) g = 0 ∨ m ≠ 0 ∧ m ≤ k ∧ ∃ T, Has 63 T (m - 1) (Fac k w0 w1 w2 w3 w4 w5 w6 i g kd d 0) (Fac k w0 w1 w2 w3 w4 w5 w6 i g kd d 1) (Fac k w0 w1 w2 w3 w4 w5 w6 i g kd d 2) (Fac k w0 w1 w2 w3 w4 w5 w6 i g kd d 3) (Fac k w0 w1 w2 w3 w4 w5 w6 i g kd d 4) (Fac k w0 w1 w2 w3 w4 w5 w6 i g kd d 5) (Fac k w0 w1 w2 w3 w4 w5 w6 i g kd d 6) ∧ facm kd d S (pt (Get w0 w1 w2 w3 w4 w5 w6 i)) g = _root_.mon T := by
  obtain ⟨ha, hm⟩ := h.get hi
  --> ha : In 31 (Get w0 w1 w2 w3 w4 w5 w6 i);  hm : pt (Get w0 w1 w2 w3 w4 w5 w6 i) ∈ S
  subst e
  --> ⊢ Fac k w0 w1 w2 w3 w4 w5 w6 i g kd d 7 = 0 ∧ … ∨ Fac k w0 w1 w2 w3 w4 w5 w6 i g kd d 7 ≠ 0 ∧ Fac k w0 w1 w2 w3 w4 w5 w6 i g kd d 7 ≤ k ∧ ∃ T, Has 63 T (Fac k w0 w1 w2 w3 w4 w5 w6 i g kd d 7 - 1) … … … … … … … ∧ …
  have := Fac_d k w0 w1 w2 w3 w4 w5 w6 i g kd d; revert this; lets; intro F
  --> a : ℕ;  a_ : a = Get w0 w1 w2 w3 w4 w5 w6 i;  un : ℕ
  --> un_ : un = if i < k then Swap (Word w0 w1 w2 w3 w4 w5 w6 (i / 4)) i w0 else 0;  u0 : ℕ
  --> u0_ : u0 = if i < k ∧ 0 < k then Down w0 w1 un i 0 else w0;  u1 : ℕ
  --> u1_ : u1 = if i < k ∧ 4 < k then Down w1 w2 un i 1 else w1;  u2 : ℕ
  --> u2_ : u2 = if i < k ∧ 8 < k then Down w2 w3 un i 2 else w2;  u3 : ℕ
  --> u3_ : u3 = if i < k ∧ 12 < k then Down w3 w4 un i 3 else w3;  u4 : ℕ
  --> u4_ : u4 = if i < k ∧ 16 < k then Down w4 w5 un i 4 else w4;  u5 : ℕ
  --> u5_ : u5 = if i < k ∧ 20 < k then Down w5 w6 un i 5 else w5;  u6 : ℕ
  --> u6_ : u6 = if i < k ∧ 24 < k then Down w6 0 un i 6 else w6;  y : ℕ
  --> y_ : y = Partner u0 u1 u2 u3 u4 u5 u6 a (if kd < 3 then 2 * ((d + 2 * (kd + if d % 2 = 1 then g / 2 else g)) % 4) else 8)
  --> vn : ℕ;  vn_ : vn = if y < k - 1 then Swap (Word u0 u1 u2 u3 u4 u5 u6 (y / 4)) y u0 else 0;  v0 : ℕ
  --> v0_ : v0 = if y < k - 1 ∧ 0 < k - 1 then Down u0 u1 vn y 0 else u0;  v1 : ℕ
  --> v1_ : v1 = if y < k - 1 ∧ 4 < k - 1 then Down u1 u2 vn y 1 else u1;  v2 : ℕ
  --> v2_ : v2 = if y < k - 1 ∧ 8 < k - 1 then Down u2 u3 vn y 2 else u2;  v3 : ℕ
  --> v3_ : v3 = if y < k - 1 ∧ 12 < k - 1 then Down u3 u4 vn y 3 else u3;  v4 : ℕ
  --> v4_ : v4 = if y < k - 1 ∧ 16 < k - 1 then Down u4 u5 vn y 4 else u4;  v5 : ℕ
  --> v5_ : v5 = if y < k - 1 ∧ 20 < k - 1 then Down u5 u6 vn y 5 else u5;  v6 : ℕ
  --> v6_ : v6 = if y < k - 1 ∧ 24 < k - 1 then Down u6 0 vn y 6 else u6
  --> F : ∀ (t : ℕ), Fac k w0 w1 w2 w3 w4 w5 w6 i g kd d t = if t < 7 then PlaceWord (Word v0 v1 v2 v3 v4 v5 v6 t) a g (if kd = 1 then Nb 32896 d else 32896) else if y < k - 1 then if kd = 2 then k - 1 else 0 else if kd = 2 then 0 else k
  obtain ⟨h1, h2⟩ := (h.del (.mk un_ u0_ u1_ u2_ u3_ u4_ u5_ u6_) hi).partner (a_ ▸ ha.mono) y_ (.mk vn_ v0_ v1_ v2_ v3_ v4_ v5_ v6_)
  --> h1 : y < k - 1 ↔ (if kd < 3 then 2 * ((d + 2 * (kd + if d % 2 = 1 then g / 2 else g)) % 4) else 8) < 8 ∧ pt a + dir ((if kd < 3 then 2 * ((d + 2 * (kd + if d % 2 = 1 then g / 2 else g)) % 4) else 8) / 2) ∈ S.erase (pt (Get w0 w1 w2 w3 w4 w5 w6 i))
  --> h2 : Has 31 (rem1 (S.erase (pt (Get w0 w1 w2 w3 w4 w5 w6 i))) (pt a) (if kd < 3 then 2 * ((d + 2 * (kd + if d % 2 = 1 then g / 2 else g)) % 4) else 8)) (if y < k - 1 then k - 1 - 1 else k - 1) v0 v1 v2 v3 v4 v5 v6
  clear un_ u0_ u1_ u2_ u3_ u4_ u5_ u6_ vn_ v0_ v1_ v2_ v3_ v4_ v5_ v6_ y_
  rw [← a_] at ha hm h1 h2 ⊢
  --> hm : pt a ∈ S;  ha : In 31 a;  h1 : y < k - 1 ↔ … ∧ … ∈ S.erase (pt a)
  --> h2 : Has 31 (rem1 (S.erase (pt a)) (pt a) …) … v0 v1 v2 v3 v4 v5 v6
  --> ⊢ … ∧ facm kd d S (pt a) g = 0 ∨ … ∧ … ∧ ∃ T, … ∧ facm kd d S (pt a) g = _root_.mon T
  obtain ⟨p1, p2⟩ : In 1 (if kd = 1 then Nb 32896 d else 32896) ∧ pt (if kd = 1 then Nb 32896 d else 32896) = if kd = 1 then dir d else 0 := by
    split_ifs; /-> h✝ : kd = 1  ⊢ In 1 (Nb 32896 d) ∧ pt (Nb 32896 d) = dir d -/ exacts [(pt_nb hd).symm, by simp [In]]
  replace h2 := h2.place rfl ha p1 g
  rw [p2] at h2; unfold facm
  --> ⊢ … ∧ (part kd 0 (dir d)) (_root_.mon (image (⇑(put (if kd = 1 then dir d else 0) (pt a) g)) S)) = 0 ∨ … ∧ … ∧ ∃ T, … ∧ (part kd 0 (dir d)) (_root_.mon (image (⇑(put (if kd = 1 then dir d else 0) (pt a) g)) S)) = _root_.mon T
  generalize he : (d + 2 * (kd + if d % 2 = 1 then g / 2 else g)) % 4 = e at h1 h2
  --> e : ℕ;  he : (d + 2 * (kd + if d % 2 = 1 then g / 2 else g)) % 4 = e
  --> h1 : y < k - 1 ↔ (if kd < 3 then 2 * e else 8) < 8 ∧ pt a + dir ((if kd < 3 then 2 * e else 8) / 2) ∈ S.erase (pt a)
  generalize hσ : put _ _ g = σ at h2 ⊢
  --> σ : Λ ≃ Λ;  hσ : put (if kd = 1 then dir d else 0) (pt a) g = σ
  --> ⊢ … ∧ (part kd 0 (dir d)) (_root_.mon (image (⇑σ) S)) = 0 ∨ … ∧ … ∧ ∃ T, … ∧ (part kd 0 (dir d)) (_root_.mon (image (⇑σ) S)) = _root_.mon T
  have s1 : σ (pt a) = if kd = 1 then dir d else 0 := by simp [← hσ, put_ap]
  have s2 : σ (pt a + dir e) = if kd = 1 then 0 else dir d := by
    have : rf g * dir e = if kd = 1 then -dir d else dir d := by
      subst he; clear * - hg hk hd
      --> ⊢ rf g * dir ((d + 2 * (kd + if d % 2 = 1 then g / 2 else g)) % 4) = if kd = 1 then -dir d else dir d
      interval_cases g <;> interval_cases kd <;> interval_cases d <;> simp [rf, dir]
    rw [← hσ, put_ap, add_sub_cancel_left, this]; /-> ⊢ ((if kd = 1 then dir d else 0) + if kd = 1 then -dir d else dir d) = if kd = 1 then 0 else dir d -/ split_ifs <;> simp
  simp [hk, rem1, show 2 * e < 8 from ω[he]] at h1 h2
  --> h1 : y < k - 1 ↔ pt a + dir e ∈ S
  rw [← σ.injective.mem_finset_image] at hm h1
  --> hm : σ (pt a) ∈ image (⇑σ) S;  h1 : y < k - 1 ↔ σ (pt a + dir e) ∈ image (⇑σ) S
  simp only [image_erase σ.injective, s1, s2] at h2 hm h1
  --> hm : (if kd = 1 then dir d else 0) ∈ image (⇑σ) S
  --> h1 : y < k - 1 ↔ (if kd = 1 then 0 else dir d) ∈ image (⇑σ) S
  simp only [F, Word_d, Nat.reduceLT, Nat.reduceEqDiff, ↓reduceIte, part_mon dir_ne']
  clear * - h1 h2 hm hk hi
  by_cases hy : y < k - 1 <;> interval_cases kd <;> simp [hy, -mem_image] at h1 h2 hm <;> simp [hy, h1, hm, -mem_image, -erase_eq_of_notMem]
  --> hy : y < k - 1;  hk : 2 < 3;  h1 : dir d ∈ image (⇑σ) S
  --> h2 : Has 63 (((image (⇑σ) S).erase 0).erase (dir d)) (k - 1 - 1) (PlaceWord v0 a g 32896) (PlaceWord v1 a g 32896) (PlaceWord v2 a g 32896) (PlaceWord v3 a g 32896) (PlaceWord v4 a g 32896) (PlaceWord v5 a g 32896) (PlaceWord v6 a g 32896)
  --> hm : 0 ∈ image (⇑σ) S
  --> ⊢ k - 1 = 0 ∧ _root_.mon (((image (⇑σ) S).erase 0).erase (dir d)) = 0 ∨ ¬k - 1 = 0 ∧ ∃ T, Has 63 T (k - 1 - 1) (PlaceWord v0 a g 32896) (PlaceWord v1 a g 32896) (PlaceWord v2 a g 32896) (PlaceWord v3 a g 32896) (PlaceWord v4 a g 32896) (PlaceWord v5 a g 32896) (PlaceWord v6 a g 32896) ∧ _root_.mon (((image (⇑σ) S).erase 0).erase (dir d)) = _root_.mon T
  all_goals (try right); exact ⟨ω, _, h2, by simp only [erase_right_comm]⟩

lemma of_ok (h : Bad k w0 w1 w2 w3 w4 w5 w6 r = 0) (hk : k ≤ 28) (hr : r ≤ 126) : if Dups k w0 w1 w2 w3 w4 w5 w6 = 0 then Has r (wset k w0 w1 w2 w3 w4 w5 w6) k w0 w1 w2 w3 w4 w5 w6 else wmon k w0 w1 w2 w3 w4 w5 w6 = 0 := by
  obtain ⟨f, rfl, rfl, rfl, rfl, rfl, rfl, rfl, H⟩ := of_Bad h hk hr; clear h; rename' H => h
  --> f : ℕ → ℕ;  h : Lst r k f
  --> ⊢ if Dups k (wd f 0) (wd f 1) (wd f 2) (wd f 3) (wd f 4) (wd f 5) (wd f 6) = 0 then Has r (wset k (wd f 0) (wd f 1) (wd f 2) (wd f 3) (wd f 4) (wd f 5) (wd f 6)) k (wd f 0) (wd f 1) (wd f 2) (wd f 3) (wd f 4) (wd f 5) (wd f 6) else wmon k (wd f 0) (wd f 1) (wd f 2) (wd f 3) (wd f 4) (wd f 5) (wd f 6) = 0
  split_ifs with g <;> rw [h.dups] at g
  --> g : ∀ n < k, ∀ i < n, f i ≠ f n
  --> ⊢ Has r (wset k (wd f 0) (wd f 1) (wd f 2) (wd f 3) (wd f 4) (wd f 5) (wd f 6)) k (wd f 0) (wd f 1) (wd f 2) (wd f 3) (wd f 4) (wd f 5) (wd f 6)
  · have : Has r ((range k).image (pt <| f ·)) k _ _ _ _ _ _ _ := ⟨f, h, (card_image_of_injOn fun i hi j hj e => ?_).trans (card_range _), fun _ => by simp⟩
    --> this : Has r (image (fun x => pt (f x)) (range k)) k (wd f 0) (wd f 1) (wd f 2) (wd f 3) (wd f 4) (wd f 5) (wd f 6)
    · rwa [this.set]
    --> i : ℕ;  hi : i ∈ ↑(range k);  j : ℕ;  hj : j ∈ ↑(range k);  e : pt (f i) = pt (f j)  ⊢ i = j
    gr [g, mem_range.1 hi, mem_range.1 hj, (pt_inj (h.sm i) (h.sm j)).1 e]
  --> g : ¬∀ n < k, ∀ i < n, f i ≠ f n
  --> ⊢ wmon k (wd f 0) (wd f 1) (wd f 2) (wd f 3) (wd f 4) (wd f 5) (wd f 6) = 0
  push Not at g
  --> g : ∃ n < k, ∃ i < n, f i = f n
  obtain ⟨n, hn, i, hi, e⟩ := g
  --> n : ℕ;  hn : n < k;  i : ℕ;  hi : i < n;  e : f i = f n
  rw [wmon, ← prod_sdiff (s₁ := {i, n}) (by gr [hn, hi]), prod_pair hi.ne, h.get hn, h.get ω, e]; /-> ⊢ (∏ x ∈ range k \ {i, n}, zz (pt (Get (wd f 0) (wd f 1) (wd f 2) (wd f 3) (wd f 4) (wd f 5) (wd f 6) x))) * (zz (pt (f n)) * zz (pt (f n))) = 0 -/ simp

variable {A A' : ℕ → ℕ}
def rset (A : ℕ → ℕ) (b : ℕ) := wset (A (b) % 16) (A (b + 2)) (if 4 < A (b) % 16 then A (b + 3) else 0) (if 8 < A (b) % 16 then A (b + 4) else 0) 0 0 0 0
def rmon (A : ℕ → ℕ) (b : ℕ) := wmon (A (b) % 16) (A (b + 2)) (if 4 < A (b) % 16 then A (b + 3) else 0) (if 8 < A (b) % 16 then A (b + 4) else 0) 0 0 0 0
def Good (r : ℕ) (A : ℕ → ℕ) (b : ℕ) := A b % 16 ≤ 12 ∧ Has r (rset A b) (A (b) % 16) (A (b + 2)) (if 4 < A (b) % 16 then A (b + 3) else 0) (if 8 < A (b) % 16 then A (b + 4) else 0) 0 0 0 0
pace
lemma Good.mon (h : Good r A b) : rmon A b = mon (rset A b) := h.2.mon
lemma Good.has (h : Good r A b) (hk : k = A b % 16) (h0 : w0 = A (b + 2)) (h1 : w1 = if 4 < k then A (b + 3) else 0) (h2 : w2 = if 8 < k then A (b + 4) else 0) :
    Has r (rset A b) k w0 w1 w2 0 0 0 0 := by subst hk h0 h1 h2; /-> ⊢ Has r (rset A b) (A b % 16) (A (b + 2)) (if 4 < A b % 16 then A (b + 3) else 0) (if 8 < A b % 16 then A (b + 4) else 0) 0 0 0 0 -/ exact h.2
lemma norm_prod_zz (f : ℕ → Λ) : ‖∏ n ∈ range (k), zz (f n)‖ ≤ 1 := (Finset.norm_prod_le _ _).trans (by simp)
pace
lemma norm_rmon : ‖rmon A b‖ ≤ 1 := norm_prod_zz _
lemma same (h : A b = A' a) (g : ∀ f < 5, 2 ≤ f → A (b + f) = A' (a + f)) : rmon A b = rmon A' a ∧ ∀ r, Good r A b ↔ Good r A' a := by
  simp [rmon, Good, rset, h, g]
lemma rmon_eq (h : A b % 16 ≤ 12) : rmon A b = ∏ n ∈ range (A b % 16), zz (pt (Dig (A (b + 2 + n / 4)) n)) := prodc fun n hn => by
  --> ⊢ zz (pt (Get (A (b + 2)) (if 4 < A b % 16 then A (b + 3) else 0) (if 8 < A b % 16 then A (b + 4) else 0) 0 0 0 0 n)) = zz (pt (Dig (A (b + 2 + n / 4)) n))
  have : n / 4 < 3 := ω
  rw [Get_d, Word_d]; congr 3
  --> ⊢ (if n / 4 < 2 then if n / 4 = 0 then A (b + 2) else if 4 < A b % 16 then A (b + 3) else 0 else if n / 4 < 3 then if 8 < A b % 16 then A (b + 4) else 0 else if n / 4 < 4 then 0 else if n / 4 < 5 then 0 else if n / 4 < 6 then 0 else 0) = A (b + 2 + n / 4)
  interval_cases e : n / 4 <;> simp <;> omega
pace
lemma Has.rmon (h : Has r S k (A (b + 2)) (A (b + 3)) (A (b + 4)) w3 w4 w5 w6) (e : A b % 16 = k) (hk : k ≤ 12) : Good r A b ∧ rmon A b = _root_.mon S := by
  subst e
  --> h : Has r S (A b % 16) (A (b + 2)) (A (b + 3)) (A (b + 4)) w3 w4 w5 w6;  hk : A b % 16 ≤ 12
  have : Has r S (A (b) % 16) (A (b + 2)) (if 4 < A (b) % 16 then A (b + 3) else 0) (if 8 < A (b) % 16 then A (b + 4) else 0) 0 0 0 0 := (h.three hk).cast rfl (left_eq_ite_iff.2 h.zero.2.1) (left_eq_ite_iff.2 h.zero.2.2.1) rfl rfl rfl rfl
  exact ⟨⟨hk, by rwa [rset, this.set]⟩, this.mon⟩
attribute [irreducible] wset wmon rset rmon

end Numerics
end
end

section -- G.Arith

noncomputable section
set_option autoImplicit false set_option maxHeartbeats 400000 set_option maxRecDepth 1500 open Finset
namespace Numerics
variable {a b c i n m p : ℕ}
def sg (v : ℕ) : ℝ := (-1) ^ v
pace
lemma sg_add : sg (a + b) = sg a * sg b := pow_add ..
@[simp] lemma sg_mod : sg (a % 2) = sg a := (neg_one_pow_eq_pow_mod_two _).symm
lemma sg_eq : sg a = if a % 2 = 1 then -1 else 1 := by rw [← sg_mod]; /-> ⊢ sg (a % 2) = if a % 2 = 1 then -1 else 1 -/ obtain h | h := a.mod_two_eq_zero_or_one <;> simp [h, sg]
attribute [irreducible] sg
lemma sg_congr (h : a % 2 = b % 2) : sg a = sg b := by simp only [sg_eq, h]
@[simp] lemma abs_sg : |sg a| = 1 := by simp [sg]
@[simp] lemma sg_sq : sg a * sg a = 1 := by simp [sg, ← mul_pow]
pace
lemma Sv_eq : Sv a = sg a * (a / 2 : ℕ) := by simp [Sv_d, sg_eq]
@[simp] lemma Sv_zero : Sv 0 = 0 := by simp [Sv_eq]
lemma abs_Sv : |Sv a| = (a / 2 : ℕ) := by simp [Sv_eq]
lemma Sv_of (h : a = 2 * n + b % 2) : Sv a = sg b * n := by rw [Sv_eq, sg_congr (b := b) ω, show a / 2 = n from ω]
pace
lemma Sv_Diff : Sv (Diff p n) = p - n := by
  obtain h | h := lt_or_ge p n
  --> h : p < n
  · rw [Sv_of (n := n - p) (b := 1)] <;> simp [Diff_d, h, h.le, sg]
  --> h : n ≤ p
  · rw [Sv_of (n := p - n) (b := 0)] <;> simp [Diff_d, h, sg]
lemma Sv_Add : Sv (Add a b) = Sv a + Sv b := by
  rw [Add_d, Sv_Diff]
  --> ⊢ ↑(a / 2 * (1 - a % 2) + b / 2 * (1 - b % 2)) - ↑(a / 2 * (a % 2) + b / 2 * (b % 2)) = Sv a + Sv b
  obtain h | h := a.mod_two_eq_zero_or_one <;> obtain g | g := b.mod_two_eq_zero_or_one <;> simp [h, g, Sv_d] <;> ring
lemma Sel_eq : Sel c a b = if c % 2 = 1 then b else a := by obtain h | h := c.mod_two_eq_zero_or_one <;> simp [h, Sel_d]
pace
lemma Mulmid_eq (a b) : a * b / 2147483648 = a / 2147483648 * (b / 2147483648) * 2147483648 + Mulmid a b := by
  have this (K) (h : 0 < K) : a * b / K = a / K * (b / K) * K + (a / K * (b % K) + a % K * (b / K) + a % K * (b % K) / K) := by
    rw [← add_assoc, ← Nat.mul_add_div h]; nth_rw 1 [← a.div_add_mod K, ← b.div_add_mod K]; congr 1; /-> ⊢ (K * (a / K) + a % K) * (K * (b / K) + b % K) = K * (a / K * (b / K) * K + (a / K * (b % K) + a % K * (b / K))) + a % K * (b % K) -/ ring
  rw [Mulmid_d, this _ ω]
lemma Mulhi_eq : Mulhi a b = a * b / 4611686018427387904 := by rw [Mulhi_d]; /-> ⊢ a / 2147483648 * (b / 2147483648) + Mulmid a b / 2147483648 = a * b / 4611686018427387904 -/ om [Mulmid_eq a b]
lemma MulP_eq : (MulP a b : ZMod 2305843009213693951) = a * b := by
  have this (K) : a * b = a / K * (b / K) * K * K + (a / K * (b % K) + a % K * (b / K)) * K + a % K * (b % K) := by
    nth_rw 1 [← a.div_add_mod K, ← b.div_add_mod K]; /-> ⊢ (K * (a / K) + a % K) * (K * (b / K) + b % K) = … -/ ring
  rw [← Nat.cast_mul, ZMod.natCast_eq_natCast_iff', MulP_d]; lets; /-> m : ℕ;  m_ : m = a / 2147483648 * (b % 2147483648) + a % 2147483648 * (b / 2147483648);  s : ℕ;  s_ : s = 2 * (a / 2147483648 * (b / 2147483648)) + m / 1073741824 + m % 1073741824 * 2147483648 + a % 2147483648 * (b % 2147483648)  ⊢ (s / 2305843009213693952 + s % 2305843009213693952) % 2305843009213693951 = a * b % 2305843009213693951 -/ om [this 2147483648, m_, s_]
pace
lemma long_div (a m c p : ℕ) : a / p * m + (a % p * m + c) / p = (a * m + c) / p := by
  obtain rfl | h := p.eq_zero_or_pos
  --> ⊢ a / 0 * m + (a % 0 * m + c) / 0 = (a * m + c) / 0
  · simp
  --> h : p > 0
  rw [← Nat.mul_add_div h]; nth_rw 3 [← a.div_add_mod p]; congr 1; /-> ⊢ p * (a / p * m) + (a % p * m + c) = (p * (a / p) + a % p) * m + c -/ ring
lemma LongDiv_eq : LongDiv a m p = a * m / p := by simpa [LongDiv_d] using long_div a m 0 p
lemma Odds_eq : Odds b c p = 2 * (b / 2 * c / (2147483648 * p)) + b % 2 := by
  simp only [Odds_d, long_div, Mulhi_eq, ← Nat.div_div_eq_div_mul]
  --> ⊢ 2 * ((b / 2 * c / 4611686018427387904 * 2147483648 + Mulmid (b / 2) c % 2147483648) / p) + b % 2 = 2 * (b / 2 * c / 2147483648 / p) + b % 2
  rw [show _ * 2147483648 + _ % _ = b / 2 * c / 2147483648 from ω[Mulmid_eq (b / 2) c]]
pace
lemma Sv_Times : Sv (Times b c) = Sv b * sg c := by rw [Sv_of (n := b / 2) (b := b + c) (by rw [Times_d]; omega), Sv_eq, sg_add]; /-> ⊢ sg b * sg c * ↑(b / 2) = sg b * ↑(b / 2) * sg c -/ ring
lemma Times_half : Times b c / 2 = b / 2 := by rw [Times_d]; /-> ⊢ (b / 2 * 2 + (b % 2 + c % 2) % 2) / 2 = b / 2 -/ omega
lemma cum {C f : ℕ → ℕ} (h : ∀ i, C i = if i = 0 then 0 else (C (i - 1) + f (i - 1)) % 9223372036854775808) (g : ∑ t ∈ range (n), f (i + t) < 9223372036854775808) :
    Gap (C i) (C (i + n)) = ∑ t ∈ range (n), f (i + t) := by
  have this (i) : C i = (∑ t ∈ range (i), f t) % 9223372036854775808 := by
    induction' i with i ih <;> rw [h]
    --> g : ∑ t ∈ range n, f (i + t) < 9223372036854775808
    --> ⊢ (if 0 = 0 then 0 else (C (0 - 1) + f (0 - 1)) % 9223372036854775808) = (∑ t ∈ range 0, f t) % 9223372036854775808
    · simp
    --> ih : C i = (∑ t ∈ range i, f t) % 9223372036854775808
    --> ⊢ (if i + 1 = 0 then 0 else (C (i + 1 - 1) + f (i + 1 - 1)) % 9223372036854775808) = (∑ t ∈ range (i + 1), f t) % 9223372036854775808
    simp [ih, sum_range_succ, sum_range_zero]
  rw [Gap_d, this, this, sum_range_add]; /-> ⊢ ((∑ x ∈ range i, f x + ∑ x ∈ range n, f (i + x)) % 9223372036854775808 + 9223372036854775808 - (∑ t ∈ range i, f t) % 9223372036854775808) % 9223372036854775808 = ∑ t ∈ range n, f (i + t) -/ omega
pace
lemma floor_err (a : ℕ) (h : p ≠ 0) : ∃ e : ℝ, |e| ≤ 1 ∧ (a / p : ℕ) = a / p - e :=
  ⟨_, by rw [Int.abs_fract]; exact (Int.fract_lt_one (a / p : ℝ)).le, by rw [← Nat.floor_div_eq_div (K := ℝ), natCast_floor_eq_intCast_floor pos!]; /-> ⊢ ↑⌊↑a / ↑p⌋ = ↑a / ↑p - Int.fract (↑a / ↑p) -/ simp⟩
lemma ite_one {p : Prop} [Decidable p] : (if p then a else 0) = 1 ↔ p ∧ a = 1 := by simp [ite_eq_iff]

end Numerics
end
end

section -- G.Merge


noncomputable section
set_option autoImplicit false set_option maxHeartbeats 400000 set_option maxRecDepth 1500 open Finset
/-! Merging equal monomials, once for factors and once for their products. -/
namespace Numerics
variable [Big] [OK]
variable {a b c d e g i j k l m n o p q r s t v w x y it lo cn kd kk row pat nest w0 w1 w2 w3 w4 w5 w6 u0 u1 u2 u3 u4 u5 u6 v0 v1 v2 v3 v4 v5 v6 c0 c1 c2 c3 c4 c5 c6 d0 d1 d2 d3 d4 d5 d6 z0 z1 z2 z3 z4 z5 z6 : ℕ} {S T C : Finset Λ}
pace
lemma perm {s ok key : ℕ → ℕ} (h : (∀ p < m, s p % 67108864 < n ∧ ok (s p % 67108864) = 1 ∧ key (s p % 67108864) = s p ∧ (p = 0 ∨ s (p - 1) < s p)) ∧ ∑ r ∈ range (n), (if ok r = 1 then 1 else 0) = m)
    (F : ℕ → B) : ∑ p ∈ range (m), F (s p % 67108864) = ∑ r ∈ range (n), if ok r = 1 then F r else 0 := by
  have this (p q) (g : p < q) (hq : q < m) : s p < s q := by
    induction' q with q ih
    --> g : p < 0;  hq : 0 < m  ⊢ s p < s 0
    · omega
    --> ih : p < q → q < m → s p < s q;  g : p < q + 1;  hq : q + 1 < m  ⊢ s p < s (q + 1)
    gr [(h.1 _ hq).2.2.2, ih, g, hq]
  have i : Set.InjOn (s · % 67108864) (range m) := fun p hp q hq e => by
    --> p : ℕ;  hp : p ∈ ↑(range m);  q : ℕ;  hq : q ∈ ↑(range m)
    --> e : (fun x => s x % 67108864) p = (fun x => s x % 67108864) q  ⊢ p = q
    simp only [mem_coe, mem_range] at hp hq e
    --> e : s p % 67108864 = s q % 67108864;  hp : p < m;  hq : q < m
    om [this p q, this q p, hp, hq, congr_arg key e, (h.1 p hp).2.2.1, (h.1 q hq).2.2.1]
  rw [← sum_image (f := F) i, ← sum_filter]
  --> ⊢ ∑ x ∈ image (fun x => s x % 67108864) (range m), F x = ∑ a ∈ range n with ok a = 1, F a
  refine sum_congr (eq_of_subset_of_card_le (image_subset_iff.2 fun p hp => ?_) ?_) fun _ _ => rfl
  --> p : ℕ;  hp : p ∈ range m  ⊢ s p % 67108864 ∈ {a ∈ range n | ok a = 1}
  · simp [h.1 p (mem_range.1 hp)]
  --> ⊢ #({a ∈ range n | ok a = 1}) ≤ #(image (fun x => s x % 67108864) (range m))
  rw [card_image_of_injOn i, card_filter, h.2, card_range]
lemma Has.missing (h : Has 63 S k w0 w1 w2 0 0 0 0) (g : Has 63 T n c0 c1 c2 0 0 0 0) (e : k = n) (m : Missing w0 w1 w2 n c0 c1 c2 = 0) : T = S := by
  refine eq_of_subset_of_card_le ?_ (by rw [h.card, g.card, e])
  --> ⊢ T ⊆ S
  rw [← g.set, wset, image_subset_iff]; rw [Missing_d, sum_eq_zero_iff] at m
  --> m : ∀ i ∈ range n, Find w0 w1 w2 0 0 0 0 (Get c0 c1 c2 0 0 0 0 i) / 28 = 0
  --> ⊢ ∀ x ∈ range n, pt (Get c0 c1 c2 0 0 0 0 x) ∈ S
  intro i hi
  --> i : ℕ;  hi : i ∈ range n  ⊢ pt (Get c0 c1 c2 0 0 0 0 i) ∈ S
  obtain ⟨a, b⟩ | ⟨a, -⟩ := h.find (g.get (mem_range.1 hi)).1.mono rfl
  --> a : Find w0 w1 w2 0 0 0 0 (Get c0 c1 c2 0 0 0 0 i) < k
  --> b : Get w0 w1 w2 0 0 0 0 (Find w0 w1 w2 0 0 0 0 (Get c0 c1 c2 0 0 0 0 i)) = Get c0 c1 c2 0 0 0 0 i
  exacts [b ▸ (h.get a).2, ω[a, m i hi]]

lemma Flive_spec (h : r < Fgn) : if Fin r = 1 then Good 63 FRec (5 * r) else Sv (FRec (5 * r + 1)) = 0 ∨ FRec (5 * r) % 16 ≤ 12 ∧ rmon FRec (5 * r) = 0 := by
  have k := f_Fkey r h
  --> k : Fkey r ≤ 9223372036854775808
  obtain ⟨h1, h2⟩ : (Fin r = 1 ↔ Flive r = 1) ∧ Flive r ≠ 2 := by
    have e := Fkey_d r
    --> e : Fkey r = have a := Flive r; if a = 1 then (Fhash r % 4194304 * 67108864 + r) % 9223372036854775808 else 9223372036854775808 + a
    rw [Fin_d]; dsimp only at e; /-> e : Fkey r = if Flive r = 1 then … else 9223372036854775808 + Flive r  ⊢ ((if Fkey r < 9223372036854775808 then 1 else 0) = 1 ↔ Flive r = 1) ∧ Flive r ≠ 2 -/ split_ifs at e ⊢ <;> omg
  simp only [h1]; revert h2
  --> ⊢ Flive r ≠ 2 → if Flive r = 1 then Good 63 FRec (5 * r) else …
  simp only [Flive_d, Good, rset, rmon]
  have := @of_ok _ (FRec (5 * r) % 16) 63 (FRec (5 * r + 2)) (if 4 < FRec (5 * r) % 16 then FRec (5 * r + 3) else 0) (if 8 < FRec (5 * r) % 16 then FRec (5 * r + 4) else 0) 0 0 0 0
  gr [this, show FRec (5 * r + 1) < 2 → Sv (FRec (5 * r + 1)) = 0 from fun h => by simp [Sv_eq, Nat.div_eq_of_lt h]]
pace
lemma Fs_good (h : p < Fsn) : Fs p % 67108864 < Fgn ∧ Good 63 FRec (5 * (Fs p % 67108864)) := by
  obtain ⟨a, b, -⟩ := f_Fs.1 p h
  --> a : Fs p % 67108864 < Fgn;  b : Fin (Fs p % 67108864) = 1
  exact ⟨a, (if_pos b).mp (Flive_spec a)⟩
lemma Fsrc_good (h : e < Ftn) : Fsrc e < Fgn ∧ Good 63 FRec (5 * Fsrc e) := by rw [Fsrc_d]; /-> ⊢ Fs (Ft e % 67108864) % 67108864 < Fgn ∧ Good 63 FRec (5 * (Fs (Ft e % 67108864) % 67108864)) -/ exact Fs_good (f_Ft.1 e h).1
lemma Fbeg_le (h : k ≤ l) (g : l ≤ 2560) : Fbeg k ≤ Fbeg l := edge_le (fun l h => (f_Fbeg.2.2.2 l h).1) h g
pace
lemma Fbeg_top (g : l ≤ 2560) : Fbeg l ≤ Ftn := f_Fbeg.2.1 ▸ Fbeg_le g le_rfl
lemma Fmerge (val : ℕ → B) (h0 : ∀ r < Fgn, rmon FRec (5 * r) = 0 → val r = 0) (h1 : ∀ r < Fgn, FRec (5 * r) / 16 % 64 = 0 → val r = rmon FRec (5 * r)) (hl : l < 2560) (d) :
    ∑ n ∈ range (Fbeg (l + 1) - Fbeg l), Sv (Facc (Ft (Fbeg l + n) % 67108864) d) • val (Fsrc (Fbeg l + n)) =
    ∑ r ∈ range (Fgn), if FRec (5 * r) / 1024 % 4096 = l ∧ (d = 4 ∨ FRec (5 * r) / 4194304 = d) then Sv (FRec (5 * r + 1)) • val r else 0 := by
  obtain ⟨V, hV⟩ : ∃ V : ℕ → B, ∀ r, V r = if FRec (5 * r) / 1024 % 4096 = l then val r else 0 := ⟨_, fun _ => rfl⟩
  obtain ⟨c, hc⟩ : ∃ c : ℕ → ℝ, ∀ r, Sv (if d = 4 ∨ FRec (5 * r) / 4194304 = d then FRec (5 * r + 1) else 0) = c r := ⟨_, fun _ => rfl⟩
  have e1 := edge_sum (fun l h => (f_Fbeg.2.2.2 l h).1) fun e => Sv (Facc (Ft e % 67108864) d) • V (Fsrc e)
  --> e1 : ∑ x ∈ range (Fbeg 2560 - Fbeg 0), Sv (Facc (Ft (Fbeg 0 + x) % 67108864) d) • V (Fsrc (Fbeg 0 + x)) = ∑ i ∈ range 2560, ∑ p ∈ range (Fbeg (i + 1) - Fbeg i), Sv (Facc (Ft (Fbeg i + p) % 67108864) d) • V (Fsrc (Fbeg i + p))
  rw [sum_eq_single_of_mem l (mem_range.2 hl) fun k hk n => sumz fun i hi => by simp [hV, (f_Fbeg.2.2.2 k (mem_range.1 hk)).2 i hi, n]] at e1
  --> e1 : … = ∑ i ∈ range (Fbeg (l + 1) - Fbeg l), Sv (Facc (Ft (Fbeg l + i) % 67108864) d) • V (Fsrc (Fbeg l + i))
  refine (e1.trans (sumc fun i hi => by rw [hV, if_pos ((f_Fbeg.2.2.2 l hl).2 i hi)])).symm.trans ?_
  --> ⊢ ∑ x ∈ range (Fbeg 2560 - Fbeg 0), Sv (Facc (Ft (Fbeg 0 + x) % 67108864) d) • V (Fsrc (Fbeg 0 + x)) = …
  simp only [f_Fbeg.1, f_Fbeg.2.1, zero_add, Nat.sub_zero, Fsrc_d]
  --> ⊢ ∑ x ∈ range Ftn, Sv (Facc (Ft x % 67108864) d) • V (Fs (Ft x % 67108864) % 67108864) = …
  have s (p) (h : Fsame p = 1) : p ≠ 0 ∧ p < Fsn ∧ V (Fs p % 67108864) = V (Fs (p - 1) % 67108864) := by
    simp only [Fsame_d, Feq_d, ite_eq_iff, zero_ne_one, and_false, or_false, and_true] at h
    obtain ⟨⟨p0, p1, -⟩, e1, e2, e3⟩ := h
    --> p0 : 0 < p;  p1 : p < Fsn
    --> e1 : FRec (5 * (Fs (p - 1) % 67108864)) % 4194304 = FRec (5 * (Fs p % 67108864)) % 4194304
    --> e2 : FRec (5 * (Fs (p - 1) % 67108864)) / 16 % 64 = 0
    obtain ⟨a1, a2⟩ := Fs_good (p := p - 1) ω[p1]
    --> a1 : Fs (p - 1) % 67108864 < Fgn;  a2 : Good 63 FRec (5 * (Fs (p - 1) % 67108864))
    obtain ⟨b1, b2⟩ := Fs_good p1
    --> b1 : Fs p % 67108864 < Fgn;  b2 : Good 63 FRec (5 * (Fs p % 67108864))
    refine ⟨p0.ne', p1, ?_⟩
    --> ⊢ V (Fs p % 67108864) = V (Fs (p - 1) % 67108864)
    rw [hV, hV, h1 _ a1 e2, h1 _ b1 ω[e1, e2], a2.mon, b2.mon, a2.2.missing b2.2 ω[e1] e3]
    --> ⊢ (if FRec (5 * (Fs p % 67108864)) / 1024 % 4096 = l then mon (rset FRec (5 * (Fs (p - 1) % 67108864))) else 0) = if FRec (5 * (Fs (p - 1) % 67108864)) / 1024 % 4096 = l then mon (rset FRec (5 * (Fs (p - 1) % 67108864))) else 0
    exact if_congr ω[e1] rfl rfl
  have this (m) : ∑ p ∈ range (m), c (Fs p % 67108864) • V (Fs p % 67108864) =
      ∑ p ∈ range (m), (if Flast p = 1 then Sv (Facc p d) • V (Fs p % 67108864) else 0) + if Fsame m = 1 then Sv (Facc (m - 1) d) • V (Fs m % 67108864) else 0 := by
    induction' m with m ih
    --> ⊢ ∑ p ∈ range 0, … = (∑ p ∈ range 0, …) + if Fsame 0 = 1 then Sv (Facc (0 - 1) d) • V (Fs 0 % 67108864) else 0
    · simp [Fsame_d]
    --> ih : ∑ p ∈ range m, c (Fs p % 67108864) • V (Fs p % 67108864) = (∑ p ∈ range m, if Flast p = 1 then Sv (Facc p d) • V (Fs p % 67108864) else 0) + if Fsame m = 1 then Sv (Facc (m - 1) d) • V (Fs m % 67108864) else 0
    --> ⊢ ∑ p ∈ range (m + 1), … = (∑ p ∈ range (m + 1), …) + if Fsame (m + 1) = 1 then Sv (Facc (m + 1 - 1) d) • V (Fs (m + 1) % 67108864) else 0
    have := congr_arg Sv (Facc_d m d)
    --> this : Sv (Facc m d) = Sv (have r := Fs m % 67108864; Add (if d = 4 ∨ FRec (5 * r) / 4194304 = d then FRec (5 * r + 1) else 0) (if m = 0 then 0 else if Fsame m = 1 then Facc (m - 1) d else 0))
    simp only [Sv_Add, hc] at this
    --> this : Sv (Facc m d) = c (Fs m % 67108864) + Sv (if m = 0 then 0 else if Fsame m = 1 then Facc (m - 1) d else 0)
    simp only [sum_range_succ, sum_range_zero, ih, Flast_d m, Nat.add_sub_cancel, this]
    by_cases a : Fsame m = 1 <;> by_cases b : Fsame (m + 1) = 1 <;> simp [a, b, s] <;> module
  rw [perm f_Ft fun p => Sv (Facc p d) • V (Fs p % 67108864), ← sub_eq_of_eq_add (this Fsn), if_neg fun h => (s _ h).2.1.false, sub_zero, perm f_Fs fun r => c r • V r]
  --> ⊢ (∑ r ∈ range Fgn, if Fin r = 1 then c r • V r else 0) = …
  refine sumc fun r hr => ?_
  --> r : ℕ;  hr : r < Fgn  ⊢ (if Fin r = 1 then c r • V r else 0) = …
  have := Flive_spec hr
  --> this : if Fin r = 1 then Good 63 FRec (5 * r) else Sv (FRec (5 * r + 1)) = 0 ∨ FRec (5 * r) % 16 ≤ 12 ∧ rmon FRec (5 * r) = 0
  split_ifs at this with g
  --> g : Fin r = 1;  this : Good 63 FRec (5 * r)
  · rw [if_pos g, ← hc, hV, ite_and]; /-> ⊢ (Sv (if d = 4 ∨ FRec (5 * r) / 4194304 = d then FRec (5 * r + 1) else 0) • if FRec (5 * r) / 1024 % 4096 = l then val r else 0) = if FRec (5 * r) / 1024 % 4096 = l then if d = 4 ∨ FRec (5 * r) / 4194304 = d then Sv (FRec (5 * r + 1)) • val r else 0 else 0 -/ split_ifs <;> simp
  --> g : ¬Fin r = 1;  this : Sv (FRec (5 * r + 1)) = 0 ∨ FRec (5 * r) % 16 ≤ 12 ∧ rmon FRec (5 * r) = 0
  obtain h | h := this
  --> this : ∀ (m : ℕ), ∑ p ∈ range m, c (Fs p % 67108864) • V (Fs p % 67108864) = (∑ p ∈ range m, if Flast p = 1 then Sv (Facc p d) • V (Fs p % 67108864) else 0) + if Fsame m = 1 then Sv (Facc (m - 1) d) • V (Fs m % 67108864) else 0
  --> h : Sv (FRec (5 * r + 1)) = 0
  · simp [g, h]
  --> this : ∀ (m : ℕ), ∑ p ∈ range m, c (Fs p % 67108864) • V (Fs p % 67108864) = (∑ p ∈ range m, if Flast p = 1 then Sv (Facc p d) • V (Fs p % 67108864) else 0) + if Fsame m = 1 then Sv (Facc (m - 1) d) • V (Fs m % 67108864) else 0
  --> h : FRec (5 * r) % 16 ≤ 12 ∧ rmon FRec (5 * r) = 0
  simp [g, h0 r hr h.2]

lemma Rlive_spec (h : r < Lcn) : if Rin r = 1 then Good 63 RRec (5 * r) else Sv (RRec (5 * r + 1)) = 0 ∨ RRec (5 * r) % 16 ≤ 12 ∧ rmon RRec (5 * r) = 0 := by
  have k := f_Rkey r h
  --> k : Rkey r ≤ 9223372036854775808
  obtain ⟨h1, h2⟩ : (Rin r = 1 ↔ Rlive r = 1) ∧ Rlive r ≠ 2 := by
    have e := Rkey_d r
    --> e : Rkey r = have a := Rlive r; if a = 1 then (Rhash r % 15752961 * 67108864 + r) % 9223372036854775808 else 9223372036854775808 + a
    rw [Rin_d]; dsimp only at e; /-> e : Rkey r = if Rlive r = 1 then … else 9223372036854775808 + Rlive r  ⊢ ((if Rkey r < 9223372036854775808 then 1 else 0) = 1 ↔ Rlive r = 1) ∧ Rlive r ≠ 2 -/ split_ifs at e ⊢ <;> omg
  simp only [h1]; revert h2
  --> ⊢ Rlive r ≠ 2 → if Rlive r = 1 then Good 63 RRec (5 * r) else …
  simp only [Rlive_d, Good, rset, rmon]
  have := @of_ok _ (RRec (5 * r) % 16) 63 (RRec (5 * r + 2)) (if 4 < RRec (5 * r) % 16 then RRec (5 * r + 3) else 0) (if 8 < RRec (5 * r) % 16 then RRec (5 * r + 4) else 0) 0 0 0 0
  gr [this, show RRec (5 * r + 1) < 2 → Sv (RRec (5 * r + 1)) = 0 from fun h => by simp [Sv_eq, Nat.div_eq_of_lt h]]
pace
lemma Rs_good (h : p < Rsn) : Rs p % 67108864 < Lcn ∧ Good 63 RRec (5 * (Rs p % 67108864)) := by
  obtain ⟨a, b, -⟩ := f_Rs.1 p h
  --> a : Rs p % 67108864 < Lcn;  b : Rin (Rs p % 67108864) = 1
  exact ⟨a, (if_pos b).mp (Rlive_spec a)⟩
lemma Rsrc_good (h : e < Rtn) : Rsrc e < Lcn ∧ Good 63 RRec (5 * Rsrc e) := by rw [Rsrc_d]; /-> ⊢ Rs (Rt e % 67108864) % 67108864 < Lcn ∧ Good 63 RRec (5 * (Rs (Rt e % 67108864) % 67108864)) -/ exact Rs_good (f_Rt.1 e h).1
lemma Rbeg_le (h : k ≤ l) (g : l ≤ 400) : Rbeg k ≤ Rbeg l := edge_le (fun l h => (f_Rbeg.2.2.2 l h).1) h g
pace
lemma Rbeg_top (g : l ≤ 400) : Rbeg l ≤ Rtn := f_Rbeg.2.1 ▸ Rbeg_le g le_rfl
lemma Rmerge (val : ℕ → B) (h0 : ∀ r < Lcn, rmon RRec (5 * r) = 0 → val r = 0) (h1 : ∀ r < Lcn, RRec (5 * r) / 16 % 64 = 0 → val r = rmon RRec (5 * r)) (hl : l < 400) (d) :
    ∑ n ∈ range (Rbeg (l + 1) - Rbeg l), Sv (Racc (Rt (Rbeg l + n) % 67108864) d) • val (Rsrc (Rbeg l + n)) =
    ∑ r ∈ range (Lcn), if RRec (5 * r) / 1024 % 4096 = l ∧ (d = 4 ∨ RRec (5 * r) / 4194304 = d) then Sv (RRec (5 * r + 1)) • val r else 0 := by
  obtain ⟨V, hV⟩ : ∃ V : ℕ → B, ∀ r, V r = if RRec (5 * r) / 1024 % 4096 = l then val r else 0 := ⟨_, fun _ => rfl⟩
  obtain ⟨c, hc⟩ : ∃ c : ℕ → ℝ, ∀ r, Sv (if d = 4 ∨ RRec (5 * r) / 4194304 = d then RRec (5 * r + 1) else 0) = c r := ⟨_, fun _ => rfl⟩
  have e1 := edge_sum (fun l h => (f_Rbeg.2.2.2 l h).1) fun e => Sv (Racc (Rt e % 67108864) d) • V (Rsrc e)
  --> e1 : ∑ x ∈ range (Rbeg 400 - Rbeg 0), Sv (Racc (Rt (Rbeg 0 + x) % 67108864) d) • V (Rsrc (Rbeg 0 + x)) = ∑ i ∈ range 400, ∑ p ∈ range (Rbeg (i + 1) - Rbeg i), Sv (Racc (Rt (Rbeg i + p) % 67108864) d) • V (Rsrc (Rbeg i + p))
  rw [sum_eq_single_of_mem l (mem_range.2 hl) fun k hk n => sumz fun i hi => by simp [hV, (f_Rbeg.2.2.2 k (mem_range.1 hk)).2 i hi, n]] at e1
  --> e1 : … = ∑ i ∈ range (Rbeg (l + 1) - Rbeg l), Sv (Racc (Rt (Rbeg l + i) % 67108864) d) • V (Rsrc (Rbeg l + i))
  refine (e1.trans (sumc fun i hi => by rw [hV, if_pos ((f_Rbeg.2.2.2 l hl).2 i hi)])).symm.trans ?_
  --> ⊢ ∑ x ∈ range (Rbeg 400 - Rbeg 0), Sv (Racc (Rt (Rbeg 0 + x) % 67108864) d) • V (Rsrc (Rbeg 0 + x)) = …
  simp only [f_Rbeg.1, f_Rbeg.2.1, zero_add, Nat.sub_zero, Rsrc_d]
  --> ⊢ ∑ x ∈ range Rtn, Sv (Racc (Rt x % 67108864) d) • V (Rs (Rt x % 67108864) % 67108864) = …
  have s (p) (h : Rsame p = 1) : p ≠ 0 ∧ p < Rsn ∧ V (Rs p % 67108864) = V (Rs (p - 1) % 67108864) := by
    simp only [Rsame_d, Req_d, ite_eq_iff, zero_ne_one, and_false, or_false, and_true] at h
    obtain ⟨⟨p0, p1, -⟩, e1, e2, e3⟩ := h
    --> p0 : 0 < p;  p1 : p < Rsn
    --> e1 : RRec (5 * (Rs (p - 1) % 67108864)) % 4194304 = RRec (5 * (Rs p % 67108864)) % 4194304
    --> e2 : RRec (5 * (Rs (p - 1) % 67108864)) / 16 % 64 = 0
    obtain ⟨a1, a2⟩ := Rs_good (p := p - 1) ω[p1]
    --> a1 : Rs (p - 1) % 67108864 < Lcn;  a2 : Good 63 RRec (5 * (Rs (p - 1) % 67108864))
    obtain ⟨b1, b2⟩ := Rs_good p1
    --> b1 : Rs p % 67108864 < Lcn;  b2 : Good 63 RRec (5 * (Rs p % 67108864))
    refine ⟨p0.ne', p1, ?_⟩
    --> ⊢ V (Rs p % 67108864) = V (Rs (p - 1) % 67108864)
    rw [hV, hV, h1 _ a1 e2, h1 _ b1 ω[e1, e2], a2.mon, b2.mon, a2.2.missing b2.2 ω[e1] e3]
    --> ⊢ (if RRec (5 * (Rs p % 67108864)) / 1024 % 4096 = l then mon (rset RRec (5 * (Rs (p - 1) % 67108864))) else 0) = if RRec (5 * (Rs (p - 1) % 67108864)) / 1024 % 4096 = l then mon (rset RRec (5 * (Rs (p - 1) % 67108864))) else 0
    exact if_congr ω[e1] rfl rfl
  have this (m) : ∑ p ∈ range (m), c (Rs p % 67108864) • V (Rs p % 67108864) =
      ∑ p ∈ range (m), (if Rlast p = 1 then Sv (Racc p d) • V (Rs p % 67108864) else 0) + if Rsame m = 1 then Sv (Racc (m - 1) d) • V (Rs m % 67108864) else 0 := by
    induction' m with m ih
    --> ⊢ ∑ p ∈ range 0, … = (∑ p ∈ range 0, …) + if Rsame 0 = 1 then Sv (Racc (0 - 1) d) • V (Rs 0 % 67108864) else 0
    · simp [Rsame_d]
    --> ih : ∑ p ∈ range m, c (Rs p % 67108864) • V (Rs p % 67108864) = (∑ p ∈ range m, if Rlast p = 1 then Sv (Racc p d) • V (Rs p % 67108864) else 0) + if Rsame m = 1 then Sv (Racc (m - 1) d) • V (Rs m % 67108864) else 0
    --> ⊢ ∑ p ∈ range (m + 1), … = (∑ p ∈ range (m + 1), …) + if Rsame (m + 1) = 1 then Sv (Racc (m + 1 - 1) d) • V (Rs (m + 1) % 67108864) else 0
    have := congr_arg Sv (Racc_d m d)
    --> this : Sv (Racc m d) = Sv (have r := Rs m % 67108864; Add (if d = 4 ∨ RRec (5 * r) / 4194304 = d then RRec (5 * r + 1) else 0) (if m = 0 then 0 else if Rsame m = 1 then Racc (m - 1) d else 0))
    simp only [Sv_Add, hc] at this
    --> this : Sv (Racc m d) = c (Rs m % 67108864) + Sv (if m = 0 then 0 else if Rsame m = 1 then Racc (m - 1) d else 0)
    simp only [sum_range_succ, sum_range_zero, ih, Rlast_d m, Nat.add_sub_cancel, this]
    by_cases a : Rsame m = 1 <;> by_cases b : Rsame (m + 1) = 1 <;> simp [a, b, s] <;> module
  rw [perm f_Rt fun p => Sv (Racc p d) • V (Rs p % 67108864), ← sub_eq_of_eq_add (this Rsn), if_neg fun h => (s _ h).2.1.false, sub_zero, perm f_Rs fun r => c r • V r]
  --> ⊢ (∑ r ∈ range Lcn, if Rin r = 1 then c r • V r else 0) = …
  refine sumc fun r hr => ?_
  --> r : ℕ;  hr : r < Lcn  ⊢ (if Rin r = 1 then c r • V r else 0) = …
  have := Rlive_spec hr
  --> this : if Rin r = 1 then Good 63 RRec (5 * r) else Sv (RRec (5 * r + 1)) = 0 ∨ RRec (5 * r) % 16 ≤ 12 ∧ rmon RRec (5 * r) = 0
  split_ifs at this with g
  --> g : Rin r = 1;  this : Good 63 RRec (5 * r)
  · rw [if_pos g, ← hc, hV, ite_and]; /-> ⊢ (Sv (if d = 4 ∨ RRec (5 * r) / 4194304 = d then RRec (5 * r + 1) else 0) • if RRec (5 * r) / 1024 % 4096 = l then val r else 0) = if RRec (5 * r) / 1024 % 4096 = l then if d = 4 ∨ RRec (5 * r) / 4194304 = d then Sv (RRec (5 * r + 1)) • val r else 0 else 0 -/ split_ifs <;> simp
  --> g : ¬Rin r = 1;  this : Sv (RRec (5 * r + 1)) = 0 ∨ RRec (5 * r) % 16 ≤ 12 ∧ rmon RRec (5 * r) = 0
  obtain h | h := this
  --> this : ∀ (m : ℕ), ∑ p ∈ range m, c (Rs p % 67108864) • V (Rs p % 67108864) = (∑ p ∈ range m, if Rlast p = 1 then Sv (Racc p d) • V (Rs p % 67108864) else 0) + if Rsame m = 1 then Sv (Racc (m - 1) d) • V (Rs m % 67108864) else 0
  --> h : Sv (RRec (5 * r + 1)) = 0
  · simp [g, h]
  --> this : ∀ (m : ℕ), ∑ p ∈ range m, c (Rs p % 67108864) • V (Rs p % 67108864) = (∑ p ∈ range m, if Rlast p = 1 then Sv (Racc p d) • V (Rs p % 67108864) else 0) + if Rsame m = 1 then Sv (Racc (m - 1) d) • V (Rs m % 67108864) else 0
  --> h : RRec (5 * r) % 16 ≤ 12 ∧ rmon RRec (5 * r) = 0
  simp [g, h0 r hr h.2]

end Numerics
end
end

section -- G.Fact

noncomputable section
set_option autoImplicit false set_option maxHeartbeats 400000 set_option maxRecDepth 1500 open Finset
/-! The table of terms, and the lists of factors. -/
namespace Numerics
variable [Big] [OK]
variable {a b c d e g i j k l m n o p q r s t v w x y it lo cn kd kk row pat nest w0 w1 w2 w3 w4 w5 w6 u0 u1 u2 u3 u4 u5 u6 v0 v1 v2 v3 v4 v5 v6 c0 c1 c2 c3 c4 c5 c6 d0 d1 d2 d3 d4 d5 d6 z0 z1 z2 z3 z4 z5 z6 : ℕ} {S T C : Finset Λ} {A : ℕ → ℕ}
pace
lemma Tlo_le : ∀ t < 36, Tlo t ≤ Tlo (t + 1) := fun t h => (f_Term.2.2 t h).1
lemma term_ok (ht : t < 36) (hn : n < Tlo (t + 1) - Tlo t) (e : Tlo t + n = j) :
    j < NE ∧ Term (5 * j) / 16 % 64 = t ∧ Term (5 * j) % 16 % 2 = t % 2 ∧ 2 ≤ Term (5 * j) % 16 ∧ Good 31 Term (5 * j) := by
  have h := (f_Term.2.2 t ht).2 n hn
  --> h : TermOk (Tlo t + n) t = 1
  simp only [e, TermOk_d, ite_eq_iff, zero_ne_one, and_false, or_false, and_true] at h
  obtain ⟨h1, h2, h3, h4, h5, h6⟩ := h
  --> h1 : Term (5 * j) / 16 % 64 = t;  h2 : Term (5 * j) % 16 % 2 = t % 2;  h3 : 2 ≤ Term (5 * j) % 16
  --> h4 : Term (5 * j) % 16 ≤ 12
  --> h5 : Dups (Term (5 * j) % 16) (Term (5 * j + 2)) (if 4 < Term (5 * j) % 16 then Term (5 * j + 3) else 0) (if 8 < Term (5 * j) % 16 then Term (5 * j + 4) else 0) 0 0 0 0 = 0
  --> h6 : Bad (Term (5 * j) % 16) (Term (5 * j + 2)) (if 4 < Term (5 * j) % 16 then Term (5 * j + 3) else 0) (if 8 < Term (5 * j) % 16 then Term (5 * j + 4) else 0) 0 0 0 0 31 = 0
  exact ⟨ω[edge_le Tlo_le (i := t + 1) ht le_rfl, hn, e, f_Term.2.1], h1, h2, h3, h4, by rw [rset]; /-> ⊢ Has 31 (wset (Term (5 * j) % 16) (Term (5 * j + 2)) (if 4 < Term (5 * j) % 16 then Term (5 * j + 3) else 0) (if 8 < Term (5 * j) % 16 then Term (5 * j + 4) else 0) 0 0 0 0) (Term (5 * j) % 16) (Term (5 * j + 2)) (if 4 < Term (5 * j) % 16 then Term (5 * j + 3) else 0) (if 8 < Term (5 * j) % 16 then Term (5 * j + 4) else 0) 0 0 0 0 -/ exact (if_pos h5).mp (of_ok h6 ω[h4] ω[])⟩
lemma term_good (h : j < NE) : Term (5 * j) / 16 % 64 < 36 ∧ Good 31 Term (5 * j) := by
  obtain ⟨t, ht, n, hn, e⟩ := edge_ex (f_Term.1.trans_le j.zero_le) (f_Term.2.1 ▸ h)
  --> t : ℕ;  ht : t < 36;  n : ℕ;  hn : n < Tlo (t + 1) - Tlo t;  e : j = Tlo t + n
  obtain ⟨-, rfl, -, -, g⟩ := term_ok ht hn e.symm
  --> ht : Term (5 * j) / 16 % 64 < 36
  --> hn : n < Tlo (Term (5 * j) / 16 % 64 + 1) - Tlo (Term (5 * j) / 16 % 64)
  --> e : j = Tlo (Term (5 * j) / 16 % 64) + n;  g : Good 31 Term (5 * j)
  exact ⟨ht, g⟩
def sT (t : ℕ) := ∑ n ∈ range (Tlo (t + 1) - Tlo t), (Sv (Term (5 * (Tlo t + n) + 1)) / 1152921504606846976) • mon (rset Term (5 * (Tlo t + n)))
variable [Env]
def sE (t : ℕ) := if t < 36 then sT t else Env.δ t
pace
lemma mass_sE (t) : mass (sE t) ≤ TMass t / 1152921504606846976 := by
  rw [sE, TMass_d]; split_ifs with h
  --> h : t < 36
  --> ⊢ mass (sT t) ≤ ↑(∑ n ∈ range (Tlo (t + 1) - Tlo t), TMag (Tlo t + n)) / 1152921504606846976
  · rw [mass, sT, map_sum, Nat.cast_sum, sum_div]
    --> ⊢ ‖∑ x ∈ range (Tlo (t + 1) - Tlo t), Num' ((Sv (Term (5 * (Tlo t + x) + 1)) / 1152921504606846976) • mon (rset Term (5 * (Tlo t + x))))‖ ≤ ∑ i ∈ range (Tlo (t + 1) - Tlo t), ↑(TMag (Tlo t + i)) / 1152921504606846976
    refine norm_sum_le_of_le _ fun n hn => ?_
    --> n : ℕ;  hn : n ∈ range (Tlo (t + 1) - Tlo t)
    --> ⊢ ‖Num' ((Sv (Term (5 * (Tlo t + n) + 1)) / 1152921504606846976) • mon (rset Term (5 * (Tlo t + n))))‖ ≤ ↑(TMag (Tlo t + n)) / 1152921504606846976
    simp [norm_smul, TMag_d, abs_Sv, (term_ok h (mem_range.1 hn) rfl).2.2.2.2.2.card]; /-> ⊢ ↑(Term (5 * (Tlo t + n) + 1) / 2) / 1152921504606846976 * ↑(Term (5 * (Tlo t + n)) % 16) ≤ ↑(Term (5 * (Tlo t + n)) % 16) * ↑(Term (5 * (Tlo t + n) + 1) / 2) / 1152921504606846976 -/ linarith
  --> h : ¬t < 36  ⊢ mass (Env.δ t) ≤ ↑(DMass * 17179869184) / 1152921504606846976
  push_cast; /-> ⊢ mass (Env.δ t) ≤ ↑DMass * 17179869184 / 1152921504606846976 -/ linarith [Env.small t]
def lazyF (t l : ℕ) := (TMass t / 1152921504606846976 : ℝ)⁻¹ • fac (l / 4 % 4) (l % 4) (sE t)
omit [OK] [Env] in
lemma unit_of {a : B} {c : ℝ} (h : ‖a‖ ≤ c) : ‖c⁻¹ • a‖ ≤ 1 ∧ c • c⁻¹ • a = a := by
  obtain rfl | g := ((norm_nonneg a).trans h).eq_or_lt
  --> h : ‖a‖ ≤ 0  ⊢ ‖0⁻¹ • a‖ ≤ 1 ∧ 0 • 0⁻¹ • a = a
  · simp_all
  --> g : 0 < c
  simpa [norm_smul, g.ne', abs_of_pos g, inv_mul_le_one₀ g]
lemma lazyF_spec : ‖lazyF t l‖ ≤ 1 ∧ (TMass t / 1152921504606846976 : ℝ) • lazyF t l = fac (l / 4 % 4) (l % 4) (sE t) := unit_of (norm_fac.trans (mass_sE t))
def fu (A : ℕ → ℕ) (b : ℕ) := if A b / 16 % 64 = 0 then rmon A b else lazyF (A b / 16 % 64 - 1) (A b / 1024 % 4096)
lemma norm_fu : ‖fu A b‖ ≤ 1 := by unfold fu; split_ifs; /-> h✝ : A b / 16 % 64 = 0  ⊢ ‖rmon A b‖ ≤ 1 -/ exacts [norm_rmon, lazyF_spec.1]
pace
lemma FExp_spec (h : Good 31 Term (5 * j)) (hl : l / 4 % 4 < 3) : (∀ i, ∀ g < 4, ∃ k ≤ 12, FExp l j i g 0 = k + 1024 * l) ∧
    ∑ a ∈ range (48), Sv (FExp l j (a / 4) (a % 4) 1) • rmon (FExp l j (a / 4) (a % 4)) 0 = (4 * Sv (Term (5 * j + 1))) • fac (l / 4 % 4) (l % 4) (mon (rset Term (5 * j))) := by
  obtain ⟨k, w0, w1, w2, hk, H, F⟩ : ∃ k w0 w1 w2, k ≤ 12 ∧ Has 31 (rset Term (5 * j)) k w0 w1 w2 0 0 0 0 ∧ ∀ i g f, FExp l j i g f =
      letI a := if i < k then Fac k w0 w1 w2 0 0 0 0 i g (l / 4 % 4) (l % 4) (if f < 2 then 7 else f - 2) else 0
      if f = 0 then a - 1 + 1024 * l else if f = 1 then if a = 0 then 0 else Term (5 * j + 1) else a := ⟨_, _, _, _, h.1, h.2, FExp_d l j⟩
  have G {i g} (hi : i < k) (hg : g < 4) := H.fac hi hg hl (l.mod_lt four_pos) rfl
  refine ⟨fun i g hg => ⟨_, ?_, (F i g 0).trans (if_pos rfl)⟩, ?_⟩
  --> i g : ℕ;  hg : g < 4
  --> ⊢ (if i < k then Fac k w0 w1 w2 0 0 0 0 i g (l / 4 % 4) (l % 4) (if 0 < 2 then 7 else 0 - 2) else 0) - 1 ≤ 12
  · rw [if_pos two_pos]; split_ifs with hi
    --> hi : i < k  ⊢ Fac k w0 w1 w2 0 0 0 0 i g (l / 4 % 4) (l % 4) 7 - 1 ≤ 12
    · obtain ⟨a, -⟩ | ⟨-, a, -⟩ := G hi hg <;> omega
    --> hi : ¬i < k  ⊢ 0 - 1 ≤ 12
    omega
  --> ⊢ ∑ a ∈ range 48, Sv (FExp l j (a / 4) (a % 4) 1) • rmon (FExp l j (a / 4) (a % 4)) 0 = (4 * Sv (Term (5 * j + 1))) • (fac (l / 4 % 4) (l % 4)) (mon (rset Term (5 * j)))
  rw [H.fac_mon, smul_smul, smul_sum, sum_cut (m := k * 4) ω fun i _ _ => by simp [F _ _ 1, show ¬ i / 4 < k from ω]]
  --> ⊢ ∑ i ∈ range (k * 4), Sv (FExp l j (i / 4) (i % 4) 1) • rmon (FExp l j (i / 4) (i % 4)) 0 = ∑ x ∈ range (k * 4), (4 * Sv (Term (5 * j + 1)) * 4⁻¹) • facm (l / 4 % 4) (l % 4) (rset Term (5 * j)) (pt (Get w0 w1 w2 0 0 0 0 (x / 4))) (x % 4)
  refine sumc fun a _ => ?_
  --> a : ℕ;  x✝ : a < k * 4
  --> ⊢ Sv (FExp l j (a / 4) (a % 4) 1) • rmon (FExp l j (a / 4) (a % 4)) 0 = (4 * Sv (Term (5 * j + 1)) * 4⁻¹) • facm (l / 4 % 4) (l % 4) (rset Term (5 * j)) (pt (Get w0 w1 w2 0 0 0 0 (a / 4))) (a % 4)
  have hi : a / 4 < k := ω
  obtain ⟨b, c⟩ | ⟨b, m, T, H, c⟩ := G hi (a.mod_lt four_pos)
  --> b : Fac k w0 w1 w2 0 0 0 0 (a / 4) (a % 4) (l / 4 % 4) (l % 4) 7 = 0
  --> c : facm (l / 4 % 4) (l % 4) (rset Term (5 * j)) (pt (Get w0 w1 w2 0 0 0 0 (a / 4))) (a % 4) = 0
  · simp [F _ _ 1, b, c]
  --> b : Fac k w0 w1 w2 0 0 0 0 (a / 4) (a % 4) (l / 4 % 4) (l % 4) 7 ≠ 0
  --> m : Fac k w0 w1 w2 0 0 0 0 (a / 4) (a % 4) (l / 4 % 4) (l % 4) 7 ≤ k;  T : Finset Λ
  --> c : facm (l / 4 % 4) (l % 4) (rset Term (5 * j)) (pt (Get w0 w1 w2 0 0 0 0 (a / 4))) (a % 4) = mon T
  rw [(Has.rmon (by simpa [F, hi] using H) (by simp [F, hi]; omega) ω).2, c]
  --> ⊢ Sv (FExp l j (a / 4) (a % 4) 1) • mon T = (4 * Sv (Term (5 * j + 1)) * 4⁻¹) • mon T
  simp [F, hi, b]; /-> ⊢ Sv (Term (5 * j + 1)) • mon T = (4 * Sv (Term (5 * j + 1)) * 4⁻¹) • mon T -/ module
lemma FMode_spec (g) : FMode g = 0 ∨ FMode g = 1 ∨ g / 40 / 4 % 4 < 3 ∧ (FMode g = 2 ∨ FMode g = 3 ∧ g % 40 < 36) := by
  simp only [FMode_d, Nat.div_div_eq_div_mul]; oi []
lemma FSrc_head (ha : a < Fgcnt g) : FSrc g a 0 / 1024 = g / 40 ∧ (FSrc g a 0 / 16 % 64 ≠ 0 → FSrc g a 0 % 16 = 0 ∧ g / 40 / 4 % 4 < 3) := by
  obtain h | h | ⟨k, h | ⟨h, t⟩⟩ := FMode_spec g <;> simp [Fgcnt_d, h, FSrc_d] at ha ⊢
  --> h : FMode g = 1;  ha : a = 0
  --> ⊢ ¬1024 * (g / 40) / 16 % 64 = 0 → 1024 * (g / 40) % 16 = 0 ∧ g / 40 / 4 % 4 < 3
  iterate 2 omega
  --> k : g / 40 / 4 % 4 < 3;  h : FMode g = 3;  t : g % 40 < 36
  --> ha : a < 48 * (Tlo (g % 40 + 1) - Tlo (g % 40))
  --> ⊢ FExp (g / 40) (Tlo (g % 40) + a / 48) (a / 4 % 12) (a % 4) 0 / 1024 = g / 40 ∧ (¬FExp (g / 40) (Tlo (g % 40) + a / 48) (a / 4 % 12) (a % 4) 0 / 16 % 64 = 0 → FExp (g / 40) (Tlo (g % 40) + a / 48) (a / 4 % 12) (a % 4) 0 % 16 = 0 ∧ g / 40 / 4 % 4 < 3)
  obtain ⟨k, h1, h2⟩ := (FExp_spec (term_ok (n := a / 48) t ω rfl).2.2.2.2 k).1 (a / 4 % 12) (a % 4) ω
  --> k : ℕ;  h1 : k ≤ 12
  --> h2 : FExp (g / 40) (Tlo (g % 40) + a / 48) (a / 4 % 12) (a % 4) 0 = k + 1024 * (g / 40)
  om [h1, h2]
pace
lemma FSrc_sum (hg : g < 102400) : ∑ a ∈ range (Fgcnt g), Sv (FSrc g a 1) • fu (FSrc g a) 0 =
    (4611686018427387904 : ℝ) • if FMode g = 0 then 0 else if FMode g = 1 then 1 else fac (g / 40 / 4 % 4) (g / 40 % 4) (sE (g % 40)) := by
  obtain h | h | ⟨k, h | ⟨h, t⟩⟩ := FMode_spec g <;> simp [Fgcnt_d, h]
  --> h : FMode g = 1  ⊢ Sv (FSrc g 0 1) • fu (FSrc g 0) 0 = 4611686018427387904 • 1
  · have e : FSrc g 0 0 % 16 = 0 ∧ FSrc g 0 0 / 16 % 64 = 0 ∧ FSrc g 0 1 = 9223372036854775808 := by simp [FSrc_d, h]; /-> ⊢ 1024 * (g / 40) % 16 = 0 ∧ 1024 * (g / 40) / 16 % 64 = 0 -/ omega
    simp [fu, rmon_eq, e, Sv_d]
  --> k : g / 40 / 4 % 4 < 3;  h : FMode g = 2
  --> ⊢ Sv (FSrc g 0 1) • fu (FSrc g 0) 0 = 4611686018427387904 • (fac (g / 40 / 4 % 4) (g / 40 % 4)) (sE (g % 40))
  · have e : FSrc g 0 0 / 1024 % 4096 = g / 40 ∧ FSrc g 0 0 / 16 % 64 = g % 40 + 1 := by simp [FSrc_d, h]; /-> ⊢ (16 * (g % 40 + 1) + 1024 * (g / 40)) / 1024 % 4096 = g / 40 ∧ (16 * (g % 40 + 1) + 1024 * (g / 40)) / 16 % 64 = g % 40 + 1 -/ omega
    rw [← lazyF_spec.2, Sv_of (n := 4 * TMass (g % 40)) (b := 0) (by simp [FSrc_d, h]; /-> ⊢ 8 * TMass (g % 40) = 2 * (4 * TMass (g % 40)) -/ omega)]
    --> ⊢ (sg 0 * ↑(4 * TMass (g % 40))) • fu (FSrc g 0) 0 = 4611686018427387904 • (↑(TMass (g % 40)) / 1152921504606846976) • lazyF (g % 40) (g / 40)
    simp [fu, e, sg]; /-> ⊢ (4 * ↑(TMass (g % 40))) • lazyF (g % 40) (g / 40) = … -/ module
  --> k : g / 40 / 4 % 4 < 3;  h : FMode g = 3;  t : g % 40 < 36
  --> ⊢ ∑ x ∈ range (48 * (Tlo (g % 40 + 1) - Tlo (g % 40))), Sv (FSrc g x 1) • fu (FSrc g x) 0 = 4611686018427387904 • …
  rw [mul_comm, sum_mulr, sE, if_pos t, sT, map_sum, smul_sum]
  --> ⊢ ∑ i ∈ range (Tlo (g % 40 + 1) - Tlo (g % 40)), ∑ p ∈ range 48, Sv (FSrc g (48 * i + p) 1) • fu (FSrc g (48 * i + p)) 0 = ∑ x ∈ range (Tlo (g % 40 + 1) - Tlo (g % 40)), 4611686018427387904 • (fac (g / 40 / 4 % 4) (g / 40 % 4)) ((Sv (Term (5 * (Tlo (g % 40) + x) + 1)) / 1152921504606846976) • mon (rset Term (5 * (Tlo (g % 40) + x))))
  refine sumc fun n hn => ?_
  --> n : ℕ;  hn : n < Tlo (g % 40 + 1) - Tlo (g % 40)
  --> ⊢ ∑ p ∈ range 48, Sv (FSrc g (48 * n + p) 1) • fu (FSrc g (48 * n + p)) 0 = 4611686018427387904 • (fac (g / 40 / 4 % 4) (g / 40 % 4)) ((Sv (Term (5 * (Tlo (g % 40) + n) + 1)) / 1152921504606846976) • mon (rset Term (5 * (Tlo (g % 40) + n))))
  obtain ⟨h1, h2⟩ := FExp_spec (term_ok t hn rfl).2.2.2.2 k
  --> h1 : ∀ (i g_1 : ℕ), g_1 < 4 → ∃ k ≤ 12, FExp (g / 40) (Tlo (g % 40) + n) i g_1 0 = k + 1024 * (g / 40)
  --> h2 : ∑ a ∈ range 48, Sv (FExp (g / 40) (Tlo (g % 40) + n) (a / 4) (a % 4) 1) • rmon (FExp (g / 40) (Tlo (g % 40) + n) (a / 4) (a % 4)) 0 = (4 * Sv (Term (5 * (Tlo (g % 40) + n) + 1))) • (fac (g / 40 / 4 % 4) (g / 40 % 4)) (mon (rset Term (5 * (Tlo (g % 40) + n))))
  refine (sumc fun a ha => ?_).trans (h2.trans (by rw [map_smul]; /-> ⊢ (4 * …) • (fac (g / 40 / 4 % 4) (g / 40 % 4)) (mon …) = 4611686018427387904 • (Sv (Term (5 * (Tlo (g % 40) + n) + 1)) / 1152921504606846976) • (fac (g / 40 / 4 % 4) (g / 40 % 4)) (mon (rset Term (5 * (Tlo (g % 40) + n)))) -/ module))
  --> a : ℕ;  ha : a < 48
  --> ⊢ Sv (FSrc g (48 * n + a) 1) • fu (FSrc g (48 * n + a)) 0 = Sv (FExp (g / 40) (Tlo (g % 40) + n) (a / 4) (a % 4) 1) • rmon (FExp (g / 40) (Tlo (g % 40) + n) (a / 4) (a % 4)) 0
  have : FSrc g (48 * n + a) = FExp (g / 40) (Tlo (g % 40) + n) (a / 4) (a % 4) := by ext; simp only [FSrc_d, h, if_true]; /-> ⊢ FExp (g / 40) (Tlo (g % 40) + (48 * n + a) / 48) ((48 * n + a) / 4 % 12) ((48 * n + a) % 4) x✝ = FExp (g / 40) (Tlo (g % 40) + n) (a / 4) (a % 4) x✝ -/ congr 1 <;> om [ha]
  obtain ⟨k, h1, h2⟩ := h1 (a / 4) (a % 4) ω
  --> k : ℕ;  h1 : k ≤ 12;  h2 : FExp (g / 40) (Tlo (g % 40) + n) (a / 4) (a % 4) 0 = k + 1024 * (g / 40)
  rw [this, fu, if_pos ω[h1, h2]]
lemma FRec_eq (r f) (h : f < 5) : FRec (5 * r + f) = FSrc (FOwn r) (r - Fgoff (FOwn r)) f := by
  rw [FRec_d, show (5 * r + f) / 5 = r from ω, show (5 * r + f) % 5 = f from ω]
lemma FRec_lazy (h : r < Fgn) : FRec (5 * r) / 16 % 64 ≠ 0 → FRec (5 * r) % 16 = 0 ∧ FRec (5 * r) / 1024 % 4096 / 4 % 4 < 3 := by
  obtain ⟨a, b⟩ := expand_lt Fgoff_d Fgn_d f_FOwn h
  --> a : FOwn r < 102400;  b : r - Fgoff (FOwn r) < Fgcnt (FOwn r)
  rw [show FRec (5 * r) = _ from FRec_eq r 0 ω, (FSrc_head b).1]; /-> ⊢ FSrc (FOwn r) (r - Fgoff (FOwn r)) 0 / 16 % 64 ≠ 0 → FSrc (FOwn r) (r - Fgoff (FOwn r)) 0 % 16 = 0 ∧ FOwn r / 40 % 4096 / 4 % 4 < 3 -/ om [(FSrc_head b).2]
pace
lemma FEnt_eq (e f) (h : f < 5) : FEnt (5 * e + f) = if f = 1 then Facc (Ft e % 67108864) 4 else FRec (5 * Fsrc e + f) := by
  rw [FEnt_d, show (5 * e + f) / 5 = e from ω, show (5 * e + f) % 5 = f from ω]
lemma FEnt0 (e) : FEnt (5 * e) = FRec (5 * Fsrc e) := by simpa using FEnt_eq e 0
lemma FEnt_same (e) : rmon FEnt (5 * e) = rmon FRec (5 * Fsrc e) ∧ ∀ r, Good r FEnt (5 * e) ↔ Good r FRec (5 * Fsrc e) :=
  same (FEnt0 e) fun f h _ => by rw [FEnt_eq e f h, if_neg ω]
pace
lemma FEnt_good (h : e < Ftn) : Good 63 FEnt (5 * e) ∧ (FEnt (5 * e) / 16 % 64 ≠ 0 → FEnt (5 * e) / 1024 % 4096 / 4 % 4 < 3) := by
  rw [(FEnt_same e).2, FEnt0]; /-> ⊢ Good 63 FRec (5 * Fsrc e) ∧ (FRec (5 * Fsrc e) / 16 % 64 ≠ 0 → FRec (5 * Fsrc e) / 1024 % 4096 / 4 % 4 < 3) -/ exact ⟨(Fsrc_good h).2, fun g => (FRec_lazy (Fsrc_good h).1 g).2⟩
def fs (lo n : ℕ) := ∑ i ∈ range (n), Sv (FEnt (5 * (lo + i) + 1)) • fu FEnt (5 * (lo + i))
def FL (l : ℕ) := fs (Fbeg l) (Fbeg (l + 1) - Fbeg l)
lemma FL_eq (ht : t < 40) (hv : v < 4) (hk : kd < 4) (hd : d < 4) : FL (((t * 4 + v) * 4 + kd) * 4 + d) = (4611686018427387904 : ℝ) • fc (uv sE t) 0 (dir d) kd v := by
  generalize e : _ + d = l
  --> l : ℕ;  e : ((t * 4 + v) * 4 + kd) * 4 + d = l
  --> ⊢ FL l = 4611686018427387904 • fc (uv sE t) 0 (dir d) kd v
  have hl : l < 2560 := ω
  refine .trans (sumc fun _ _ => ?_) ((Fmerge (fu FRec <| 5 * ·) (fun r hr h => ?_) (fun _ _ h => if_pos h) hl 4).trans ?_)
  --> x✝ : x✝¹ < Fbeg (l + 1) - Fbeg l
  --> ⊢ Sv (FEnt (5 * (Fbeg l + x✝¹) + 1)) • fu FEnt (5 * (Fbeg l + x✝¹)) = Sv (Facc (Ft (Fbeg l + x✝¹) % 67108864) 4) • fu FRec (5 * Fsrc (Fbeg l + x✝¹))
  · simp only [fu, FEnt0, FEnt_same, FEnt_eq _ 1 ω, if_true]
  --> r : ℕ;  hr : r < Fgn;  h : rmon FRec (5 * r) = 0  ⊢ fu FRec (5 * r) = 0
  · refine (ite_eq_left_iff.2 fun g => ?_).trans h
    --> g : ¬FRec (5 * r) / 16 % 64 = 0
    --> ⊢ lazyF (FRec (5 * r) / 16 % 64 - 1) (FRec (5 * r) / 1024 % 4096) = rmon FRec (5 * r)
    apply congr_arg norm at h; /-> h : ‖rmon FRec (5 * r)‖ = ‖0‖ -/ simp [rmon_eq, FRec_lazy hr g] at h
  --> ⊢ (∑ r ∈ range Fgn, if FRec (5 * r) / 1024 % 4096 = l ∧ (4 = 4 ∨ FRec (5 * r) / 4194304 = 4) then Sv (FRec (5 * r + 1)) • fu FRec (5 * r) else 0) = …
  refine .trans (sumc fun r _ => ?_) ((expand Fgoff_d Fgn_d f_FOwn fun g a => if g / 40 = l then Sv (FSrc g a 1) • fu (FSrc g a) 0 else 0).trans ?_)
  --> r : ℕ;  x✝ : r < Fgn
  --> ⊢ (if … then … else 0) = if FOwn r / 40 = l then Sv (FSrc (FOwn r) (r - Fgoff (FOwn r)) 1) • fu (FSrc (FOwn r) (r - Fgoff (FOwn r))) 0 else 0
  · obtain ⟨a, b⟩ := expand_lt Fgoff_d Fgn_d f_FOwn ‹_›
    --> a : FOwn r < 102400;  b : r - Fgoff (FOwn r) < Fgcnt (FOwn r)
    have e : FRec (5 * r) = _ := FRec_eq r 0 ω
    --> e : FRec (5 * r) = FSrc (FOwn r) (r - Fgoff (FOwn r)) 0
    simp only [fu, (same e fun f h _ => by rw [FRec_eq r f h, zero_add]).1, e, FRec_eq r 1 ω]
    exact if_congr (by simp only [true_or, and_true, (FSrc_head b).1]; om [a]) rfl rfl
  --> ⊢ (∑ g ∈ range 102400, ∑ a ∈ range (Fgcnt g), if g / 40 = l then Sv (FSrc g a 1) • fu (FSrc g a) 0 else 0) = …
  rw [sum_mulr _ 40 2560, sum_eq_single_of_mem l (mem_range.2 hl) fun _ _ _ => sumz fun _ _ => sumz fun _ _ => if_neg ω]
  --> ⊢ (∑ i ∈ range 40, ∑ i_1 ∈ range (Fgcnt (40 * l + i)), if (40 * l + i) / 40 = l then Sv (FSrc (40 * l + i) i_1 1) • fu (FSrc (40 * l + i) i_1) 0 else 0) = …
  trans ∑ i ∈ range (40), (4611686018427387904 : ℝ) • if kd = 3 then if v = 0 ∧ i = 0 then 1 else 0 else fac kd d (if (if v % 2 = 1 then i = t else i < t) then if i % 2 = v / 2 then sE i else 0 else 0)
  --> ⊢ … = ∑ i ∈ range 40, 4611686018427387904 • if kd = 3 then if v = 0 ∧ i = 0 then 1 else 0 else (fac kd d) (if if v % 2 = 1 then i = t else i < t then if i % 2 = v / 2 then sE i else 0 else 0)
  · refine sumc fun i hi => ?_
    --> i : ℕ;  hi : i < 40  ⊢ (∑ i_1 ∈ range (Fgcnt (40 * l + i)), …) = …
    generalize e' : 40 * l + i = g
    --> g : ℕ;  e' : 40 * l + i = g
    --> ⊢ (∑ i ∈ range (Fgcnt g), if g / 40 = l then Sv (FSrc g i 1) • fu (FSrc g i) 0 else 0) = …
    have : g / 40 = l ∧ g % 40 = i ∧ l / 4 % 4 = kd ∧ l % 4 = d ∧ g / 2560 = t ∧ g / 640 % 4 = v ∧ g / 160 % 4 = kd := ω
    simp only [this, if_true, FSrc_sum (g := g) ω, FMode_d]
    --> ⊢ (4611686018427387904 • if (if kd = 3 then if v = 0 ∧ i = 0 then 1 else 0 else if i % 2 = v / 2 ∧ if v % 2 = 1 then i = t else i < t then if i < 36 ∧ Explicit t i = 1 then 3 else 2 else 0) = 0 then 0 else if (if kd = 3 then if v = 0 ∧ i = 0 then 1 else 0 else if i % 2 = v / 2 ∧ if v % 2 = 1 then i = t else i < t then if i < 36 ∧ Explicit t i = 1 then 3 else 2 else 0) = 1 then 1 else (fac kd d) (sE i)) = …
    gr [map_zero (fac kd d)]
  --> ⊢ (∑ i ∈ range 40, 4611686018427387904 • if kd = 3 then if v = 0 ∧ i = 0 then 1 else 0 else (fac kd d) (if if v % 2 = 1 then i = t else i < t then if i % 2 = v / 2 then sE i else 0 else 0)) = …
  rw [← smul_sum, fc, uv]; congr 1
  --> ⊢ (∑ x ∈ range 40, if kd = 3 then if v = 0 ∧ x = 0 then 1 else 0 else (fac kd d) (if if v % 2 = 1 then x = t else x < t then if x % 2 = v / 2 then sE x else 0 else 0)) = if kd = 3 then if v = 0 then 1 else 0 else (part kd 0 (dir d)) (Avg (if v % 2 = 1 then if t % 2 = v / 2 then sE t else 0 else us sE (v / 2) t))
  by_cases h : kd = 3
  --> h : kd = 3
  · simp [h, ite_and]
  --> h : ¬kd = 3
  simp only [h, if_false, ← map_sum]; refine congr_arg (fac kd d) ?_
  --> ⊢ (∑ x ∈ range 40, if if v % 2 = 1 then x = t else x < t then if x % 2 = v / 2 then sE x else 0 else 0) = if v % 2 = 1 then if t % 2 = v / 2 then sE t else 0 else us sE (v / 2) t
  obtain g | g := v.mod_two_eq_zero_or_one <;> simp [g, ht]
  --> g : v % 2 = 0
  --> ⊢ (∑ x ∈ range 40, if x < t then if x % 2 = v / 2 then sE x else 0 else 0) = us sE (v / 2) t
  exact (sum_cut ht.le fun _ _ _ => if_neg ω).trans (sumc fun _ h => if_pos h)

end Numerics
end
end

section -- G.Raws

noncomputable section
set_option autoImplicit false set_option maxHeartbeats 400000 set_option maxRecDepth 1500 open Finset
/-! Products of ranges of factors. -/
namespace Numerics
variable [Big] [OK] [Env]
variable {a b c d e g i j k l m n o p q r s t v w x y it lo cn kd kk row pat nest w0 w1 w2 w3 w4 w5 w6 u0 u1 u2 u3 u4 u5 u6 v0 v1 v2 v3 v4 v5 v6 c0 c1 c2 c3 c4 c5 c6 d0 d1 d2 d3 d4 d5 d6 z0 z1 z2 z3 z4 z5 z6 : ℕ} {S T C : Finset Λ} {f sl z : ℕ}
def Rng (p : ℕ) := ∃ l < 2560, Fbeg l ≤ p % 16777216 ∧ p % 16777216 < p / 16777216 ∧ p / 16777216 ≤ Fbeg (l + 1)
def rmass (p : ℕ) := ∑ n ∈ range (p / 16777216 - p % 16777216), FMag (p % 16777216 + n)
def rng (p : ℕ) := fs (p % 16777216) (p / 16777216 - p % 16777216)
pace
lemma Rng.mass (h : Rng p) : RMass p = rmass p ∧ p % 16777216 < p / 16777216 ∧ p / 16777216 ≤ Ftn := by
  obtain ⟨l, hl, a, b, c⟩ := h
  --> l : ℕ;  hl : l < 2560;  a : Fbeg l ≤ p % 16777216;  b : p % 16777216 < p / 16777216
  --> c : p / 16777216 ≤ Fbeg (l + 1)
  refine ⟨?_, b, c.trans (Fbeg_top hl)⟩
  --> ⊢ RMass p = rmass p
  rw [RMass_d, rmass, ← cum FCum_d, Nat.add_sub_cancel' b.le]
  --> ⊢ ∑ t ∈ range (p / 16777216 - p % 16777216), FMag (p % 16777216 + t) < 9223372036854775808
  exact ((sub_le_sum _ a ω).trans (f_FMag l hl)).trans_lt ω[]
lemma norm_rng : ‖rng p‖ ≤ rmass p := by
  rw [rmass, rng, fs, Nat.cast_sum]; /-> ⊢ ‖∑ i ∈ range (p / 16777216 - p % 16777216), Sv (FEnt (5 * (p % 16777216 + i) + 1)) • fu FEnt (5 * (p % 16777216 + i))‖ ≤ ∑ x ∈ range (p / 16777216 - p % 16777216), ↑(FMag (p % 16777216 + x)) -/ exact norm_sum_le_of_le _ fun _ _ => by grw [norm_smul, norm_fu]; /-> x✝ : x✝¹ ∈ range (p / 16777216 - p % 16777216)  ⊢ ‖Sv (FEnt (5 * (p % 16777216 + x✝¹) + 1))‖ * 1 ≤ ↑(FMag (p % 16777216 + x✝¹)) -/ simp [abs_Sv, FMag_d]
def lz (p : ℕ) := if p = 0 then 1 else if p / 16777216 = p % 16777216 + 1 then sg (FEnt (5 * (p % 16777216) + 1)) • fu FEnt (5 * (p % 16777216)) else (rmass p : ℝ)⁻¹ • rng p
lemma norm_lz : ‖lz p‖ ≤ 1 := by unfold lz; split_ifs; /-> h✝ : p = 0  ⊢ ‖1‖ ≤ 1 -/ exacts [norm_one.le, by simp [norm_smul, norm_fu], (unit_of norm_rng).1]
@[simp] lemma lz_zero : lz 0 = 1 := if_pos rfl
def fm (p : ℕ) := ∏ n ∈ range (Fold p / 4), zz (pt (FSite p n))
pace
lemma Rng.eq (h : Rng p) : rng p = Sv (RSigned p) • (fm p * lz (if Fold p = 0 then p else 0)) := by
  obtain ⟨a, b, c⟩ := h.mass
  --> a : RMass p = rmass p;  b : p % 16777216 < p / 16777216;  c : p / 16777216 ≤ Ftn
  have e : rng p = (rmass p : ℝ) • lz p := by
    rw [lz, if_neg ω]; split_ifs with g
    --> g : p / 16777216 = p % 16777216 + 1
    --> ⊢ rng p = ↑(rmass p) • sg (FEnt (5 * (p % 16777216) + 1)) • fu FEnt (5 * (p % 16777216))
    · simp [rng, rmass, fs, g, Sv_eq, FMag_d]; /-> ⊢ (sg (FEnt (5 * (p % 16777216) + 1)) * ↑(FEnt (5 * (p % 16777216) + 1) / 2)) • fu FEnt (5 * (p % 16777216)) = ↑(FEnt (5 * (p % 16777216) + 1) / 2) • … -/ module
    --> g : ¬p / 16777216 = p % 16777216 + 1  ⊢ rng p = ↑(rmass p) • (↑(rmass p))⁻¹ • rng p
    exact (unit_of norm_rng).2.symm
  rw [Sv_of (RSigned_d p), a, e, fm]
  --> ⊢ ↑(rmass p) • lz p = (sg (Fold p / 2) * ↑(rmass p)) • ((∏ n ∈ range (Fold p / 4), zz (pt (FSite p n))) * lz (if Fold p = 0 then p else 0))
  have F := Fold_d p
  --> F : Fold p = have e := p % 16777216; if p / 16777216 = e + 1 ∧ FEnt (5 * e) / 16 % 64 = 0 then 1 + 2 * (FEnt (5 * e + 1) % 2) + 4 * (FEnt (5 * e) % 16) else 0
  dsimp only at F; split_ifs at F with g; swap
  --> g : ¬(p / 16777216 = p % 16777216 + 1 ∧ FEnt (5 * (p % 16777216)) / 16 % 64 = 0);  F : Fold p = 0
  · simp [F, sg]
  --> g : p / 16777216 = p % 16777216 + 1 ∧ FEnt (5 * (p % 16777216)) / 16 % 64 = 0
  --> F : Fold p = 1 + 2 * (FEnt (5 * (p % 16777216) + 1) % 2) + 4 * (FEnt (5 * (p % 16777216)) % 16)
  rw [lz, if_neg ω, if_pos g.1, if_neg ω, fu, if_pos g.2, rmon_eq (FEnt_good ω).1.1, sg_congr (b := Fold p / 2) ω[F], show _ % 16 = Fold p / 4 from ω[F]]
  --> ⊢ ↑(rmass p) • sg (Fold p / 2) • ∏ n ∈ range (Fold p / 4), zz (pt (Dig (FEnt (5 * (p % 16777216) + 2 + n / 4)) n)) = (sg (Fold p / 2) * ↑(rmass p)) • (… * lz 0)
  simp [FSite_d]; /-> ⊢ … = (sg (Fold p / 2) * ↑(rmass p)) • ∏ n ∈ range (Fold p / 4), zz (pt (Dig (FEnt (5 * (p % 16777216) + 2 + n / 4)) n)) -/ module
lemma pieces (hq : q < 235520) (e : n = Pieces q f g) : (∀ a < n, Rng (Piece q f n a)) ∧ ∑ a ∈ range (n), rng (Piece q f n a) = FL (RList q f) := by
  have hl : RList q f < 2560 := by
    have this (a b) : Quad a b < 4 := by rw [Quad_d]; /-> ⊢ (if b = 0 then a else if b = 1 then a / 4 else a / 16) % 4 < 4 -/ omega
    rw [RList_d, FList_d, TyK_d]; generalize (f + Rot q) % 3 = f; /-> e : n = Pieces q f✝ g  ⊢ ((q / 5888 * 4 + Quad q f) * 4 + Quad (Ty (q / 64 % 23) / 16) f) * 4 + q / 1472 % 4 < 2560 -/ om [hq, this q f, this (Ty (q / 64 % 23) / 16) f]
  simp only [Pieces_d, Piece_d] at e ⊢
  --> e : n = min (Cut q f g + 1) (Fbeg (RList q f + 1) - Fbeg (RList q f))
  --> ⊢ (∀ a < n, Rng (Fbeg (RList q f) + a + 16777216 * if a + 1 < n then Fbeg (RList q f) + a + 1 else Fbeg (RList q f + 1))) ∧ ∑ x ∈ range n, rng (Fbeg (RList q f) + x + 16777216 * if x + 1 < n then Fbeg (RList q f) + x + 1 else Fbeg (RList q f + 1)) = FL (RList q f)
  generalize RList q f = l at *
  --> l : ℕ;  hl : l < 2560;  e : n = min (Cut q f g + 1) (Fbeg (l + 1) - Fbeg l)
  --> ⊢ (∀ a < n, Rng (Fbeg l + a + 16777216 * if a + 1 < n then Fbeg l + a + 1 else Fbeg (l + 1))) ∧ ∑ x ∈ range n, rng (Fbeg l + x + 16777216 * if x + 1 < n then Fbeg l + x + 1 else Fbeg (l + 1)) = FL l
  have t := (Fbeg_top hl).trans_lt f_Fbeg.2.2.1
  --> t : Fbeg l.succ < 16777216
  have this (a b) (h : a < n) : (Fbeg l + a + 16777216 * b) % 16777216 = Fbeg l + a ∧ (Fbeg l + a + 16777216 * b) / 16777216 = b := by simp only [Nat.succ_eq_add_one] at t; /-> t : Fbeg (l + 1) < 16777216 -/ omega
  refine ⟨fun a h => ⟨l, hl, by simp only [this a _ h]; split_ifs <;> omega⟩, ?_⟩
  --> ⊢ ∑ x ∈ range n, rng (Fbeg l + x + 16777216 * if x + 1 < n then Fbeg l + x + 1 else Fbeg (l + 1)) = FL l
  rcases n with _ | n
  --> e : 0 = min (Cut q f g + 1) (Fbeg (l + 1) - Fbeg l);  this : ∀ (a b : ℕ), a < 0 → …
  --> ⊢ ∑ x ∈ range 0, rng (Fbeg l + x + 16777216 * if x + 1 < 0 then Fbeg l + x + 1 else Fbeg (l + 1)) = FL l
  · simp [FL, fs, show Fbeg (l + 1) - Fbeg l = 0 from ω]
  --> e : n + 1 = min (Cut q f g + 1) (Fbeg (l + 1) - Fbeg l);  this : ∀ (a b : ℕ), a < n + 1 → …
  --> ⊢ ∑ x ∈ range (n + 1), rng (Fbeg l + x + 16777216 * if x + 1 < n + 1 then Fbeg l + x + 1 else Fbeg (l + 1)) = FL l
  rw [FL, fs, show Fbeg (l + 1) - Fbeg l = n + (Fbeg (l + 1) - (Fbeg l + n)) from ω, sum_range_succ, sum_range_add]
  --> ⊢ ∑ x ∈ range n, … + rng (Fbeg l + n + 16777216 * if n + 1 < n + 1 then Fbeg l + n + 1 else Fbeg (l + 1)) = ∑ x ∈ range n, Sv (FEnt (5 * (Fbeg l + x) + 1)) • fu FEnt (5 * (Fbeg l + x)) + ∑ x ∈ range (Fbeg (l + 1) - (Fbeg l + n)), Sv (FEnt (5 * (Fbeg l + (n + x)) + 1)) • fu FEnt (5 * (Fbeg l + (n + x)))
  refine congr_arg₂ _ (sumc fun a h => ?_) ?_ <;> rw [rng, (this _ _ ω).1, (this _ _ ω).2, fs]
  --> a : ℕ;  h : a < n
  --> ⊢ ∑ i ∈ range ((if a + 1 < n + 1 then Fbeg l + a + 1 else Fbeg (l + 1)) - (Fbeg l + a)), Sv (FEnt (5 * (Fbeg l + a + i) + 1)) • fu FEnt (5 * (Fbeg l + a + i)) = Sv (FEnt (5 * (Fbeg l + a) + 1)) • fu FEnt (5 * (Fbeg l + a))
  · simp [h]
  --> ⊢ ∑ i ∈ range ((if n + 1 < n + 1 then Fbeg l + n + 1 else Fbeg (l + 1)) - (Fbeg l + n)), Sv (FEnt (5 * (Fbeg l + n + i) + 1)) • fu FEnt (5 * (Fbeg l + n + i)) = …
  simp [add_assoc]
omit [OK] [Env] in
lemma level {off cnt own : ℕ → ℕ} (h : ∀ g, off g = if g = 0 then 0 else off (g - 1) + cnt (g - 1)) (hn : n = off m)
    (ho : ∀ g < m, ∀ a < cnt g, own (off g + a) = g) (G : ℕ → B) (F : ℕ → ℕ → B) : ∑ p ∈ range (n), G (own p) * F (own p) (p - off (own p)) = ∑ g ∈ range (m), G g * ∑ a ∈ range (cnt g), F g a := by
  simpa only [mul_sum] using expand h hn ho fun g a => G g * F g a
lemma La_ok (h : a < Lan) : LaOwn a < 235520 ∧ Active (LaOwn a) = 1 ∧ Rng (LaRng a) := by
  obtain ⟨q, c⟩ := expand_lt Laoff_d Lan_d f_La h
  --> q : LaOwn a < 235520;  c : a - Laoff (LaOwn a) < Lacnt (LaOwn a)
  have e := Lacnt_d (LaOwn a)
  --> e : Lacnt (LaOwn a) = if Active (LaOwn a) = 1 then Pieces (LaOwn a) 0 0 else 0
  split_ifs at e with g
  --> g : Active (LaOwn a) = 1;  e : Lacnt (LaOwn a) = Pieces (LaOwn a) 0 0
  exacts [⟨q, g, by rw [LaRng_d]; exact (pieces q e).1 _ c⟩, ω]
pace
lemma Lb_ok (h : b < Lbn) : LbOwn b < Lan ∧ Rng (LbRng b) := by
  obtain ⟨q, c⟩ := expand_lt Lboff_d Lbn_d f_Lb h
  --> q : LbOwn b < Lan;  c : b - Lboff (LbOwn b) < Lbcnt (LbOwn b)
  rw [LbRng_d]; /-> ⊢ LbOwn b < Lan ∧ Rng (have g := LbOwn b; Piece (LaOwn g) 1 (Lbcnt g) (b - Lboff g)) -/ exact ⟨q, (pieces (La_ok q).1 (Lbcnt_d _)).1 _ c⟩
lemma Lc_ok (h : r < Lcn) : LcOwn r < Lbn ∧ Rng (LcRng r) := by
  obtain ⟨q, c⟩ := expand_lt Lcoff_d Lcn_d f_Lc h
  --> q : LcOwn r < Lbn;  c : r - Lcoff (LcOwn r) < Lccnt (LcOwn r)
  rw [LcRng_d]; /-> ⊢ LcOwn r < Lbn ∧ Rng (have g := LcOwn r; Piece (LaOwn (LbOwn g)) 2 (Lccnt g) (r - Lcoff g)) -/ exact ⟨q, (pieces (La_ok (Lb_ok q).1).1 (Lccnt_d _)).1 _ c⟩
lemma raw_sum (G : ℕ → B) : ∑ r ∈ range (Lcn), G (LaOwn (LbOwn (LcOwn r))) * rng (LaRng (LbOwn (LcOwn r))) * rng (LbRng (LcOwn r)) * rng (LcRng r) =
    ∑ q ∈ range (235520), if Active q = 1 then G q * (FL (FList q 0) * FL (FList q 1) * FL (FList q 2)) else 0 := by
  simp only [LcRng_d]
  --> ⊢ ∑ x ∈ range Lcn, G (LaOwn (LbOwn (LcOwn x))) * rng (LaRng (LbOwn (LcOwn x))) * rng (LbRng (LcOwn x)) * rng (Piece (LaOwn (LbOwn (LcOwn x))) 2 (Lccnt (LcOwn x)) (x - Lcoff (LcOwn x))) = …
  rw [level Lcoff_d Lcn_d f_Lc (fun b => G (LaOwn (LbOwn b)) * rng (LaRng (LbOwn b)) * rng (LbRng b)) fun g a => rng (Piece (LaOwn (LbOwn g)) 2 (Lccnt g) a),
    sumc fun g h => congr_arg _ (pieces (La_ok (Lb_ok h).1).1 (Lccnt_d g)).2]
  --> ⊢ ∑ i ∈ range Lbn, G (LaOwn (LbOwn i)) * rng (LaRng (LbOwn i)) * rng (LbRng i) * FL (RList (LaOwn (LbOwn i)) 2) = …
  simp only [mul_right_comm _ (rng _) (FL _), LbRng_d]
  --> ⊢ ∑ x ∈ range Lbn, G (LaOwn (LbOwn x)) * FL (RList (LaOwn (LbOwn x)) 2) * rng (LaRng (LbOwn x)) * rng (Piece (LaOwn (LbOwn x)) 1 (Lbcnt (LbOwn x)) (x - Lboff (LbOwn x))) = …
  rw [level Lboff_d Lbn_d f_Lb (fun a => G (LaOwn a) * FL (RList (LaOwn a) 2) * rng (LaRng a)) fun g a => rng (Piece (LaOwn g) 1 (Lbcnt g) a),
    sumc fun g h => congr_arg _ (pieces (La_ok h).1 (Lbcnt_d g)).2]
  --> ⊢ ∑ i ∈ range Lan, G (LaOwn i) * FL (RList (LaOwn i) 2) * rng (LaRng i) * FL (RList (LaOwn i) 1) = …
  simp only [mul_right_comm _ (rng _) (FL _), LaRng_d]
  --> ⊢ ∑ x ∈ range Lan, G (LaOwn x) * FL (RList (LaOwn x) 2) * FL (RList (LaOwn x) 1) * rng (Piece (LaOwn x) 0 (Lacnt (LaOwn x)) (x - Laoff (LaOwn x))) = …
  rw [level Laoff_d Lan_d f_La (fun q => G q * FL (RList q 2) * FL (RList q 1)) fun g a => rng (Piece g 0 (Lacnt g) a)]
  --> ⊢ ∑ g ∈ range 235520, G g * FL (RList g 2) * FL (RList g 1) * ∑ a ∈ range (Lacnt g), rng (Piece g 0 (Lacnt g) a) = …
  refine sumc fun q h => ?_
  --> q : ℕ;  h : q < 235520
  --> ⊢ G q * FL (RList q 2) * FL (RList q 1) * ∑ a ∈ range (Lacnt q), rng (Piece q 0 (Lacnt q) a) = …
  have e := Lacnt_d q
  --> e : Lacnt q = if Active q = 1 then Pieces q 0 0 else 0
  split_ifs at e ⊢; swap
  --> h✝ : ¬Active q = 1;  e : Lacnt q = 0
  --> ⊢ G q * FL (RList q 2) * FL (RList q 1) * ∑ a ∈ range (Lacnt q), rng (Piece q 0 (Lacnt q) a) = 0
  · simp [e]
  --> h✝ : Active q = 1;  e : Lacnt q = Pieces q 0 0
  --> ⊢ G q * FL (RList q 2) * FL (RList q 1) * ∑ a ∈ range (Lacnt q), rng (Piece q 0 (Lacnt q) a) = G q * (FL (FList q 0) * FL (FList q 1) * FL (FList q 2))
  simp only [(pieces h e).2, RList_d, ← Nat.add_mod_mod _ (Rot q)]
  --> ⊢ G q * FL (FList q ((2 + Rot q % 3) % 3)) * FL (FList q ((1 + Rot q % 3) % 3)) * FL (FList q ((0 + Rot q % 3) % 3)) = …
  have := (Rot q).mod_lt three_pos
  --> this : Rot q % 3 < 3
  interval_cases Rot q % 3 <;> simp only [Nat.reduceAdd, Nat.reduceMod] <;> ring
pace
lemma root_sum (ht : t < 40) (hs : sl < 10) (hd : d < 4) : (∑ q ∈ range (235520), if Active q = 1 then
    (if RSub q = t * 10 + sl ∧ q / 1472 % 4 = d then CoefR (CoefIx q) • zp (TyZ (q / 64 % 23)) 0 (dir d) else 0) * (FL (FList q 0) * FL (FList q 1) * FL (FList q 2)) else 0) =
    (98079714615416886934934209737619787751599303819750539264 : ℝ) • KerD sE t sl d := by
  rw [sum_mulr _ 1472 160, sum_eq_single_of_mem (4 * t + d) (mem_range.2 ω) fun i _ n => sumz fun j hj => ite_eq_right_iff.2 fun h => ?_]; swap
  --> i : ℕ;  x✝ : i ∈ range 160;  n : i ≠ 4 * t + d;  j : ℕ;  hj : j < 1472;  h : Active (1472 * i + j) = 1
  --> ⊢ (if RSub (1472 * i + j) = t * 10 + sl ∧ (1472 * i + j) / 1472 % 4 = d then CoefR (CoefIx (1472 * i + j)) • zp (TyZ ((1472 * i + j) / 64 % 23)) 0 (dir d) else 0) * (FL (FList (1472 * i + j) 0) * FL (FList (1472 * i + j) 1) * FL (FList (1472 * i + j) 2)) = 0
  · simp only [Active_d, ite_eq_iff, zero_ne_one, and_false, or_false] at h
    --> h : (RootEta (1472 * i + j) + (1472 * i + j) / 5888 % 2 < 2 ∧ (TyQ ((1472 * i + j) / 64 % 23) = 0 ∨ 36 ≤ (1472 * i + j) / 5888 ∨ (1472 * i + j) / 1472 % 4 < 2)) ∧ True
    rw [if_neg, zero_mul]; rw [RSub_d]; /-> ⊢ ¬(((1472 * i + j) / 5888 * 10 + 2 * if TyQ ((1472 * i + j) / 64 % 23) = 0 then 4 else (1472 * i + j) / 1472 % 4) + RootEta (1472 * i + j) = t * 10 + sl ∧ (1472 * i + j) / 1472 % 4 = d) -/ split_ifs <;> om [h.1.1, n, hj, hs]
  --> ⊢ (∑ i ∈ range 1472, if Active (1472 * (4 * t + d) + i) = 1 then (if RSub (1472 * (4 * t + d) + i) = t * 10 + sl ∧ (1472 * (4 * t + d) + i) / 1472 % 4 = d then CoefR (CoefIx (1472 * (4 * t + d) + i)) • zp (TyZ ((1472 * (4 * t + d) + i) / 64 % 23)) 0 (dir d) else 0) * (FL (FList (1472 * (4 * t + d) + i) 0) * FL (FList (1472 * (4 * t + d) + i) 1) * FL (FList (1472 * (4 * t + d) + i) 2)) else 0) = …
  trans ∑ ty ∈ range (23), (98079714615416886934934209737619787751599303819750539264 : ℝ) • if t % 2 + sl % 2 < 2 ∧ sl / 2 = (if TyQ ty = 0 then 4 else d) then (JJ d * if TyQ ty = 0 then 1 else if 36 ≤ t then 0.5 else if d < 2 then 1 else 0) •
    coef ty (ss d) • (zp (TyZ ty) 0 (dir d) * I1 (Ty ty / 8 % 2) (sl % 2) (fc (uv sE t) 0 (dir d) (TyK ty 0)) (fc (uv sE t) 0 (dir d) (TyK ty 1)) (fc (uv sE t) 0 (dir d) (TyK ty 2))) else 0; swap
  · rw [← smul_sum, KerD, ← sum_fiberwise_of_maps_to (g := TyQ) (t := range 2) fun _ _ => by rw [mem_range, TyQ_d]; /-> x✝ : x✝¹ ∈ range 23  ⊢ Ty x✝¹ % 2 < 2 -/ omega]
    refine congr_arg _ (sumc fun q _ => ?_)
    --> q : ℕ;  x✝ : q < 2  ⊢ (long)
    rw [sum_congr rfl fun _ h => by rw [(mem_filter.1 h).2], sum_ite_irrel, ← smul_sum, sum_filter, sum_const_zero, Ker, ker]
  --> ⊢ … = ∑ ty ∈ range 23, … • if t % 2 + sl % 2 < 2 ∧ sl / 2 = if TyQ ty = 0 then 4 else d then (JJ d * if TyQ ty = 0 then 1 else if 36 ≤ t then 0.5 else if d < 2 then 1 else 0) • coef ty (ss d) • (zp (TyZ ty) 0 (dir d) * I1 (Ty ty / 8 % 2) (sl % 2) (fc (uv sE t) 0 (dir d) (TyK ty 0)) (fc (uv sE t) 0 (dir d) (TyK ty 1)) (fc (uv sE t) 0 (dir d) (TyK ty 2))) else 0
  rw [sum_mulr _ 64 23]
  refine sumc fun ty hy => ?_
  --> ty : ℕ;  hy : ty < 23  ⊢ (long)
  rw [I1_eq ω ω, mul_sum, smul_sum, smul_sum, ite_sum_zero, smul_sum]
  refine sumc fun v hv => ?_
  --> v : ℕ;  hv : v < 64  ⊢ (long)
  generalize e : 1472 * (4 * t + d) + (64 * ty + v) = q
  --> q : ℕ;  e : 1472 * (4 * t + d) + (64 * ty + v) = q  ⊢ (long)
  have e1 : q / 64 % 23 = ty ∧ q / 5888 = t ∧ q / 1472 % 4 = d ∧ q / 64 % 92 = 23 * d + ty := by
    have : q / 64 = 92 * t + (23 * d + ty) := ω
    exact ⟨ω, ω, ω, ω⟩
  have e2 (a b) (h : a * b ∣ 64) : q / a % b = v / a % b := by
    rw [← Nat.mod_mul_right_div_self, ← Nat.mod_mod_of_dvd q h, show q % 64 = v from ω[e, hv], Nat.mod_mul_right_div_self]
  have e3 : q % 2 = v % 2 ∧ q % 4 = v % 4 := ω[e]
  have e4 : CoefR (CoefIx q) = (JJ d * if TyQ ty = 0 then 1 else if 36 ≤ t then 0.5 else if d < 2 then 1 else 0) / (1 + (v % 2 + v / 4 % 2 + v / 16 % 2) : ℕ) * coef ty (ss d) := by
    simp only [CoefIx_d, e1, e3, e2 4 2 ω[], e2 16 2 ω[]]
    --> ⊢ CoefR (((if t < 36 then 0 else 92) + (23 * d + ty)) * 4 + (v % 2 + v / 4 % 2 + v / 16 % 2)) = …
    generalize hc : v % 2 + v / 4 % 2 + v / 16 % 2 = c
    --> c : ℕ;  hc : v % 2 + v / 4 % 2 + v / 16 % 2 = c  ⊢ CoefR (… + c) = … / ↑(1 + c) * coef ty (ss d)
    generalize hi : _ * 4 + c = i
    --> i : ℕ;  hi : ((if t < 36 then 0 else 92) + (23 * d + ty)) * 4 + c = i  ⊢ CoefR i = …
    have : i / 4 % 23 = ty ∧ i / 92 % 4 = d ∧ (368 ≤ i ↔ 36 ≤ t) ∧ i % 4 = c := by
      keeping [show c < 4 from ω[hc], hi, hd, hy]; /-> h✝³ : c < 4 -/ split_ifs at * <;> exact ⟨ω, ω, ω, ω⟩
    simp only [CoefR_d, this, coef, JJ, ss, Nat.cast_ite, Nat.cast_one, Nat.cast_zero]
  simp only [FList_d, e1, e4]
  iterate 3 rw [FL_eq ht (by rw [Quad_d]; om []) (by rw [TyK_d, Quad_d]; om []) hd]
  simp (disch := decide) only [Active_d, RSub_d, RootEta_d, Quad_d, e1, e2, e3, Nat.reduceEqDiff, if_true, if_false, ite_eq_left_iff, imp_false, not_not, ite_mul, zero_mul, ← ite_and]
  generalize hE : Ty ty / 8 % 2 + _ + _ + _ = E
  --> E : ℕ;  hE : Ty ty / 8 % 2 + v / 2 % 2 + v / 8 % 2 + v / 32 % 2 = E  ⊢ (long)
  clear * - hs hd
  by_cases h : (t % 2 + sl % 2 < 2 ∧ sl / 2 = if TyQ ty = 0 then 4 else d) ∧ E = sl % 2
  --> h : (t % 2 + sl % 2 < 2 ∧ sl / 2 = if TyQ ty = 0 then 4 else d) ∧ E = sl % 2  ⊢ (long)
  · rw [if_pos h.1, if_pos h.2]
    by_cases g : TyQ ty = 0 ∨ 36 ≤ t ∨ d < 2
    --> g : TyQ ty = 0 ∨ 36 ≤ t ∨ d < 2  ⊢ (long)
    · rw [if_pos ⟨⟨ω, g⟩, ω, trivial⟩, div_eq_mul_inv]; algebra with ℝ
    --> g : ¬(TyQ ty = 0 ∨ 36 ≤ t ∨ d < 2)  ⊢ (long)
    simp only [not_or] at g; simp only [g]; /-> g : ¬TyQ ty = 0 ∧ ¬36 ≤ t ∧ ¬d < 2  ⊢ (long) -/ simp
  --> h : ¬((t % 2 + sl % 2 < 2 ∧ sl / 2 = if TyQ ty = 0 then 4 else d) ∧ E = sl % 2)  ⊢ (long)
  rw [if_neg fun g => ω[h, g.1.1, g.2.1]]
  --> ⊢ 0 = … • if … then … • coef ty (ss d) • (zp (TyZ ty) 0 (dir d) * if E = sl % 2 then (↑(1 + (v % 2 + v / 4 % 2 + v / 16 % 2)))⁻¹ • (fc (uv sE t) 0 (dir d) (TyK ty 0) (v % 4) * fc (uv sE t) 0 (dir d) (TyK ty 1) (v / 4 % 4) * fc (uv sE t) 0 (dir d) (TyK ty 2) (v / 16 % 4)) else 0) else 0
  obtain h | h := not_and_or.1 h <;> rw [if_neg h] <;> simp

lemma RSite_prod (hz : z < 4) (hd : d < 4) (p1 p2 p3 k1 k2 k3) : ∏ n ∈ range (z % 2 + z / 2 + k1 + k2 + k3), zz (pt (RSite z d p1 p2 p3 k1 k2 k3 n)) =
    zp z 0 (dir d) * (∏ n ∈ range (k1), zz (pt (FSite p1 n))) * (∏ n ∈ range (k2), zz (pt (FSite p2 n))) * (∏ n ∈ range (k3), zz (pt (FSite p3 n))) := by
  simp only [prod_range_add, zp, pow_eq_prod_const, ← (pt_nb hd).1, ← pt_zero]
  refine congr_arg₂ _ ( congr_arg₂ _ ( congr_arg₂ _ ( congr_arg₂ _ ( ?_ ) ?_ ) ?_ ) ?_ ) ?_ <;> refine prodc fun n h => congr_arg _ (congr_arg _ ?_) <;> simp (disch := omega) only [RSite_d, if_pos, if_neg, Nat.add_sub_cancel_left]
lemma RSrc_mon {p1 p2 p3} (h : RSrc q p1 p2 p3 0 % 16 ≤ 12) : rmon (RSrc q p1 p2 p3) 0 = zp (TyZ (q / 64 % 23)) 0 (dir (q / 1472 % 4)) * fm p1 * fm p2 * fm p3 := by
  rw [rmon_eq h, fm, fm, fm, ← RSite_prod (by rw [TyZ_d]; omega) ω]
  --> ⊢ ∏ n ∈ range (RSrc q p1 p2 p3 0 % 16), zz (pt (Dig (RSrc q p1 p2 p3 (0 + 2 + n / 4)) n)) = ∏ n ∈ range (TyZ (q / 64 % 23) % 2 + TyZ (q / 64 % 23) / 2 + Fold p1 / 4 + Fold p2 / 4 + Fold p3 / 4), zz (pt (RSite (TyZ (q / 64 % 23)) (q / 1472 % 4) p1 p2 p3 (Fold p1 / 4) (Fold p2 / 4) (Fold p3 / 4) n))
  refine prod_congr (congr_arg _ ?_) fun n _ => congr_arg _ (congr_arg _ (.trans (congr_arg (Dig · n) ?_) (Sm.dig fun n => ?_)))
  --> ⊢ RSrc q p1 p2 p3 0 % 16 = … + Fold p3 / 4
  · simp only [RSrc_d, if_true] at h ⊢; split_ifs at h ⊢ <;> omega
  --> n : ℕ
  --> x✝ : n ∈ range (TyZ (q / 64 % 23) % 2 + TyZ (q / 64 % 23) / 2 + Fold p1 / 4 + Fold p2 / 4 + Fold p3 / 4)
  --> ⊢ RSrc q p1 p2 p3 (0 + 2 + n / 4) = wd (RSite (TyZ (q / 64 % 23)) (q / 1472 % 4) p1 p2 p3 (Fold p1 / 4) (Fold p2 / 4) (Fold p3 / 4)) (n / 4)
  · simp (disch := omega) only [RSrc_d, wd_eq, if_neg, zero_add, add_zero, Nat.add_sub_cancel_left]
  --> x✝ : n✝ ∈ range (TyZ (q / 64 % 23) % 2 + TyZ (q / 64 % 23) / 2 + Fold p1 / 4 + Fold p2 / 4 + Fold p3 / 4)
  --> n : ℕ
  --> ⊢ RSite (TyZ (q / 64 % 23)) (q / 1472 % 4) p1 p2 p3 (Fold p1 / 4) (Fold p2 / 4) (Fold p3 / 4) n < 65536
  simp only [RSite_d, FSite_d]; split_ifs <;> first | apply Dig_lt | om [(pt_nb (d := q / 1472 % 4) ω).2.o]
def lzs (r : ℕ) := ∏ f ∈ range (3), lz (Pend r f)
def rv (r : ℕ) := rmon RRec (5 * r) * lzs r
pace
lemma norm_prod_lz (f : ℕ → ℕ) : ‖∏ i ∈ range (n), lz (f i)‖ ≤ 1 := (Finset.norm_prod_le _ _).trans (prod_le_one (by simp) fun _ _ => norm_lz)
lemma RRec_eq (r f) (h : f < 5) : RRec (5 * r + f) = RSrc (LaOwn (LbOwn (LcOwn r))) (LaRng (LbOwn (LcOwn r))) (LbRng (LcOwn r)) (LcRng r) f := by
  rw [RRec_d, show (5 * r + f) / 5 = r from ω, show (5 * r + f) % 5 = f from ω]
lemma RRec_head (h : r < Lcn) : RRec (5 * r) / 1024 % 4096 = RSub (LaOwn (LbOwn (LcOwn r))) ∧ RRec (5 * r) / 4194304 = LaOwn (LbOwn (LcOwn r)) / 1472 % 4 ∧ (RRec (5 * r) / 16 % 64 = 0 → ∀ f, Pend r f = 0) := by
  obtain ⟨a, b, -⟩ := La_ok (Lb_ok (Lc_ok h).1).1
  --> a : LaOwn (LbOwn (LcOwn r)) < 235520;  b : Active (LaOwn (LbOwn (LcOwn r))) = 1
  simp only [Active_d, ite_eq_iff, zero_ne_one, and_false, or_false] at b
  --> b : (RootEta (LaOwn (LbOwn (LcOwn r))) + LaOwn (LbOwn (LcOwn r)) / 5888 % 2 < 2 ∧ (TyQ (LaOwn (LbOwn (LcOwn r)) / 64 % 23) = 0 ∨ 36 ≤ LaOwn (LbOwn (LcOwn r)) / 5888 ∨ LaOwn (LbOwn (LcOwn r)) / 1472 % 4 < 2)) ∧ True
  have : RSub (LaOwn (LbOwn (LcOwn r))) < 400 := by rw [RSub_d]; /-> ⊢ (LaOwn (LbOwn (LcOwn r)) / 5888 * 10 + 2 * if TyQ (LaOwn (LbOwn (LcOwn r)) / 64 % 23) = 0 then 4 else LaOwn (LbOwn (LcOwn r)) / 1472 % 4) + RootEta (LaOwn (LbOwn (LcOwn r))) < 400 -/ split_ifs <;> om [a, b.1.1]
  have e := RRec_eq r 0 ω
  --> e : RRec (5 * r + 0) = RSrc (LaOwn (LbOwn (LcOwn r))) (LaRng (LbOwn (LcOwn r))) (LbRng (LcOwn r)) (LcRng r) 0
  simp only [RSrc_d, if_true, add_zero] at e
  --> e : RRec (5 * r) = (min 15 (TyZ (LaOwn (LbOwn (LcOwn r)) / 64 % 23) % 2 + TyZ (LaOwn (LbOwn (LcOwn r)) / 64 % 23) / 2 + Fold (LaRng (LbOwn (LcOwn r))) / 4 + Fold (LbRng (LcOwn r)) / 4 + Fold (LcRng r) / 4) + if Fold (LaRng (LbOwn (LcOwn r))) = 0 ∨ Fold (LbRng (LcOwn r)) = 0 ∨ Fold (LcRng r) = 0 then 16 else 0) + 1024 * RSub (LaOwn (LbOwn (LcOwn r))) + 4194304 * (LaOwn (LbOwn (LcOwn r)) / 1472 % 4)
  generalize hk : min 15 _ = k at e
  --> k : ℕ
  --> hk : min 15 (TyZ (LaOwn (LbOwn (LcOwn r)) / 64 % 23) % 2 + TyZ (LaOwn (LbOwn (LcOwn r)) / 64 % 23) / 2 + Fold (LaRng (LbOwn (LcOwn r))) / 4 + Fold (LbRng (LcOwn r)) / 4 + Fold (LcRng r) / 4) = k
  --> e : RRec (5 * r) = (k + …) + … + …
  replace hk : k ≤ 15 := hk ▸ min_le_left _ _
  split_ifs at e with g <;> refine ⟨ω[e, hk, this], ω[e, hk, this], fun i f => ?_⟩
  --> g : Fold (LaRng (LbOwn (LcOwn r))) = 0 ∨ Fold (LbRng (LcOwn r)) = 0 ∨ Fold (LcRng r) = 0
  --> e : RRec (5 * r) = k + 16 + 1024 * RSub (LaOwn (LbOwn (LcOwn r))) + 4194304 * (LaOwn (LbOwn (LcOwn r)) / 1472 % 4)
  --> i : RRec (5 * r) / 16 % 64 = 0;  f : ℕ  ⊢ Pend r f = 0
  · om [e, hk, i]
  --> g : ¬(Fold (LaRng (LbOwn (LcOwn r))) = 0 ∨ Fold (LbRng (LcOwn r)) = 0 ∨ Fold (LcRng r) = 0)
  --> e : RRec (5 * r) = k + 0 + 1024 * RSub (LaOwn (LbOwn (LcOwn r))) + 4194304 * (LaOwn (LbOwn (LcOwn r)) / 1472 % 4)
  --> i : RRec (5 * r) / 16 % 64 = 0;  f : ℕ  ⊢ Pend r f = 0
  simp only [Pend_d]; /-> ⊢ (if Fold (if f = 0 then LaRng (LbOwn (LcOwn r)) else if f = 1 then LbRng (LcOwn r) else LcRng r) = 0 then if f = 0 then LaRng (LbOwn (LcOwn r)) else if f = 1 then LbRng (LcOwn r) else LcRng r else 0) = 0 -/ gr [g]
pace
lemma RRec_err (h : r < Lcn) : ‖CoefR (CoefIx (LaOwn (LbOwn (LcOwn r)))) • zp (TyZ (LaOwn (LbOwn (LcOwn r)) / 64 % 23)) 0 (dir (LaOwn (LbOwn (LcOwn r)) / 1472 % 4)) *
    rng (LaRng (LbOwn (LcOwn r))) * rng (LbRng (LcOwn r)) * rng (LcRng r) - (21267647932558653966460912964485513216 : ℝ) • Sv (RRec (5 * r + 1)) • rv r‖ ≤ RErr r := by
  have c := Lc_ok h
  --> c : LcOwn r < Lbn ∧ Rng (LcRng r)
  have b := Lb_ok c.1
  --> b : LbOwn (LcOwn r) < Lan ∧ Rng (LbRng (LcOwn r))
  have e : RRec (5 * r) = _ := RRec_eq r 0 ω
  --> e : RRec (5 * r) = RSrc (LaOwn (LbOwn (LcOwn r))) (LaRng (LbOwn (LcOwn r))) (LbRng (LcOwn r)) (LcRng r) 0
  have m (g : RRec (5 * r) % 16 ≤ 12) := (same e fun f h _ => by rw [RRec_eq r f h, zero_add]).1.trans (RSrc_mon (e ▸ g))
  --> m : RRec (5 * r) % 16 ≤ 12 → rmon RRec (5 * r) = zp (TyZ (LaOwn (LbOwn (LcOwn r)) / 64 % 23)) 0 (dir (LaOwn (LbOwn (LcOwn r)) / 1472 % 4)) * fm (LaRng (LbOwn (LcOwn r))) * fm (LbRng (LcOwn r)) * fm (LcRng r)
  generalize hu : zp _ _ _ * _ * _ * _ = u at m
  --> u : B
  --> hu : zp (TyZ (LaOwn (LbOwn (LcOwn r)) / 64 % 23)) 0 (dir (LaOwn (LbOwn (LcOwn r)) / 1472 % 4)) * fm (LaRng (LbOwn (LcOwn r))) * fm (LbRng (LcOwn r)) * fm (LcRng r) = u
  --> m : RRec (5 * r) % 16 ≤ 12 → rmon RRec (5 * r) = u
  have n : ‖u * lzs r‖ ≤ 1 := hu ▸ nmul (nmul ( nmul ( nmul ( nmul ((norm_pow_le _ _).trans (by simp)) ((norm_pow_le _ _).trans (by simp)) ) (norm_prod_zz _) ) (norm_prod_zz _) ) (norm_prod_zz _)) (norm_prod_lz _)
  have : Sv (RRec (5 * r + 1)) • rv r = Sv (RRec (5 * r + 1)) • (u * lzs r) := by
    have := Rlive_spec h
    --> this : if Rin r = 1 then Good 63 RRec (5 * r) else Sv (RRec (5 * r + 1)) = 0 ∨ RRec (5 * r) % 16 ≤ 12 ∧ rmon RRec (5 * r) = 0
    split_ifs at this
    --> h✝ : Rin r = 1;  this : Good 63 RRec (5 * r)
    · rw [rv, m this.1]
    --> h✝ : ¬Rin r = 1;  this : Sv (RRec (5 * r + 1)) = 0 ∨ RRec (5 * r) % 16 ≤ 12 ∧ rmon RRec (5 * r) = 0
    obtain g | g := this
    --> g : Sv (RRec (5 * r + 1)) = 0
    · simp [g]
    --> g : RRec (5 * r) % 16 ≤ 12 ∧ rmon RRec (5 * r) = 0
    rw [rv, m g.1]
  simp only [this, RErr_d, abs_sub_comm (_ * Sv (RRec _))]
  --> ⊢ ‖… - … • Sv (RRec (5 * r + 1)) • (u * lzs r)‖ ≤ |CoefR (CoefIx (LaOwn (LbOwn (LcOwn r)))) * Sv (RSigned (LaRng (LbOwn (LcOwn r)))) * Sv (RSigned (LbRng (LcOwn r))) * Sv (RSigned (LcRng r)) - 21267647932558653966460912964485513216 * Sv (RRec (5 * r + 1))|
  refine le_trans ?_ (mul_le_of_le_one_right (abs_nonneg _) n)
  --> ⊢ … ≤ … * ‖u * lzs r‖
  rw [← Real.norm_eq_abs, ← norm_smul, c.2.eq, b.2.eq, (La_ok b.1).2.2.eq, ← hu]
  refine (congr_arg _ ?_).le
  simp only [lzs, prod_range_succ, prod_range_zero, Pend_d, Nat.reduceEqDiff, if_true, if_false]; algebra with ℝ
lemma KerD_err (ht : t < 40) (hs : sl < 10) (hd : d < 4) (e : t * 10 + sl = l) :
    ‖(98079714615416886934934209737619787751599303819750539264 : ℝ) • KerD sE t sl d - (21267647932558653966460912964485513216 : ℝ) • ∑ n ∈ range (Rbeg (l + 1) - Rbeg l), Sv (Racc (Rt (Rbeg l + n) % 67108864) d) • rv (Rsrc (Rbeg l + n))‖ ≤
    ∑ r ∈ range (Lcn), if RRec (5 * r) / 1024 % 4096 = l ∧ RRec (5 * r) / 4194304 = d then RErr r else 0 := by
  rw [Rmerge rv (fun _ _ h => by simp [rv, h]) (fun r h g => by simp [rv, lzs, (RRec_head h).2.2 g]) ω, ← root_sum ht hs hd, ← raw_sum, smul_sum, ← sum_sub_distrib]
  --> ⊢ ‖∑ x ∈ range Lcn, ((if RSub (LaOwn (LbOwn (LcOwn x))) = t * 10 + sl ∧ LaOwn (LbOwn (LcOwn x)) / 1472 % 4 = d then CoefR (CoefIx (LaOwn (LbOwn (LcOwn x)))) • zp (TyZ (LaOwn (LbOwn (LcOwn x)) / 64 % 23)) 0 (dir d) else 0) * rng (LaRng (LbOwn (LcOwn x))) * rng (LbRng (LcOwn x)) * rng (LcRng x) - … • if RRec (5 * x) / 1024 % 4096 = l ∧ (d = 4 ∨ RRec (5 * x) / 4194304 = d) then Sv (RRec (5 * x + 1)) • rv x else 0)‖ ≤ …
  refine norm_sum_le_of_le _ fun r h => ?_
  --> r : ℕ;  h : r ∈ range Lcn
  --> ⊢ ‖(if RSub (LaOwn (LbOwn (LcOwn r))) = t * 10 + sl ∧ LaOwn (LbOwn (LcOwn r)) / 1472 % 4 = d then CoefR (CoefIx (LaOwn (LbOwn (LcOwn r)))) • zp (TyZ (LaOwn (LbOwn (LcOwn r)) / 64 % 23)) 0 (dir d) else 0) * rng (LaRng (LbOwn (LcOwn r))) * rng (LbRng (LcOwn r)) * rng (LcRng r) - … • if RRec (5 * r) / 1024 % 4096 = l ∧ (d = 4 ∨ RRec (5 * r) / 4194304 = d) then Sv (RRec (5 * r + 1)) • rv r else 0‖ ≤ …
  rw [mem_range] at h
  --> h : r < Lcn
  simp only [RRec_head h, e, hd.ne, false_or]
  --> ⊢ ‖(if RSub (LaOwn (LbOwn (LcOwn r))) = l ∧ … then … else 0) * rng (LaRng (LbOwn (LcOwn r))) * rng (LbRng (LcOwn r)) * rng (LcRng r) - … • if RSub (LaOwn (LbOwn (LcOwn r))) = l ∧ LaOwn (LbOwn (LcOwn r)) / 1472 % 4 = d then Sv (RRec (5 * r + 1)) • rv r else 0‖ ≤ if RSub (LaOwn (LbOwn (LcOwn r))) = l ∧ LaOwn (LbOwn (LcOwn r)) / 1472 % 4 = d then RErr r else 0
  split_ifs with g
  --> g : RSub (LaOwn (LbOwn (LcOwn r))) = l ∧ LaOwn (LbOwn (LcOwn r)) / 1472 % 4 = d
  --> ⊢ ‖… * rng (LaRng (LbOwn (LcOwn r))) * rng (LbRng (LcOwn r)) * rng (LcRng r) - … • Sv (RRec (5 * r + 1)) • rv r‖ ≤ RErr r
  exacts [g.2 ▸ RRec_err h, by simp]

end Numerics
end
end

section -- G.Items

noncomputable section
set_option autoImplicit false set_option maxHeartbeats 400000 set_option maxRecDepth 1500 open Finset
/-! The items, and how they approximate the kernel. -/
namespace Numerics
variable [Big] [OK]
variable {a b c d e g i j k l m n o p q r s t v w x y it lo cn kd kk row pat nest w0 w1 w2 w3 w4 w5 w6 u0 u1 u2 u3 u4 u5 u6 v0 v1 v2 v3 v4 v5 v6 c0 c1 c2 c3 c4 c5 c6 d0 d1 d2 d3 d4 d5 d6 z0 z1 z2 z3 z4 z5 z6 : ℕ} {S T C : Finset Λ} {f sl : ℕ}
def Δ : ℝ := GapN / 144115188075855872
omit [Big] [OK] in
lemma GapN_ok : 144115188075855872 ≤ GapN ∧ GapN ≤ 288230376151711744 ∧ 1 ≤ Δ ∧ Δ ≤ 1.09 := by rw [Δ, GapN_d]; /-> ⊢ 144115188075855872 ≤ 156394518891102208 ∧ 156394518891102208 ≤ 288230376151711744 ∧ 1 ≤ ↑156394518891102208 / 144115188075855872 ∧ ↑156394518891102208 / 144115188075855872 ≤ 1.09 -/ norm_num
def Dk (k : ℕ) : ℝ := 523 / 256 * k - (k % 2 : ℕ) * Δ
pace
lemma Item_good (it) : Good 63 Item (8 * it) ∧ rmon Item (8 * it) = if it < Rtn then rmon RRec (5 * Rsrc it) else zz 0 := by
  have e (f) (h : f < 5) : Item (8 * it + f) = if it < Rtn then RRec (5 * Rsrc it + f) else if f = 0 then 8193 else if f = 2 then 32896 else 0 := by
    simp +contextual only [Item_d, show (8 * it + f) / 8 = it ∧ (8 * it + f) % 8 = f from ω, h, if_true]
  have e0 : Item (8 * it) = _ := e 0 ω
  --> e0 : Item (8 * it) = if it < Rtn then RRec (5 * Rsrc it + 0) else if 0 = 0 then 8193 else if 0 = 2 then 32896 else 0
  split_ifs with h
  --> h : it < Rtn  ⊢ Good 63 Item (8 * it) ∧ rmon Item (8 * it) = rmon RRec (5 * Rsrc it)
  · have := same (e0.trans (if_pos h)) fun f g _ => (e f g).trans (if_pos h)
    --> this : rmon Item (8 * it) = rmon RRec (5 * Rsrc it + 0) ∧ ∀ (r : ℕ), Good r Item (8 * it) ↔ Good r RRec (5 * Rsrc it + 0)
    exact ⟨(this.2 _).2 (Rsrc_good h).2, this.1⟩
  --> h : ¬it < Rtn  ⊢ Good 63 Item (8 * it) ∧ rmon Item (8 * it) = zz 0
  have : Has 63 {0} 1 _ _ _ _ _ _ _ := ⟨(if · = 0 then 32896 else 0), ⟨ω, ω, by simp [In], fun _ => if_neg ω⟩, rfl, by simp⟩
  --> this : Has 63 {0} 1 (wd (fun x => if x = 0 then 32896 else 0) 0) (wd (fun x => if x = 0 then 32896 else 0) 1) (wd (fun x => if x = 0 then 32896 else 0) 2) (wd (fun x => if x = 0 then 32896 else 0) 3) (wd (fun x => if x = 0 then 32896 else 0) 4) (wd (fun x => if x = 0 then 32896 else 0) 5) (wd (fun x => if x = 0 then 32896 else 0) 6)
  rw [zz]; /-> ⊢ Good 63 Item (8 * it) ∧ rmon Item (8 * it) = mon {0} -/ refine Has.rmon (this.cast ?_ ?_ ?_ rfl rfl rfl rfl) ?_ ω <;> simp [e, e0, h, wd_eq]
variable [Env]
lemma Item_eq (it f) (h : f < 8) : Item (8 * it + f) = if it < Rtn then if f < 5 then RRec (5 * Rsrc it + f) else Pend (Rsrc it) (f - 5) else if f = 0 then 8193 else if f = 2 then 32896 else 0 := by
  simp only [Item_d, show (8 * it + f) / 8 = it ∧ (8 * it + f) % 8 = f from ω]
  --> ⊢ (if it < Rtn then if f < 5 then RRec ((5 * if it < Rtn then Rsrc it else 0) + f) else if RRec (5 * if it < Rtn then Rsrc it else 0) / 16 % 64 = 0 then 0 else Pend (if it < Rtn then Rsrc it else 0) (f - 5) else …) = if it < Rtn then if f < 5 then RRec (5 * Rsrc it + f) else Pend (Rsrc it) (f - 5) else if f = 0 then 8193 else if f = 2 then 32896 else 0
  refine ite_congr rfl (fun g => ?_) fun _ => rfl
  --> g : it < Rtn  ⊢ (if f < 5 then … else …) = …
  rw [if_pos g, ite_eq_right_iff.2 fun k => ((RRec_head (Rsrc_good g).1).2.2 k _).symm]
def pendv (a : ℕ) := ∏ f ∈ range ((8 - a % 8) % 8), lz (Item (a + f))
lemma pendv_zero (h : a % 8 = 0) : pendv a = 1 := by simp [pendv, h]
pace
lemma pendv_step (h : 5 ≤ a % 8) : pendv a = lz (Item a) * pendv (a + 1) := by
  rw [pendv, show (8 - a % 8) % 8 = 1 + (8 - (a + 1) % 8) % 8 from ω]; /-> ⊢ ∏ f ∈ range (1 + (8 - (a + 1) % 8) % 8), lz (Item (a + f)) = lz (Item a) * pendv (a + 1) -/ simp [prod_range_add, pendv, add_assoc]
lemma norm_pendv : ‖pendv a‖ ≤ 1 := norm_prod_lz _
def PendOk (a : ℕ) := a = 0 ∨ 5 ≤ a % 8 ∧ Rng (Item a)
lemma Next_spec (h : a % 8 = 0 ∨ 5 ≤ a % 8) : PendOk (Next a) ∧ pendv (Next a) = pendv a := by
  have this (a) (h : 5 ≤ a % 8) (g : Item a ≠ 0) : PendOk a := by
    refine .inr ⟨h, ?_⟩
    --> ⊢ Rng (Item a)
    rw [← a.div_add_mod 8, Item_eq _ _ ω] at g ⊢
    --> g : (if a / 8 < Rtn then if a % 8 < 5 then RRec (5 * Rsrc (a / 8) + a % 8) else Pend (Rsrc (a / 8)) (a % 8 - 5) else if a % 8 = 0 then 8193 else if a % 8 = 2 then 32896 else 0) ≠ 0
    --> ⊢ Rng (if a / 8 < Rtn then if a % 8 < 5 then RRec (5 * Rsrc (a / 8) + a % 8) else Pend (Rsrc (a / 8)) (a % 8 - 5) else if a % 8 = 0 then 8193 else if a % 8 = 2 then 32896 else 0)
    have k : a / 8 < Rtn := by gr [g, h]
    have c := Lc_ok (Rsrc_good k).1
    --> c : LcOwn (Rsrc (a / 8)) < Lbn ∧ Rng (LcRng (Rsrc (a / 8)))
    have b := Lb_ok c.1
    --> b : LbOwn (LcOwn (Rsrc (a / 8))) < Lan ∧ Rng (LbRng (LcOwn (Rsrc (a / 8))))
    simp only [Pend_d] at g ⊢; gr [c.2, b.2, (La_ok b.1).2.2, g, h, k]
  rw [Next_d]
  --> ⊢ PendOk (if a % 8 = 0 then 0 else if Item a ≠ 0 then a else if a % 8 = 7 then 0 else if Item (a + 1) ≠ 0 then a + 1 else if a % 8 = 6 then 0 else if Item (a + 2) ≠ 0 then a + 2 else 0) ∧ pendv (if a % 8 = 0 then 0 else if Item a ≠ 0 then a else if a % 8 = 7 then 0 else if Item (a + 1) ≠ 0 then a + 1 else if a % 8 = 6 then 0 else if Item (a + 2) ≠ 0 then a + 2 else 0) = pendv a
  split_ifs <;> refine ⟨by first | exact .inl rfl | exact this _ ω ‹_›, ?_⟩ <;> simp only [ne_eq, not_not] at * <;> clear this
  all_goals repeat rw [eq_comm, pendv_step ω, ‹Item _ = 0›]
  --> h✝ : a % 8 = 0  ⊢ pendv 0 = pendv a
  all_goals
    have := @pendv_step; have := @pendv_zero
    grind [lz_zero]
def iv (it : ℕ) := rmon Item (8 * it) * pendv (8 * it + 5)
pace
lemma pendv_item : pendv (8 * it + 5) = if it < Rtn then lzs (Rsrc it) else 1 := by
  by_cases h : it < Rtn <;> simp [pendv, lzs, prod_range_succ, add_assoc, Item_eq, h]
lemma pendv_expl (h : Item (8 * it) / 16 % 64 = 0) : pendv (8 * it + 5) = 1 := by
  rw [pendv_item, ite_eq_right_iff]; intro g
  --> g : it < Rtn  ⊢ lzs (Rsrc it) = 1
  rw [show Item (8 * it) = RRec (5 * Rsrc it) by simpa [g] using Item_eq it 0] at h
  --> h : RRec (5 * Rsrc it) / 16 % 64 = 0
  simp [lzs, (RRec_head (Rsrc_good g).1).2.2 h]
lemma norm_iv : ‖iv it‖ ≤ 1 := nmul norm_rmon norm_pendv
def kv (c : ℕ) : ℝ := sg c * (c / 4 : ℕ)
def ks (row lo n : ℕ) := ∑ i ∈ range (n), kv (Kap (row * NI + (lo + i))) • iv (lo + i)
def km (row lo n : ℕ) := ∑ i ∈ range (n), KMag (row * NI + lo + i)
pace
lemma norm_ks : ‖ks row lo n‖ ≤ km row lo n := by
  rw [km, Nat.cast_sum]; /-> ⊢ ‖ks row lo n‖ ≤ ∑ x ∈ range n, ↑(KMag (row * NI + lo + x)) -/ exact norm_sum_le_of_le _ fun _ _ => by grw [norm_smul, norm_iv]; /-> x✝ : x✝¹ ∈ range n  ⊢ ‖kv (Kap (row * NI + (lo + x✝¹)))‖ * 1 ≤ ↑(KMag (row * NI + lo + x✝¹)) -/ simp [kv, KMag_d, add_assoc]
section
omit [Env]
lemma Kap_eq (h : it < NI) : (Kap (row * NI + it) / 2 % 2 = 1 → Item (8 * it) / 16 % 64 = 0) ∧
    kv (Kap (row * NI + it)) = if it < Rtn then ∑ d ∈ range (4), if Bit row d = 0 then Sv (Racc (Rt it % 67108864) d) else 0 else if row = 15 then 0 else -144115188075855872 * Dk row := by
  rw [Kap_d, mul_comm, Nat.mul_add_div ω, Nat.mul_add_mod, Nat.mod_eq_of_lt h, Nat.div_eq_of_lt h, add_zero, KapOf_d]; lets
  --> a : ℕ
  --> a_ : a = if it < Rtn then Add (if Bit row 0 = 0 then Kd (4 * it + 0) else 0) (Add (if Bit row 1 = 0 then Kd (4 * it + 1) else 0) (Add (if Bit row 2 = 0 then Kd (4 * it + 2) else 0) (Add (if Bit row 3 = 0 then Kd (4 * it + 3) else 0) 0))) else if row = 15 then 0 else 2 * (523 * 562949953421312 * row - row % 2 * GapN) + 1
  --> ⊢ (((a / 2 * 4 + if Item (8 * it) / 16 % 64 = 0 then 2 else 0) + a % 2) / 2 % 2 = 1 → Item (8 * it) / 16 % 64 = 0) ∧ kv ((a / 2 * 4 + if Item (8 * it) / 16 % 64 = 0 then 2 else 0) + a % 2) = …
  refine ⟨by clear a_; split_ifs <;> omega, .trans (b := Sv a) ?_ ?_⟩
  --> ⊢ kv ((a / 2 * 4 + if Item (8 * it) / 16 % 64 = 0 then 2 else 0) + a % 2) = Sv a
  · clear a_; rw [kv, Sv_eq]; /-> ⊢ sg … * ↑(((a / 2 * 4 + if Item (8 * it) / 16 % 64 = 0 then 2 else 0) + a % 2) / 4) = sg a * ↑(a / 2) -/ refine congr_arg₂ _ (sg_congr ?_) (congr_arg _ ?_) <;> split_ifs <;> omega
  --> ⊢ Sv a = if it < Rtn then ∑ d ∈ range 4, if Bit row d = 0 then Sv (Racc (Rt it % 67108864) d) else 0 else if row = 15 then 0 else -144115188075855872 * Dk row
  rw [a_, apply_ite Sv]; refine if_congr .rfl ?_ ?_
  --> ⊢ Sv (Add (if Bit row 0 = 0 then Kd (4 * it + 0) else 0) (Add (if Bit row 1 = 0 then Kd (4 * it + 1) else 0) (Add (if Bit row 2 = 0 then Kd (4 * it + 2) else 0) (Add (if Bit row 3 = 0 then Kd (4 * it + 3) else 0) 0)))) = …
  · simp [Sv_Add, apply_ite Sv, sum_range_succ, sum_range_zero, Kd_d, Nat.mul_add_div, add_assoc]
  --> ⊢ Sv (if row = 15 then 0 else 2 * (523 * 562949953421312 * row - row % 2 * GapN) + 1) = …
  rw [apply_ite Sv, Sv_zero, Sv_of (b := 1) rfl, Nat.cast_sub (by nlinarith [GapN_ok.2.1, row.mod_le 2])]
  --> ⊢ (if row = 15 then 0 else sg 1 * (↑(523 * 562949953421312 * row) - ↑(row % 2 * GapN))) = …
  refine if_congr .rfl rfl ?_; simp [sg, Dk, Δ]; /-> ⊢ ↑(row % 2) * ↑GapN - 294422825639346176 * ↑row = -(144115188075855872 * (523 / 256 * ↑row - ↑(row % 2) * (↑GapN / 144115188075855872))) -/ ring
lemma km_15 (h : lo + n ≤ NI) : km 15 lo n = 0 := sumz fun i _ => by
  --> ⊢ KMag (15 * NI + lo + i) = 0
  simpa [Bit15, kv, KMag_d, add_assoc] using congr(|$((Kap_eq (row := 15) (it := lo + i) ω).2)|)
def Seg (row lo n : ℕ) := lo + n ≤ NI ∧ km row lo n < 9223372036854775808
pace
lemma Seg.sub (h : Seg row lo n) (h1 : lo ≤ a) (h2 : a + m ≤ lo + n) : Seg row a m := ⟨h2.trans h.1, (sub_le_sum _ ω ω).trans_lt h.2⟩
lemma Seg.list (hl : l < 400) (hr : row < 16) (h1 : Rbeg l ≤ a) (h2 : a + m ≤ Rbeg (l + 1)) : Seg row a m :=
  .sub ⟨ω[Rbeg_top (l := l + 1) hl, NI_d, h1, h2], f_KMag l hl row hr⟩ h1 ω
lemma Seg.diag (hr : row < 15) : Seg row Rtn 1 := by
  refine ⟨NI_d.ge, ?_⟩
  --> ⊢ km row Rtn 1 < 9223372036854775808
  have := congr(|$((Kap_eq (row := row) (it := Rtn) ω[NI_d]).2)|)
  --> this : |kv (Kap (row * NI + Rtn))| = |if Rtn < Rtn then ∑ d ∈ range 4, if Bit row d = 0 then Sv (Racc (Rt Rtn % 67108864) d) else 0 else if row = 15 then 0 else -144115188075855872 * Dk row|
  simp [kv, hr.ne] at this
  --> this : ↑(Kap (row * NI + Rtn) / 4) = 144115188075855872 * |Dk row|
  rw [km, sum_range_one, add_zero, KMag_d, ← Nat.cast_lt (α := ℝ), this, Dk]
  --> ⊢ 144115188075855872 * |523 / 256 * ↑row - ↑(row % 2) * Δ| < ↑9223372036854775808
  have := GapN_ok.2.2
  --> this : 1 ≤ Δ ∧ Δ ≤ 1.09
  rify at hr
  --> hr : ↑row < 15
  rw [← lt_div_iff₀' pos!, abs_lt]
  --> ⊢ -(↑9223372036854775808 / 144115188075855872) < 523 / 256 * ↑row - ↑(row % 2) * Δ ∧ 523 / 256 * ↑row - ↑(row % 2) * Δ < ↑9223372036854775808 / 144115188075855872
  obtain h | h := row.mod_two_eq_zero_or_one <;> rw [h] <;> push_cast <;> constructor <;> linarith [row.cast_nonneg (α := ℝ)]
pace
lemma Seg.span (h : Seg row lo n) (g : n ≠ 0) : Span (row * NI + lo) n / 4 = km row lo n := by
  rw [Span_d]; split_ifs
  --> h✝ : n < 2  ⊢ Kap (row * NI + lo) / 4 = km row lo n
  · simp [km, KMag_d, show n = 1 from ω]
  --> h✝ : ¬n < 2  ⊢ 4 * Gap (KCum (row * NI + lo)) (KCum (row * NI + lo + n)) / 4 = km row lo n
  rw [cum KCum_d h.2, km]; /-> ⊢ (4 * ∑ t ∈ range n, KMag (row * NI + lo + t)) / 4 = ∑ i ∈ range n, KMag (row * NI + lo + i) -/ omega
lemma RErr_nn : 0 ≤ RErr r := by simp only [RErr_d, abs_nonneg]
end
def rowK (l row : ℕ) := ks row (Rbeg l) (Rbeg (l + 1) - Rbeg l)
def terr (t : ℕ) := (∑ r ∈ range (Lcn), if RRec (5 * r) / 1024 % 4096 / 10 = t then RErr r else 0) / 98079714615416886934934209737619787751599303819750539264
lemma KerR_err (ht : t < 40) (row : ℕ → ℕ) : ∑ sl ∈ range (10), ‖KerR sE t sl (row sl) - (4611686018427387904 : ℝ)⁻¹ • rowK (t * 10 + sl) (row sl)‖ ≤ terr t := by
  refine le_trans ?_ ((suml fun sl hs => suml fun d hd => div_le_div_of_nonneg_right (c := 98079714615416886934934209737619787751599303819750539264) (KerD_err ht hs hd rfl) pos!).trans ?_)
  --> ⊢ … ≤ ∑ i ∈ range 10, ∑ i_1 ∈ range 4, ‖98079714615416886934934209737619787751599303819750539264 • KerD sE t i i_1 - 21267647932558653966460912964485513216 • ∑ n ∈ range (Rbeg (t * 10 + i + 1) - Rbeg (t * 10 + i)), Sv (Racc (Rt (Rbeg (t * 10 + i) + n) % 67108864) i_1) • rv (Rsrc (Rbeg (t * 10 + i) + n))‖ / 98079714615416886934934209737619787751599303819750539264
  · refine suml fun sl hs => le_trans (congr_arg _ ?_).le (norm_sum_le_of_le (f := fun d => if Bit (row sl) d = 0 then KerD sE t sl d - (4611686018427387904 : ℝ)⁻¹ •
      ∑ n ∈ range (Rbeg (t * 10 + sl + 1) - Rbeg (t * 10 + sl)), Sv (Racc (Rt (Rbeg (t * 10 + sl) + n) % 67108864) d) • rv (Rsrc (Rbeg (t * 10 + sl) + n)) else 0) _ fun d _ => ?_)
    --> sl : ℕ;  hs : sl < 10
    --> ⊢ … = ∑ b ∈ range 4, if Bit (row sl) b = 0 then KerD sE t sl b - 4611686018427387904⁻¹ • ∑ n ∈ range (Rbeg (t * 10 + sl + 1) - Rbeg (t * 10 + sl)), Sv (Racc (Rt (Rbeg (t * 10 + sl) + n) % 67108864) b) • rv (Rsrc (Rbeg (t * 10 + sl) + n)) else 0
    · rw [KerR, ← sum_filter, ← sum_filter, sum_sub_distrib, ← smul_sum, sum_comm, rowK, ks]
      refine congr_arg _ (congr_arg _ (sumc fun n hn => ?_))
      --> n : ℕ;  hn : n < Rbeg (t * 10 + sl + 1) - Rbeg (t * 10 + sl)
      --> ⊢ kv (Kap (row sl * NI + (Rbeg (t * 10 + sl) + n))) • iv (Rbeg (t * 10 + sl) + n) = ∑ x ∈ range 4 with Bit (row sl) x = 0, Sv (Racc … x) • rv (Rsrc (Rbeg (t * 10 + sl) + n))
      have : Rbeg (t * 10 + sl) + n < Rtn := ω[hn, Rbeg_top (l := t * 10 + sl + 1) ω]
      simp only [Kap_eq (this.trans ω[NI_d]), iv, (Item_good _).2, pendv_item, this, if_true, ← sum_filter, sum_smul, rv]
    --> sl : ℕ;  hs : sl < 10;  d : ℕ;  x✝ : d ∈ range 4
    --> ⊢ ‖if Bit (row sl) d = 0 then KerD sE t sl d - 4611686018427387904⁻¹ • ∑ n ∈ range (Rbeg (t * 10 + sl + 1) - Rbeg (t * 10 + sl)), Sv (Racc (Rt (Rbeg (t * 10 + sl) + n) % 67108864) d) • rv (Rsrc (Rbeg (t * 10 + sl) + n)) else 0‖ ≤ ‖… • KerD sE t sl d - … • ∑ n ∈ range (Rbeg (t * 10 + sl + 1) - Rbeg (t * 10 + sl)), Sv (Racc (Rt (Rbeg (t * 10 + sl) + n) % 67108864) d) • rv (Rsrc (Rbeg (t * 10 + sl) + n))‖ / …
    split_ifs
    --> h✝ : Bit (row sl) d = 0  ⊢ (long)
    · rw [le_div_iff₀' pos!, ← Real.norm_ofNat 98079714615416886934934209737619787751599303819750539264, ← norm_smul, Real.norm_ofNat]; /-> ⊢ ‖OfNat.ofNat … • (KerD sE t sl d - 4611686018427387904⁻¹ • …)‖ ≤ ‖OfNat.ofNat … • KerD sE t sl d - 21267647932558653966460912964485513216 • ∑ n ∈ range (Rbeg (t * 10 + sl + 1) - Rbeg (t * 10 + sl)), Sv (Racc (Rt (Rbeg (t * 10 + sl) + n) % 67108864) d) • rv (Rsrc (Rbeg (t * 10 + sl) + n))‖ -/ exact (congr_arg _ (by module)).le
    --> h✝ : ¬Bit (row sl) d = 0
    --> ⊢ ‖0‖ ≤ ‖98079714615416886934934209737619787751599303819750539264 • KerD sE t sl d - 21267647932558653966460912964485513216 • ∑ n ∈ range (Rbeg (t * 10 + sl + 1) - Rbeg (t * 10 + sl)), Sv (Racc (Rt (Rbeg (t * 10 + sl) + n) % 67108864) d) • rv (Rsrc (Rbeg (t * 10 + sl) + n))‖ / 98079714615416886934934209737619787751599303819750539264
    rw [norm_zero]; /-> ⊢ 0 ≤ ‖98079714615416886934934209737619787751599303819750539264 • KerD sE t sl d - 21267647932558653966460912964485513216 • ∑ n ∈ range (Rbeg (t * 10 + sl + 1) - Rbeg (t * 10 + sl)), Sv (Racc (Rt (Rbeg (t * 10 + sl) + n) % 67108864) d) • rv (Rsrc (Rbeg (t * 10 + sl) + n))‖ / 98079714615416886934934209737619787751599303819750539264 -/ positivity
  --> ⊢ ∑ i ∈ range 10, ∑ i_1 ∈ range 4, (∑ r ∈ range Lcn, if RRec (5 * r) / 1024 % 4096 = t * 10 + i ∧ RRec (5 * r) / 4194304 = i_1 then RErr r else 0) / 98079714615416886934934209737619787751599303819750539264 ≤ terr t
  simp only [← sum_div, terr, sum_comm (t := range Lcn)]
  --> ⊢ (∑ y ∈ range Lcn, ∑ x ∈ range 10, ∑ x_1 ∈ range 4, if RRec (5 * y) / 1024 % 4096 = t * 10 + x ∧ RRec (5 * y) / 4194304 = x_1 then RErr y else 0) / … ≤ (∑ r ∈ range Lcn, if RRec (5 * r) / 1024 % 4096 / 10 = t then RErr r else 0) / 98079714615416886934934209737619787751599303819750539264
  gcongr with r hr
  --> r : ℕ;  hr : r ∈ range Lcn
  --> ⊢ (∑ x ∈ range 10, ∑ x_1 ∈ range 4, if RRec (5 * r) / 1024 % 4096 = t * 10 + x ∧ RRec (5 * r) / 4194304 = x_1 then RErr r else 0) ≤ …
  have := (RRec_head (mem_range.1 hr)).2.1
  --> this : RRec (5 * r) / 4194304 = LaOwn (LbOwn (LcOwn r)) / 1472 % 4
  generalize RRec (5 * r) / 1024 % 4096 = l
  --> l : ℕ
  --> ⊢ (∑ x ∈ range 10, ∑ x_1 ∈ range 4, if l = t * 10 + x ∧ RRec (5 * r) / 4194304 = x_1 then RErr r else 0) ≤ if l / 10 = t then RErr r else 0
  simp only [and_comm (a := l = _), ite_and, sum_ite_eq, mem_range, this, Nat.mod_lt _ four_pos, if_true]
  --> ⊢ (∑ x ∈ range 10, if l = t * 10 + x then RErr r else 0) ≤ if l / 10 = t then RErr r else 0
  rw [sum_eq_single_of_mem (l % 10) (mem_range.2 ω) fun _ h n => if_neg ω[mem_range.1 h, n]]
  --> ⊢ (if l = t * 10 + l % 10 then RErr r else 0) ≤ if l / 10 = t then RErr r else 0
  exact (if_congr ω[] rfl rfl).le
def mvs (t : ℕ) (S : Finset Λ) (y : Λ) := ∑ sl ∈ range (10), op (t % 2 + sl % 2) (rem S y sl) y (rowK (t * 10 + sl) (Row sl (ptn S y)))
pace
lemma KK_err (ht : t < 40) (S) : ‖KK sE t (mon S) - (4611686018427387904 : ℝ)⁻¹ • ∑ y ∈ S, mvs t S y‖ ≤ #S * terr t := by
  simp only [KK_mon, mvs, smul_sum, ← sum_sub_distrib, ← map_smul, ← map_sub]
  --> ⊢ ‖∑ x ∈ S, ∑ x_1 ∈ range 10, (op (t % 2 + x_1 % 2) (rem S x x_1) x) (KerR sE t x_1 (Row x_1 (ptn S x)) - 4611686018427387904⁻¹ • rowK (t * 10 + x_1) (Row x_1 (ptn S x)))‖ ≤ ↑(#S) * terr t
  exact (norm_sum_le_of_le _ fun y _ => (norm_sum_le_of_le _ fun _ _ => norm_op).trans (KerR_err ht _)).trans (by simp)
lemma terr_le (ht : 38 ≤ t) : terr t ≤ 1 / 35184372088832 := by
  rw [terr, div_le_iff₀ pos!]
  --> ⊢ (∑ r ∈ range Lcn, if RRec (5 * r) / 1024 % 4096 / 10 = t then RErr r else 0) ≤ 1 / 35184372088832 * 98079714615416886934934209737619787751599303819750539264
  refine (suml fun r _ => ?_).trans (f_RErr.trans (by norm_num))
  --> r : ℕ;  x✝ : r < Lcn
  --> ⊢ (if RRec (5 * r) / 1024 % 4096 / 10 = t then RErr r else 0) ≤ if 380 ≤ RRec (5 * r) / 1024 % 4096 then RErr r else 0
  split_ifs; /-> h✝¹ : RRec (5 * r) / 1024 % 4096 / 10 = t;  h✝ : 380 ≤ RRec (5 * r) / 1024 % 4096  ⊢ RErr r ≤ RErr r -/ exacts [le_rfl, ω, RErr_nn, le_rfl]
lemma ks_zero (h : km row lo n = 0) : ks row lo n = 0 := norm_le_zero_iff.1 (norm_ks.trans (by simp [h]))

end Numerics
end
end

section -- G.Blocks

noncomputable section
set_option autoImplicit false set_option maxHeartbeats 400000 set_option maxRecDepth 1500 open Finset
/-! The chunks cover every move from every term once. -/
namespace Numerics
variable [Big] [OK]
variable {a b c d e g i j k l m n o p q r s t v w x y it lo cn kd kk row pat nest w0 w1 w2 w3 w4 w5 w6 u0 u1 u2 u3 u4 u5 u6 v0 v1 v2 v3 v4 v5 v6 c0 c1 c2 c3 c4 c5 c6 d0 d1 d2 d3 d4 d5 d6 z0 z1 z2 z3 z4 z5 z6 : ℕ} {S T C : Finset Λ} {M : Type} [AddCommMonoid M]
variable {ds : ℕ}
def cB (ds : ℕ) := Beg (b_m ds) (b_s ds)
def cE (ds : ℕ) := End (b_m ds) (b_s ds)
def Ck (ds : ℕ) := ds / 4294967296 < 256 * NE ∧ cB ds + b_hd ds ≤ min (cE ds) Rtn ∧ b_row ds = SlotRow (ds / 4294967296) ∧ b_row ds ≠ 15
pace
lemma b_eqs (ds) : b_j ds = ds / 4294967296 / 256 ∧ b_s ds = ds / 4294967296 % 16 ∧ b_i ds = ds / 4294967296 / 16 % 16 := by
  simp only [b_j_d, b_s_d, b_i_d, Nat.div_div_eq_div_mul, Nat.reduceMul, and_self]
lemma link (h : c < NC) (e : Chunk c = ds) : Starts (ds / 4294967296 + 1) (c + 1) = 1 ∧
    (if b_s ds = 10 then (TClaim (b_j ds) + 1) / 2 else Mulhi (b_v ds / 2) (Gap (KCum (b_row ds * NI + cB ds)) (KCum (b_row ds * NI + cB ds + b_hd ds)))) = Link c :=
  e ▸ (ite_eq_iff.1 (Link_d c).symm).resolve_right fun e => ω[e.2, (le_sumr Link h).trans f_Link.2]
lemma starts (h : Starts g c = 1) (F : ℕ → M) (hF : ∀ g, SlotRow g = 15 → F g = 0) :
    ∑ i ∈ range (if c < NC then Chunk c / 4294967296 else 256 * NE), F i = ∑ i ∈ range (g), F i ∧ (c < NC → Ck (Chunk c)) := by
  simp +contextual only [Starts_d, ite_one, and_true, Skipped_d, sum_eq_zero_iff, if_true] at h
  obtain ⟨a, c, d⟩ := h
  --> a : g ≤ if c✝ < NC then Chunk c✝ / 4294967296 else 256 * NE
  --> c : ∀ i ∈ range ((if c✝ < NC then Chunk c✝ / 4294967296 else 256 * NE) - g), (if SlotRow (g + i) = 15 then 0 else 1) = 0
  --> ⊢ ∑ i ∈ range (if c✝ < NC then Chunk c✝ / 4294967296 else 256 * NE), F i = ∑ i ∈ range g, F i ∧ (c✝ < NC → Ck (Chunk c✝))
  refine ⟨sum_cut a fun i _ k => hF _ (by simpa [k] using c (i - g) (mem_range.2 ω)), fun h => ?_⟩
  --> h : c✝ < NC  ⊢ Ck (Chunk c✝)
  simpa only [h.not_ge, h, if_true, false_or, Ck, cB, cE, b_m_d, b_j_d, b_s_d, b_hd_d, b_row_d] using d
pace
lemma valid (h : c < NC) : Ck (Chunk c) := by
  rcases c with _ | c
  --> h : 0 < NC  ⊢ Ck (Chunk 0)
  exacts [(starts (M := ℕ) f_Link.1 0 (by simp)).2 h, (starts (M := ℕ) (link (c := c) ω rfl).1 0 (by simp)).2 h]
lemma tiling (F : ℕ → M) (hF : ∀ g, SlotRow g = 15 → F g = 0) : ∑ c ∈ range (NC), F (Chunk c / 4294967296) = ∑ g ∈ range (256 * NE), F g := by
  suffices ∀ n ≤ NC, ∑ c ∈ range (n), F (Chunk c / 4294967296) = ∑ g ∈ range (if n < NC then Chunk n / 4294967296 else 256 * NE), F g by simpa using this NC le_rfl
  intro n h
  --> n : ℕ;  h : n ≤ NC
  induction' n with c i
  --> h : 0 ≤ NC
  --> ⊢ ∑ c ∈ range 0, F (Chunk c / 4294967296) = ∑ g ∈ range (if 0 < NC then Chunk 0 / 4294967296 else 256 * NE), F g
  · exact (starts f_Link.1 F hF).1.symm
  --> c : ℕ
  --> i : c ≤ NC → ∑ c ∈ range c, F (Chunk c / 4294967296) = ∑ g ∈ range (if c < NC then Chunk c / 4294967296 else 256 * NE), F g
  --> h : c + 1 ≤ NC
  --> ⊢ ∑ c ∈ range (c + 1), F (Chunk c / 4294967296) = ∑ g ∈ range (if c + 1 < NC then Chunk (c + 1) / 4294967296 else 256 * NE), F g
  rw [(starts (link h rfl).1 F hF).1, sum_range_succ, sum_range_succ, i ω, if_pos ω]

def tpt (j i : ℕ) := pt (Get (Term (5 * j + 2)) (if 4 < Term (5 * j) % 16 then Term (5 * j + 3) else 0) (if 8 < Term (5 * j) % 16 then Term (5 * j + 4) else 0) 0 0 0 0 i)
lemma SlotRow_eq (h : j < NE) (e : g / 256 = j ∧ g / 16 % 16 = i ∧ g % 16 = s) : SlotRow g = if 10 < s ∨ Term (5 * j) % 16 ≤ i then 15 else
    if s = 10 then if i + 1 = Term (5 * j) % 16 then Term (5 * j) % 16 else 15 else if Beg (Term (5 * j)) s = End (Term (5 * j)) s then 15 else Row s (ptn (rset Term (5 * j)) (tpt j i)) := by
  have H := (term_good h).2.2
  --> H : Has 31 (rset Term (5 * j)) (Term (5 * j) % 16) (Term (5 * j + 2)) (if 4 < Term (5 * j) % 16 then Term (5 * j + 3) else 0) (if 8 < Term (5 * j) % 16 then Term (5 * j + 4) else 0) 0 0 0 0
  obtain a | a := le_or_gt s 10; swap
  --> a : 10 < s
  · simp [SlotRow_d, e, a, a.not_ge]
  --> a : s ≤ 10
  simp only [SlotRow_d, e, a, a.not_gt, if_true, false_or, TermPat_d]
  exact ite_congr rfl (by simp) fun k => by rw [H.pattern (H.get (not_le.1 k)).1.mono, tpt]
def bS (ds : ℕ) := rem (rset Term (5 * b_j ds)) (pt (b_y ds)) (b_s ds)
def bop (ds : ℕ) := op (b_kj ds % 2 + b_s ds % 2) (bS ds) (pt (b_y ds))
pace
lemma pt_y : pt (b_y ds) = tpt (b_j ds) (b_i ds) := by simp only [b_y_d, b_t0_d, b_t1_d, b_t2_d, b_kj_d, b_m_d, tpt]
lemma Ck.ok (h : Ck ds) : (b_row ds < 15 ∧ b_s ds ≤ 10 ∧ b_m ds / 16 % 64 < 36) ∧ In 31 (b_y ds) ∧ b_k0 ds ≤ 12 ∧ Has 31 (bS ds) (b_k0 ds) (b_v0 ds) (b_v1 ds) (b_v2 ds) 0 0 0 0 := by
  obtain ⟨a, -, r, n⟩ := h
  --> a : ds / 4294967296 < 256 * NE;  r : b_row ds = SlotRow (ds / 4294967296);  n : b_row ds ≠ 15
  obtain ⟨e1, e2, e3⟩ := b_eqs ds
  --> e1 : b_j ds = ds / 4294967296 / 256;  e2 : b_s ds = ds / 4294967296 % 16
  --> e3 : b_i ds = ds / 4294967296 / 16 % 16
  replace a : b_j ds < NE := ω
  obtain ⟨t, G⟩ := term_good a
  --> t : Term (5 * b_j ds) / 16 % 64 < 36;  G : Good 31 Term (5 * b_j ds)
  have k := b_kj_d ds
  --> k : b_kj ds = b_m ds % 16
  rw [b_m_d] at k ⊢
  --> k : b_kj ds = Term (5 * b_j ds) % 16
  --> ⊢ (b_row ds < 15 ∧ b_s ds ≤ 10 ∧ Term (5 * b_j ds) / 16 % 64 < 36) ∧ …
  have H := G.has k (b_t0_d ds) (b_t1_d ds) (b_t2_d ds)
  --> H : Has 31 (rset Term (5 * b_j ds)) (b_kj ds) (b_t0 ds) (b_t1 ds) (b_t2 ds) 0 0 0 0
  have k12 := k.trans_le G.1
  --> k12 : b_kj ds ≤ 12
  rw [SlotRow_eq a ⟨e1.symm, e3.symm, e2.symm⟩, ← k, ← pt_y] at r
  --> r : b_row ds = if 10 < b_s ds ∨ b_kj ds ≤ b_i ds then 15 else if b_s ds = 10 then if b_i ds + 1 = b_kj ds then b_kj ds else 15 else if Beg (Term (5 * b_j ds)) (b_s ds) = End (Term (5 * b_j ds)) (b_s ds) then 15 else Row (b_s ds) (ptn (rset Term (5 * b_j ds)) (pt (b_y ds)))
  obtain ⟨i, s⟩ : b_i ds < b_kj ds ∧ b_s ds ≤ 10 := ι[r, n]
  have y := H.get i
  --> y : In 31 (Get (b_t0 ds) (b_t1 ds) (b_t2 ds) 0 0 0 0 (b_i ds)) ∧ pt (Get (b_t0 ds) (b_t1 ds) (b_t2 ds) 0 0 0 0 (b_i ds)) ∈ rset Term (5 * b_j ds)
  have D := H.del (.three k12 (b_un_d ds) (b_u0_d ds) (b_u1_d ds) (b_u2_d ds)) i
  --> D : Has 31 ((rset Term (5 * b_j ds)).erase (pt (Get (b_t0 ds) (b_t1 ds) (b_t2 ds) 0 0 0 0 (b_i ds)))) (b_kj ds - 1) (b_u0 ds) (b_u1 ds) (b_u2 ds) 0 0 0 0
  rw [← b_y_d] at y D
  --> y : In 31 (b_y ds) ∧ pt (b_y ds) ∈ rset Term (5 * b_j ds)
  --> D : Has 31 ((rset Term (5 * b_j ds)).erase (pt (b_y ds))) (b_kj ds - 1) (b_u0 ds) (b_u1 ds) (b_u2 ds) 0 0 0 0
  replace D := (D.partner y.1.mono (b_py_d ds) (.three ω[k12] (b_vn_d ds) (b_v0_d ds) (b_v1_d ds) (b_v2_d ds))).2
  --> D : Has 31 (rem1 … (pt (b_y ds)) (b_s ds)) (if b_py ds < b_kj ds - 1 then b_kj ds - 1 - 1 else b_kj ds - 1) (b_v0 ds) (b_v1 ds) (b_v2 ds) 0 0 0 0
  rw [← D.card, card_rem y.2 fun h => ι[h, r, n], H.card, ← b_k0_d] at D
  --> D : Has 31 … (b_k0 ds) (b_v0 ds) (b_v1 ds) (b_v2 ds) 0 0 0 0
  exact ⟨⟨ι[r, n, k12, Row_lt (sl := b_s ds) (ptn_lt (rset Term (5 * b_j ds)) (pt (b_y ds)))], s, t⟩, y.1, by rw [b_k0_d, Left_d]; om [k12], D⟩
lemma Ck.cases (h : Ck ds) : b_s ds = 10 ∧ cB ds = Rtn ∧ cE ds = Rtn + 1 ∨ b_s ds ≠ 10 ∧ ∃ l < 400, cB ds = Rbeg l ∧ cE ds = Rbeg (l + 1) := by
  have := h.ok.1
  --> this : b_row ds < 15 ∧ b_s ds ≤ 10 ∧ b_m ds / 16 % 64 < 36
  rw [cB, cE, Beg_d, End_d]; split_ifs
  --> h✝ : b_s ds < 10
  --> ⊢ b_s ds = 10 ∧ Rbeg (b_m ds / 16 % 64 * 10 + b_s ds) = Rtn ∧ Rbeg (b_m ds / 16 % 64 * 10 + b_s ds + 1) = Rtn + 1 ∨ b_s ds ≠ 10 ∧ ∃ l < 400, Rbeg (b_m ds / 16 % 64 * 10 + b_s ds) = Rbeg l ∧ Rbeg (b_m ds / 16 % 64 * 10 + b_s ds + 1) = Rbeg (l + 1)
  exacts [.inr ⟨ω, _, ω, rfl, rfl⟩, .inl ⟨ω, rfl, NI_d⟩]
pace
lemma Ck.seg (h : Ck ds) : Seg (b_row ds) (cB ds) (b_hd ds) := by
  obtain e | ⟨-, l, g, e⟩ := h.cases
  --> e : b_s ds = 10 ∧ cB ds = Rtn ∧ cE ds = Rtn + 1
  exacts [(Seg.diag h.ok.1.1).sub ω[e] ω[e, h.2.1], .list g ω[h.ok.1] ω[e] ω[e, h.2.1]]
lemma Ck.rel (h : Ck ds) : ∃ S, Has 62 S (b_k0 ds) (b_z0 ds) (b_z1 ds) (b_z2 ds) 0 0 0 0 ∧ ∀ a, bop ds a = Par (b_kj ds % 2 + b_s ds % 2) (tr (pt (b_y ds)) (mon S * a)) := by
  obtain ⟨-, y, k, H⟩ := h.ok
  --> y : In 31 (b_y ds);  k : b_k0 ds ≤ 12
  --> H : Has 31 (bS ds) (b_k0 ds) (b_v0 ds) (b_v1 ds) (b_v2 ds) 0 0 0 0
  simp only [b_z0_d, b_z1_d, b_z2_d, bop, op_ap]
  --> ⊢ ∃ S, Has 62 S (b_k0 ds) (Mov (b_v0 ds) (b_k0 ds - 0) (65792 - b_y ds)) (Mov (b_v1 ds) (b_k0 ds - 4) (65792 - b_y ds)) (Mov (b_v2 ds) (b_k0 ds - 8) (65792 - b_y ds)) 0 0 0 0 ∧ ∀ (a : B), (Par (b_kj ds % 2 + b_s ds % 2)) (mon (bS ds) * (tr (pt (b_y ds))) a) = …
  exact ⟨_, (H.mov y.neg.1 ω).three k, by simp [y.neg.2, image_image, Function.comp_def, sy_zero]⟩
variable [Env]
lemma term_slots (h : j < NE) (ht : Term (5 * j) / 16 % 64 = t) (hk : Term (5 * j) % 16 = k) (hp : k % 2 = t % 2) (h2 : 2 ≤ k) (hS : rset Term (5 * j) = S) :
    ∑ i ∈ range (16), ∑ s ∈ range (16), (if SlotRow (256 * j + (16 * i + s)) = 15 then 0 else (if s = 10 then 32 else 1 : ℝ) • op (k % 2 + s % 2) (rem S (tpt j i) s) (tpt j i)
      (ks (SlotRow (256 * j + (16 * i + s))) (Beg (Term (5 * j)) s) (End (Term (5 * j)) s - Beg (Term (5 * j)) s))) = ∑ y ∈ S, mvs t S y - (4611686018427387904 * Dk k) • mon S := by
  obtain ⟨t36, k12, H⟩ := term_good h
  --> t36 : Term (5 * j) / 16 % 64 < 36;  k12 : Term (5 * j) % 16 ≤ 12
  --> H : Has 31 (rset Term (5 * j)) (Term (5 * j) % 16) (Term (5 * j + 2)) (if 4 < Term (5 * j) % 16 then Term (5 * j + 3) else 0) (if 8 < Term (5 * j) % 16 then Term (5 * j + 4) else 0) 0 0 0 0
  have m (i) (g) : tpt j i ∈ _ := (H.get g).2
  --> m : ∀ i < Term (5 * j) % 16, tpt j i ∈ rset Term (5 * j)
  rw [hS] at H m
  --> H : Has 31 S (Term (5 * j) % 16) (Term (5 * j + 2)) … … 0 0 0 0
  --> m : ∀ i < Term (5 * j) % 16, tpt j i ∈ S
  simp only [H.sum, ← tpt.eq_1]
  --> ⊢ … = ∑ x ∈ range (Term (5 * j) % 16), mvs t S (tpt j x) - …
  rw [sumc fun i _ => sumc fun s _ => by rw [SlotRow_eq (i := i) (s := s) h ω]]
  simp only [hk, ht, hS, Beg_d, End_d] at m k12 t36 ⊢
  --> m : ∀ i < k, tpt j i ∈ S;  k12 : k ≤ 12;  t36 : t < 36  ⊢ (long)
  rw [sum_cut (m := k) ω fun _ _ h => by simp [h], sumc (g := fun i => mvs t S (tpt j i) + if i = k - 1 then -(4611686018427387904 * Dk k) • mon S else 0) fun i hi => ?_]
  --> ⊢ ∑ i ∈ range k, (mvs t S (tpt j i) + if i = k - 1 then -(4611686018427387904 * Dk k) • mon S else 0) = ∑ x ∈ range k, mvs t S (tpt j x) - …
  · simp [sum_add_distrib, show 0 < k from ω, sub_eq_add_neg]
  --> i : ℕ;  hi : i < k  ⊢ (long)
  rw [sum_cut (m := 11) ω fun _ _ h => if_pos (if_pos (.inl h)), sum_range_succ]
  refine congr_arg₂ _ (sumc fun s hs => ?_) ?_
  --> s : ℕ;  hs : s < 10  ⊢ (long)
  · simp only [hs, hs.ne, hs.not_gt, hi.not_ge, or_self, if_true, if_false, one_smul, hp, rowK]
    by_cases g : Rbeg (t * 10 + s) = Rbeg (t * 10 + s + 1)
    --> g : Rbeg (t * 10 + s) = Rbeg (t * 10 + s + 1)  ⊢ (long)
    · simp [g, ks]
    --> g : ¬Rbeg (t * 10 + s) = Rbeg (t * 10 + s + 1)  ⊢ (long)
    rw [if_neg g, ite_eq_right_iff]; intro e
    --> e : Row s (ptn S (tpt j i)) = 15
    --> ⊢ 0 = (op (t % 2 + s % 2) (rem S (tpt j i) s) (tpt j i)) (ks (Row s (ptn S (tpt j i))) (Rbeg (t * 10 + s)) (Rbeg (t * 10 + s + 1) - Rbeg (t * 10 + s)))
    rw [e, ks_zero (km_15 ω[Rbeg_top (l := t * 10 + s) ω, Rbeg_top (l := t * 10 + s + 1) ω, NI_d]), map_zero]
  by_cases g : i + 1 = k; swap
  --> g : ¬i + 1 = k  ⊢ (long)
  · simp [g, show i ≠ k - 1 from ω]
  --> g : i + 1 = k  ⊢ (long)
  have : op (k % 2) (S.erase (tpt j i)) (tpt j i) (iv Rtn) = mon S := by
    simp [op_ap, iv, Item_good, pendv_item, sy_zero, mul_comm (mon _), zz_mon, m i hi, H.card, hk]
  rw [if_pos (c := i = _) ω]
  simp [g, hi.not_ge, show k ≠ 15 from ω, ks, show NI - Rtn = 1 from ω[NI_d], (Kap_eq (it := Rtn) ω[NI_d]).2, rem, rem1, this]; /-> ⊢ 32 • (144115188075855872 * Dk k) • mon S = (4611686018427387904 * Dk k) • mon S -/ module
def cv (ds lo n : ℕ) := (Sv (b_v ds) / 5316911983139663491615228241121378304) • (if b_s ds = 10 then 32 else 1 : ℝ) • bop ds (ks (b_row ds) lo n)
pace
lemma blocks_eq : ∑ c ∈ range (NC), cv (Chunk c) (cB (Chunk c)) (cE (Chunk c) - cB (Chunk c)) = ∑ t ∈ range (36), ∑ n ∈ range (Tlo (t + 1) - Tlo t),
    (Sv (Term (5 * (Tlo t + n) + 1)) / 1152921504606846976) • ((4611686018427387904 : ℝ)⁻¹ • ∑ y ∈ rset Term (5 * (Tlo t + n)), mvs t (rset Term (5 * (Tlo t + n))) y - dg Dk (mon (rset Term (5 * (Tlo t + n))))) := by
  refine .trans (sumc fun b h => ?_) ((tiling (fun g => if SlotRow g = 15 then 0 else (Sv (Term (5 * (g / 256) + 1)) / 5316911983139663491615228241121378304) • (if g % 16 = 10 then 32 else 1 : ℝ) •
    op (Term (5 * (g / 256)) % 16 % 2 + g % 16 % 2) (rem (rset Term (5 * (g / 256))) (tpt (g / 256) (g / 16 % 16)) (g % 16)) (tpt (g / 256) (g / 16 % 16)) (ks (SlotRow g) (Beg (Term (5 * (g / 256))) (g % 16)) (End (Term (5 * (g / 256))) (g % 16) - Beg (Term (5 * (g / 256))) (g % 16)))) fun _ h => if_pos h).trans ?_)
  --> b : ℕ;  h : b < NC  ⊢ (long)
  on_goal 1 => rw [← (valid h).2.2.1, if_neg (valid h).2.2.2]
  · simp only [cv, cB, cE, bop, bS, pt_y, b_v_d, b_kj_d, b_m_d, b_eqs]
  have this (F : ℕ → B) := edge_sum Tlo_le F
  --> this : ∀ (F : ℕ → B), ∑ x ∈ range (Tlo 36 - Tlo 0), F (Tlo 0 + x) = ∑ i ∈ range 36, ∑ p ∈ range (Tlo (i + 1) - Tlo i), F (Tlo i + p)
  --> ⊢ (long)
  simp only [f_Term.1, f_Term.2.1, zero_add, Nat.sub_zero] at this
  --> this : ∀ (F : ℕ → B), ∑ x ∈ range NE, F x = ∑ i ∈ range 36, ∑ p ∈ range (Tlo (i + 1) - Tlo i), F (Tlo i + p)
  --> ⊢ (long)
  rw [mul_comm, sum_mulr, this]
  refine sumc fun t ht => sumc fun n hn => ?_
  --> t : ℕ;  ht : t < 36;  n : ℕ;  hn : n < Tlo (t + 1) - Tlo t  ⊢ (long)
  obtain ⟨h, a, b, c, G⟩ := term_ok ht hn rfl
  --> h : Tlo t + n < NE;  a : Term (5 * (Tlo t + n)) / 16 % 64 = t
  --> b : Term (5 * (Tlo t + n)) % 16 % 2 = t % 2;  c : 2 ≤ Term (5 * (Tlo t + n)) % 16
  --> G : Good 31 Term (5 * (Tlo t + n))  ⊢ (long)
  generalize Tlo t + n = j at *
  --> j : ℕ;  h : j < NE;  a : Term (5 * j) / 16 % 64 = t;  b : Term (5 * j) % 16 % 2 = t % 2
  --> c : 2 ≤ Term (5 * j) % 16;  G : Good 31 Term (5 * j)  ⊢ (long)
  refine .trans ?_ (congr((Sv (Term (5 * j + 1)) / 5316911983139663491615228241121378304) • $(term_slots h a rfl b c rfl)).trans (by rw [dg_mon, G.2.card]; /-> ⊢ (Sv (Term (5 * j + 1)) / 5316911983139663491615228241121378304) • (∑ y ∈ rset Term (5 * j), mvs t (rset Term (5 * j)) y - (4611686018427387904 * Dk (Term (5 * j) % 16)) • mon (rset Term (5 * j))) = (Sv (Term (5 * j + 1)) / 1152921504606846976) • (4611686018427387904⁻¹ • ∑ y ∈ rset Term (5 * j), mvs t (rset Term (5 * j)) y - Dk (Term (5 * j) % 16) • mon (rset Term (5 * j))) -/ module))
  simp only [sum_mulr _ 16 16, smul_sum]
  refine sumc fun i hi => sumc fun s hs => ?_
  --> i : ℕ;  hi : i < 16;  s : ℕ;  hs : s < 16  ⊢ (long)
  generalize e : 256 * j + _ = g
  --> g : ℕ;  e : 256 * j + (16 * i + s) = g  ⊢ (long)
  simp only [show g / 256 = j ∧ g / 16 % 16 = i ∧ g % 16 = s from ω[e, hi, hs], smul_ite, smul_zero]
lemma blocks_err : ‖∑ t ∈ range (36), (KK sE t (sT t) - dg Dk (sT t)) - ∑ c ∈ range (NC), cv (Chunk c) (cB (Chunk c)) (cE (Chunk c) - cB (Chunk c))‖ ≤ RoundErr := by
  rw [blocks_eq, ← sum_sub_distrib]
  --> ⊢ ‖∑ x ∈ range 36, ((KK sE x) (sT x) - (dg Dk) (sT x) - ∑ n ∈ range (Tlo (x + 1) - Tlo x), (Sv (Term (5 * (Tlo x + n) + 1)) / 1152921504606846976) • (4611686018427387904⁻¹ • ∑ y ∈ rset Term (5 * (Tlo x + n)), mvs x (rset Term (5 * (Tlo x + n))) y - (dg Dk) (mon (rset Term (5 * (Tlo x + n))))))‖ ≤ RoundErr
  refine (norm_sum_le_of_le (n := fun t => TMass t * (terr t / 1152921504606846976)) _ fun t ht => ?_).trans ?_
  --> t : ℕ;  ht : t ∈ range 36
  --> ⊢ ‖(KK sE t) (sT t) - (dg Dk) (sT t) - ∑ n ∈ range (Tlo (t + 1) - Tlo t), (Sv (Term (5 * (Tlo t + n) + 1)) / 1152921504606846976) • (4611686018427387904⁻¹ • ∑ y ∈ rset Term (5 * (Tlo t + n)), mvs t (rset Term (5 * (Tlo t + n))) y - (dg Dk) (mon (rset Term (5 * (Tlo t + n)))))‖ ≤ ↑(TMass t) * (terr t / 1152921504606846976)
  · rw [mem_range] at ht
    --> ht : t < 36
    simp only [sT, map_sum, ← sum_sub_distrib, map_smul, ← smul_sub, sub_sub_sub_cancel_right, TMass_d, if_pos ht, Nat.cast_sum, sum_mul]
    --> ⊢ ‖∑ x ∈ range (Tlo (t + 1) - Tlo t), (Sv (Term (5 * (Tlo t + x) + 1)) / 1152921504606846976) • ((KK sE t) (mon (rset Term (5 * (Tlo t + x)))) - 4611686018427387904⁻¹ • ∑ y ∈ rset Term (5 * (Tlo t + x)), mvs t (rset Term (5 * (Tlo t + x))) y)‖ ≤ ∑ i ∈ range (Tlo (t + 1) - Tlo t), ↑(TMag (Tlo t + i)) * (terr t / 1152921504606846976)
    refine norm_sum_le_of_le _ fun n hn => ?_
    --> n : ℕ;  hn : n ∈ range (Tlo (t + 1) - Tlo t)
    --> ⊢ ‖(Sv (Term (5 * (Tlo t + n) + 1)) / 1152921504606846976) • ((KK sE t) (mon (rset Term (5 * (Tlo t + n)))) - 4611686018427387904⁻¹ • ∑ y ∈ rset Term (5 * (Tlo t + n)), mvs t (rset Term (5 * (Tlo t + n))) y)‖ ≤ ↑(TMag (Tlo t + n)) * (terr t / 1152921504606846976)
    grw [norm_smul, KK_err ω, (term_ok ht (mem_range.1 hn) rfl).2.2.2.2.2.card]
    --> ⊢ ‖Sv (Term (5 * (Tlo t + n) + 1)) / 1152921504606846976‖ * (↑(Term (5 * (Tlo t + n)) % 16) * terr t) ≤ …
    simp [abs_Sv, TMag_d]; /-> ⊢ ↑(Term (5 * (Tlo t + n) + 1) / 2) / 1152921504606846976 * … ≤ ↑(Term (5 * (Tlo t + n)) % 16) * ↑(Term (5 * (Tlo t + n) + 1) / 2) * (terr t / 1152921504606846976) -/ linarith
  --> ⊢ ∑ b ∈ range 36, ↑(TMass b) * (terr b / 1152921504606846976) ≤ RoundErr
  simp only [RoundErr_d, terr, sum_div, mul_sum]
  rw [sum_comm]; gcongr with r
  simp only [ite_div, zero_div, mul_ite, mul_zero, sum_ite_eq]
  have := @RErr_nn _ _ r
  split_ifs; exacts [by linarith, pos!]

end Numerics
end
end

section -- G.Codes

noncomputable section
set_option autoImplicit false set_option maxHeartbeats 400000 set_option maxRecDepth 1500 open Finset
/-! What the codes of a block say about its cells. -/
namespace Numerics
variable [Big] [OK]
variable {a b c d e g i j k l m n o p q r s t v w x y it lo cn kd kk row pat nest w0 w1 w2 w3 w4 w5 w6 u0 u1 u2 u3 u4 u5 u6 v0 v1 v2 v3 v4 v5 v6 c0 c1 c2 c3 c4 c5 c6 d0 d1 d2 d3 d4 d5 d6 z0 z1 z2 z3 z4 z5 z6 : ℕ} {S T C : Finset Λ} {M : Type} [AddCommMonoid M] {ds : ℕ} {P : ℕ → Prop} {z : ℕ → ℕ}
pace
lemma dig_sum (h : ∀ t, z t < b) (g : i < n) : (∑ t ∈ range (n), z t * b ^ t) / b ^ i % b = z i := by
  have := finFunctionFinEquiv_symm_apply_val (finFunctionFinEquiv fun t : _root_.Fin n => ⟨z t, h t⟩) ⟨i, g⟩
  --> this : ↑(finFunctionFinEquiv.symm (finFunctionFinEquiv fun t => ⟨z ↑t, ⋯⟩) ⟨i, g⟩) = ↑(finFunctionFinEquiv fun t => ⟨z ↑t, ⋯⟩) / b ^ ↑⟨i, g⟩ % b
  rw [Equiv.symm_apply_apply, finFunctionFinEquiv_apply] at this
  --> this : ↑⟨z ↑⟨i, g⟩, ⋯⟩ = (∑ i, ↑⟨z ↑i, ⋯⟩ * b ^ ↑i) / b ^ ↑⟨i, g⟩ % b
  rw [sum_range, ← this]
lemma First_eq (z : ℕ → ℕ) (h : t < 16) (g : p < z t) : First (∑ i ∈ range (t), z i + p) (z 0) (z 1) (z 2) (z 3) (z 4) (z 5) (z 6) (z 7) (z 8) (z 9) (z 10) (z 11) (z 12) (z 13) (z 14) (z 15) = 16 * p + t := by
  interval_cases t <;> simp only [First_d, sum_range_succ, sum_range_zero, zero_add, add_assoc, Nat.add_sub_cancel_left, (Nat.le_add_right _ _).not_gt, g, ↓reduceIte]
lemma sixteen (h : t < 16) (p) : (16 * p + t) % 16 = t ∧ (16 * p + t) / 16 = p := ω
pace
lemma sum_min (f : ℕ → M) (h : k ≤ 16 * n) : ∑ g ∈ range (n), ∑ t ∈ range (min (k - 16 * g) 16), f (16 * g + t) = ∑ b ∈ range (k), f b := by
  conv_rhs => rw [← min_eq_right h]
  --> ⊢ ∑ g ∈ range n, ∑ t ∈ range (min (k - 16 * g) 16), f (16 * g + t) = ∑ b ∈ range (min (16 * n) k), f b
  clear h
  induction' n with n i
  --> ⊢ ∑ g ∈ range 0, ∑ t ∈ range (min (k - 16 * g) 16), f (16 * g + t) = ∑ b ∈ range (min (16 * 0) k), f b
  · simp
  --> i : ∑ g ∈ range n, ∑ t ∈ range (min (k - 16 * g) 16), f (16 * g + t) = ∑ b ∈ range (min (16 * n) k), f b
  --> ⊢ ∑ g ∈ range (n + 1), … = ∑ b ∈ range (min (16 * (n + 1)) k), f b
  rw [sum_range_succ, i, show min (16 * (n + 1)) k = min (16 * n) k + min (k - 16 * n) 16 from ω[], sum_range_add]
  --> ⊢ ∑ b ∈ range (min (16 * n) k), f b + ∑ t ∈ range (min (k - 16 * n) 16), f (16 * n + t) = ∑ x ∈ range (min (16 * n) k), f x + ∑ x ∈ range (min (k - 16 * n) 16), f (min (16 * n) k + x)
  exact congr_arg _ (sumc fun _ h => congr_arg f ω[h])
lemma Pow8_eq : ∀ t ≤ 16, Pow8 t = 8 ^ t := by simp only [Pow8_d]; decide
lemma Pow16_eq : ∀ t < 16, Pow16 t = 16 ^ t := by simp only [Pow16_d]; decide
def oct (w t : ℕ) := w / 8 ^ t % 8
pace
lemma Oct_eq (h : t < 16) : Oct w t = oct w t := by rw [Oct_d, Nat.mod_eq_of_lt h, Pow8_eq t h.le, oct]
lemma oct_mod : oct (w % 8 ^ n) t = if t < n then oct w t else 0 := by
  unfold oct; split_ifs with h
  --> h : t < n  ⊢ w % 8 ^ n / 8 ^ t % 8 = w / 8 ^ t % 8
  · simp only [← Nat.mod_mul_right_div_self, ← pow_succ, Nat.mod_mod_of_dvd _ (pow_dvd_pow 8 h)]
  --> h : ¬t < n  ⊢ w % 8 ^ n / 8 ^ t % 8 = 0
  rw [Nat.div_eq_of_lt ((Nat.mod_lt _ pos!).trans_le (by gcongr <;> omega))]
/-- Hex digit `t` of `w` is at most `m`, and zero unless `P t`. -/
def Bits (P : ℕ → Prop) (w m : ℕ) := ∃ c : ℕ → ℕ, w = ∑ t ∈ range (16), c t * 16 ^ t ∧ ∀ t, c t ≤ m ∧ (c t ≠ 0 → P t)
lemma Bits.zero : Bits P 0 m := ⟨0, by simp⟩
pace
lemma Bits.add (h : Bits P w m) (g : Bits P v n) : Bits P (w + v) (m + n) := by
  obtain ⟨c, e, h⟩ := h; obtain ⟨d, d_, g⟩ := g
  --> c : ℕ → ℕ;  e : w = ∑ t ∈ range 16, c t * 16 ^ t;  h : ∀ (t : ℕ), c t ≤ m ∧ (c t ≠ 0 → P t)
  --> d : ℕ → ℕ;  d_ : v = ∑ t ∈ range 16, d t * 16 ^ t;  g : ∀ (t : ℕ), d t ≤ n ∧ (d t ≠ 0 → P t)
  exact ⟨fun t => c t + d t, by simp [e, d_, add_mul, sum_add_distrib], fun t => by gr [h t, g t]⟩
lemma Bits.ite {p} [Decidable p] (h : Bits P w m) (g : Bits P v m) : Bits P (if p then w else v) m := by split_ifs <;> assumption
lemma Meet_ok (h : ∀ t, Holds (GroupLo g + t) c ≠ 0 → P t) : Bits P (Meet g c) 1 := by
  have o : Bits P (OccOf g c) 1 := ⟨_, (OccOf_d g c).trans (sumc fun t h => congr_arg _ (Pow16_eq t h)), fun t => ⟨by simp only [Holds_d]; oi [], fun k => h t ι[k]⟩⟩
  have w : Win c < 256 ∧ (Win c < 225 → Spot (Win c) = c) := by simp only [Win_d]; /-> ⊢ (if Spot (WinOf c % 256) = c then WinOf c % 256 else max (WinOf c % 256) 225) < 256 ∧ ((if Spot (WinOf c % 256) = c then WinOf c % 256 else max (WinOf c % 256) 225) < 225 → Spot (if Spot (WinOf c % 256) = c then WinOf c % 256 else max (WinOf c % 256) 225) = c) -/ oi []
  rw [Meet_d]; generalize e : g / 8 * 2048 + _ + _ = i
  --> i : ℕ;  e : g / 8 * 2048 + g % 8 + Win c % 256 * 8 = i
  --> ⊢ Bits P (have w := Occ i; if w = 2 then OccOf g c else w) 1
  simp only [Occ_d, show i / 2048 * 8 + i % 8 = g ∧ i / 8 % 256 = Win c from ω[w.1, e]]
  --> ⊢ Bits P (if (if Empty g (Win c) = 1 then 0 else if Win c < 225 then OccOf g (Spot (Win c)) else 2) = 2 then OccOf g c else if Empty g (Win c) = 1 then 0 else if Win c < 225 then OccOf g (Spot (Win c)) else 2) 1
  by_cases k : Win c < 225
  --> k : Win c < 225
  · rw [w.2 k, if_pos k]; /-> ⊢ Bits P (if (if Empty g (Win c) = 1 then 0 else OccOf g c) = 2 then OccOf g c else if Empty g (Win c) = 1 then 0 else OccOf g c) 1 -/ exact o.ite (.ite .zero o)
  --> k : ¬Win c < 225
  by_cases e : Empty g (Win c) = 1 <;> simp [e, k, o, Bits.zero]
pace
lemma Claim_le : Claim a c ≤ 2 * a ∧ Claim a c ≤ a + Half c ∧ (0 < Half c → a ≤ Claim a c + Half c) := by
  rw [Claim_d]; /-> ⊢ (a + Half c) / (2 * Half c) * (2 * Half c) ≤ 2 * a ∧ (a + Half c) / (2 * Half c) * (2 * Half c) ≤ a + Half c ∧ (0 < Half c → a ≤ (a + Half c) / (2 * Half c) * (2 * Half c) + Half c) -/ om [Nat.div_add_mod' (a + Half c) (2 * Half c), @Nat.mod_lt (a + Half c) (2 * Half c), @Nat.mod_eq_of_lt (a + Half c) (2 * Half c)]
lemma Rest_le (h : Mulhi a c < k + r ∧ k ≤ Mulhi a c + r ∧ 0 < r) : Rest a c k / 2 ≤ 16777216 * r := by
  have this (p n B) (h : p ≤ B ∧ n ≤ B) : Diff p n / 2 ≤ B := by rw [Diff_d]; /-> ⊢ (2 * (max p n - min p n) + if p < n then 1 else 0) / 2 ≤ B -/ oi [h]
  simp only [Rest_d, mul_comm _ 16777216]; /-> ⊢ Diff (16777216 * (Mulhi a c - k) + Mulmid a c % 2147483648 / 128) (16777216 * (k - Mulhi a c)) / 2 ≤ 16777216 * r -/ exact this _ _ _ ω[h]
lemma Rest_err (a c k : ℕ) : |a * c / 274877906944 - k * 16777216 - Sv (Rest a c k)| ≤ 1 := by
  obtain ⟨ε, g, f⟩ := floor_err (a * c) (p := 274877906944) ω
  --> ε : ℝ;  g : |ε| ≤ 1;  f : ↑(a * c / 274877906944) = ↑(a * c) / ↑274877906944 - ε
  simp only [Rest_d, Sv_Diff]
  --> ⊢ |… - (↑((Mulhi a c - k) * 16777216 + Mulmid a c % 2147483648 / 128) - ↑((k - Mulhi a c) * 16777216))| ≤ 1
  have : a * c / 274877906944 + 16777216 * (k - Mulhi a c) = 16777216 * (Mulhi a c - k) + Mulmid a c % 2147483648 / 128 + 16777216 * k := by
    have : a * c / 2147483648 / 128 = 16777216 * Mulhi a c + Mulmid a c % 2147483648 / 128 := by
      rw [Mulhi_d, Mulmid_eq, show ∀ m, m % 2147483648 / 128 = m / 128 % 16777216 from (Nat.mod_mul_right_div_self · 128 16777216)]; keeping [Nat.div_div_eq_div_mul (Mulmid a c) 128 16777216]; /-> h✝ : Mulmid a c / 128 / 16777216 = Mulmid a c / (128 * 16777216)  ⊢ (a / 2147483648 * (c / 2147483648) * 2147483648 + Mulmid a c) / 128 = 16777216 * (a / 2147483648 * (c / 2147483648) + Mulmid a c / 2147483648) + Mulmid a c / 128 % 16777216 -/ omega
    rw [Nat.div_div_eq_div_mul] at this; rw [this]; keeping []; /-> ⊢ 16777216 * Mulhi a c + Mulmid a c % 2147483648 / 128 + 16777216 * (k - Mulhi a c) = … -/ omega
  apply congr_arg (Nat.cast (R := ℝ)) at this
  --> this : ↑(a * c / 274877906944 + 16777216 * (k - Mulhi a c)) = ↑(… + 16777216 * k)
  push_cast at this f ⊢
  --> this : ↑(a * c / 274877906944) + 16777216 * ↑(k - Mulhi a c) = 16777216 * ↑(Mulhi a c - k) + ↑(Mulmid a c % 2147483648 / 128) + 16777216 * ↑k
  --> f : ↑(a * c / 274877906944) = ↑a * ↑c / 274877906944 - ε
  --> ⊢ |… - (↑(Mulhi a c - k) * 16777216 + ↑(Mulmid a c % 2147483648 / 128) - ↑(k - Mulhi a c) * 16777216)| ≤ 1
  rwa [show _ - _ - _ = ε by linarith]
pace
lemma Size_ok (h : r ≤ 16777216 * a) (g : w ≤ m) (k : Size a m ≤ n) : r * w < 34359738368 * n := by
  grw [h, g, mul_assoc]; rw [Size_d] at k; /-> k : a * m / 2048 + 1 ≤ n  ⊢ 16777216 * (a * m) < 34359738368 * n -/ om [k]

lemma Has.get0 (h : Has r S k w0 w1 w2 w3 w4 w5 w6) (g : ¬ i < k) (hi : i < 28) : Get w0 w1 w2 w3 w4 w5 w6 i = 0 := by obtain ⟨f, h⟩ := h; /-> f : ℕ → ℕ;  h : Enum r S k f  ⊢ Get (wd f 0) (wd f 1) (wd f 2) (wd f 3) (wd f 4) (wd f 5) (wd f 6) i = 0 -/ rw [h.sm.get hi, h.out ω]
lemma Has.meet (h : Has r S k z0 z1 z2 z3 z4 z5 z6) (g : Has s T n d0 d1 d2 d3 d4 d5 d6) (hi : i < 28) (e : Find d0 d1 d2 d3 d4 d5 d6 (Get z0 z1 z2 z3 z4 z5 z6 i) < n) : ¬ Disjoint S T := by
  obtain ⟨f, g⟩ := g
  --> f : ℕ → ℕ;  g : Enum s T n f
  --> e : Find (wd f 0) (wd f 1) (wd f 2) (wd f 3) (wd f 4) (wd f 5) (wd f 6) (Get z0 z1 z2 z3 z4 z5 z6 i) < n
  have a := (g.sm.find rfl).2.1 (e.trans_le g.hk)
  --> a : f (Find (wd f 0) (wd f 1) (wd f 2) (wd f 3) (wd f 4) (wd f 5) (wd f 6) (Get z0 z1 z2 z3 z4 z5 z6 i)) = Get z0 z1 z2 z3 z4 z5 z6 i
  generalize Find _ _ _ _ _ _ _ _ = j at e a
  --> j : ℕ;  e : j < n;  a : f j = Get z0 z1 z2 z3 z4 z5 z6 i
  exact not_disjoint_iff.2 ⟨_, (h.get (i := i) (by_contra fun k => ω[h.get0 k hi, a, e, g.o j])).2, (g.mem _).2 ⟨j, e, congr_arg pt a⟩⟩
pace
lemma Meets_ok (H : Has r S k z0 z1 z2 0 0 0 0) (h : q < 3) (e : Word z0 z1 z2 0 0 0 0 q = w := by simp [Word_d]) : Bits (fun t => ¬ Disjoint S (rset Item (8 * (GroupLo g + t)))) (Meets g w) 4 := by
  have this (j) (hj : j < 4) {c} (k : Dig w j = c) (t) (o : Holds t c ≠ 0) : ¬ Disjoint S (rset Item (8 * t)) := by
    refine H.meet (Item_good t).1.2 (i := 4 * q + j) ω ?_
    --> ⊢ Find (Item (8 * t + 2)) (if 4 < Item (8 * t) % 16 then Item (8 * t + 3) else 0) (if 8 < Item (8 * t) % 16 then Item (8 * t + 4) else 0) 0 0 0 0 (Get z0 z1 z2 0 0 0 0 (4 * q + j)) < Item (8 * t) % 16
    rw [Get_d, show _ / 4 = q from ω, e, Dig_eq, Nat.mul_add_mod, ← Dig_eq, k]
    --> ⊢ Find (Item (8 * t + 2)) … … 0 0 0 0 c < Item (8 * t) % 16
    simp only [Holds_d, ite_ne_right_iff] at o
    --> o : (Find4 (Item (8 * t + 2)) c < min (Item (8 * t) % 16) 4 ∨ 4 < Item (8 * t) % 16 ∧ Find (Item (8 * t + 2)) (if 4 < Item (8 * t) % 16 then Item (8 * t + 3) else 0) (if 8 < Item (8 * t) % 16 then Item (8 * t + 4) else 0) 0 0 0 0 c < Item (8 * t) % 16) ∧ 1 ≠ 0
    obtain o | o := o.1
    --> o : Find4 (Item (8 * t + 2)) c < min (Item (8 * t) % 16) 4
    exacts [by rw [Find_d, if_pos ω[o]]; om [o], o.2]
  rw [Meets_d]
  --> ⊢ Bits … (Meet g (w / 1 % 65536) + Meet g (w / 65536 % 65536) + Meet g (w / 4294967296 % 65536) + Meet g (w / 281474976710656 % 65536)) 4
  refine (Bits.add (m := 3) (n := 1) (Bits.add (m := 2) (n := 1) (Bits.add (m := 1) (n := 1) ?_ ?_) ?_) ?_)
  --> ⊢ Bits (fun t => ¬Disjoint S (rset Item (8 * (GroupLo g + t)))) (Meet g (w / 1 % 65536)) 1
  exacts [Meet_ok fun _ => this 0 ω[] (by simp [Dig_eq]) _, Meet_ok fun _ => this 1 ω[] (by simp [Dig_eq]) _, Meet_ok fun _ => this 2 ω[] (by simp [Dig_eq]) _, Meet_ok fun _ => this 3 ω[] (by simp [Dig_eq]) _]
lemma Wt_le (i) : Wt i ≤ 1024 := ι[fun h => (f_Wt.2 i h).2, Wt_d i]
def cW (nest ds : ℕ) := if nest = 0 then Wt (2 * b_k0 ds + (b_kj ds % 2 + b_s ds % 2)) else 1024
lemma cW_le : cW nest ds ≤ 1024 := by rw [cW]; split_ifs; /-> h✝ : nest = 0  ⊢ Wt (2 * b_k0 ds + (b_kj ds % 2 + b_s ds % 2)) ≤ 1024 -/ exacts [Wt_le _, le_rfl]
pace
lemma Coded_ok (H : Has r S (b_k0 ds) z0 z1 z2 0 0 0 0) (hk : b_k0 ds ≤ 12) (ht : t < 16) (h : w < 255 * 72057594037927936) : w = Coded ds (b_m ds) v a lo (b_k0 ds) z0 z1 z2 →
    (oct w t ≠ 0 → a + t < b_hd ds) ∧ (oct w t = 0 → a + t < b_hd ds → ¬ Disjoint S (rset Item (8 * (lo + t)))) ∧ (2 < oct w t → Item (8 * (lo + t)) % 1024 + b_k0 ds ≤ 12) ∧
    (Open (oct w t) = 1 → ∀ nest, ∃ r, Mulhi (v / 2) (KMag (b_row ds * NI + lo + t)) < r ∧ Size r (cW nest ds) ≤ MissSize nest w) := by
  rw [Coded_d, ← b_hd_d, ← b_row_d, ← b_s_d, ← b_kj_d, eq_comm]; lets; intro e0
  --> H : Has r✝ S (b_k0 ds) z0 z1 z2 0 0 0 0;  n : ℕ;  n_ : n = min (b_hd ds - a) 16;  s : ℕ
  --> s_ : s = b_s ds;  ix : ℕ;  ix_ : ix = b_row ds * NI + lo;  g : ℕ
  --> g_ : g = lo / 16 + b_m ds / 16 % 64 * 10 + s;  lw : ℕ;  lw_ : lw = Lw (ds / 16777216 % 256) v
  --> heavy : ℕ;  heavy_ : heavy = Above (b_m ds / 16 % 64 * 10 + s) (lw - 263) - a;  dead : ℕ
  --> dead_ : dead = (Meets g z0 + if 4 < b_k0 ds then Meets g z1 else 0) + if 8 < b_k0 ds then Meets g z2 else 0
  --> big : ℕ;  big_ : big = Large (16 * g + b_k0 ds);  cw : ℕ
  --> cw_ : cw = Digits (Lookup z0 z1 z2 lo (dead + big / 5) n heavy (if 64 ≤ a ∧ a + 32 < b_hd ds then g else 0) ix) dead big % Pow8 n
  --> r_ : r = Mulhi (v / 2) (max (Most cw ix) (if cw < 16777216 then 0 else Most (cw / 16777216) (ix + 8))) + 1
  --> need : ℕ;  need_ : need = Size r (Wt (2 * b_k0 ds + (b_kj ds % 2 + s % 2)));  f0 : ℕ
  --> f0_ : f0 = Encode (max need (Wanted cw lw lo n heavy)) % 256;  f1 : ℕ
  --> f1_ : f1 = Encode (Size r 1024) % 256
  --> e0 : (if GroupLo g = lo ∧ need ≤ Float f0 ∧ Size r 1024 ≤ Float f1 then cw + f0 * 281474976710656 + f1 * 72057594037927936 else 255 * 72057594037927936) = w
  obtain ⟨⟨rfl, s0, s1⟩, e⟩ := (ite_eq_iff.1 e0).resolve_right fun e => h.ne' e.2
  --> e : cw + f0 * 281474976710656 + f1 * 72057594037927936 = w;  ix_ : ix = b_row ds * NI + GroupLo g
  --> g_ : g = GroupLo g / 16 + b_m ds / 16 % 64 * 10 + s
  --> cw_ : cw = Digits (Lookup z0 z1 z2 (GroupLo g) (dead + big / 5) n heavy … ix) dead big % Pow8 n
  --> f0_ : f0 = Encode (max need (Wanted cw lw (GroupLo g) n heavy)) % 256
  --> e0 : (if GroupLo g = GroupLo g ∧ … then … else 255 * 72057594037927936) = w;  s0 : need ≤ Float f0
  --> s1 : Size r 1024 ≤ Float f1
  --> ⊢ (oct w t ≠ 0 → a + t < b_hd ds) ∧ (oct w t = 0 → a + t < b_hd ds → ¬Disjoint S (rset Item (8 * (GroupLo g + t)))) ∧ (2 < oct w t → Item (8 * (GroupLo g + t)) % 1024 + b_k0 ds ≤ 12) ∧ (Open (oct w t) = 1 → ∀ (nest : ℕ), ∃ r, Mulhi (v / 2) (KMag (b_row ds * NI + GroupLo g + t)) < r ∧ …)
  generalize Lookup _ _ _ _ _ _ _ _ _ = x at cw_
  --> x : ℕ;  cw_ : cw = Digits x dead big % Pow8 n
  rw [Pow8_eq _ ω[n_], show Digits x dead big = ∑ t ∈ range (16), Digit (x / 8 ^ t) (dead / 16 ^ t) (big / 16 ^ t) % 8 * 8 ^ t by unroll [Digits_d]] at cw_
  --> cw_ : cw = (∑ t ∈ range 16, Digit (x / 8 ^ t) (dead / 16 ^ t) (big / 16 ^ t) % 8 * 8 ^ t) % 8 ^ n
  have c : cw < 8 ^ 16 := cw_ ▸ (Nat.mod_lt _ pos!).trans_le (Nat.pow_le_pow_right ω[] ω[n_])
  rw [mul_comm f0, mul_comm f1] at e
  --> e : cw + 281474976710656 * f0 + 72057594037927936 * f1 = w
  obtain ⟨e, f⟩ : w % 8 ^ 16 = cw ∧ w / 281474976710656 % 256 = f0 ∧ w / 72057594037927936 % 256 = f1 := by
    obtain ⟨a, b⟩ : w / 281474976710656 = f0 + 256 * f1 ∧ f0 < 256 ∧ f1 < 256 := ⟨ω[e, c], ω[f0_, f1_]⟩
    exact ⟨ω[a, e, w.div_add_mod 281474976710656], ω[a, b], ω[a, b]⟩
  replace e := congr(oct $e t)
  --> e : oct (w % 8 ^ 16) t = oct cw t
  rw [oct_mod, if_pos ht] at e
  --> e : oct w t = oct cw t
  obtain ⟨d, d_, D⟩ : Bits (fun t => ¬ Disjoint S (rset Item (8 * (GroupLo g + t)))) dead (4 + 4 + 4) :=
    dead_ ▸ ((Meets_ok H (q := 0) ω[] ).add ((Meets_ok H (q := 1) ω[]).ite .zero) ).add ((Meets_ok H (q := 2) ω[]).ite .zero)
  have o := congr(oct $cw_ t)
  --> o : oct cw t = oct ((∑ t ∈ range 16, Digit (x / 8 ^ t) (dead / 16 ^ t) (big / 16 ^ t) % 8 * 8 ^ t) % 8 ^ n) t
  rw [oct_mod, oct.eq_1 (∑ _ ∈ _, _), dig_sum (fun _ => Nat.mod_lt _ ω[]) ht, Digit_d, d_, dig_sum (fun t => ω[(D t).1]) ht, big_, Large_d,
    sumc fun t h => congr_arg _ (Pow16_eq t h), dig_sum (fun _ => ι[]) ht] at o
  --> o : oct cw t = if t < n then (min (max (x / 8 ^ t % 8) 1) (7 - if GroupLo ((16 * g + b_k0 ds) / 16) + t < NI ∧ Item (8 * (GroupLo ((16 * g + b_k0 ds) / 16) + t)) % 1024 + (16 * g + b_k0 ds) % 16 ≤ 12 then 0 else 5) * if d t = 0 then 1 else 0) % 8 else 0
  simp only [sixteen (t := b_k0 ds) ω[hk]] at o
  --> o : oct cw t = if t < n then (min (max (x / 8 ^ t % 8) 1) (7 - if GroupLo g + t < NI ∧ Item (8 * (GroupLo g + t)) % 1024 + b_k0 ds ≤ 12 then 0 else 5) * if d t = 0 then 1 else 0) % 8 else 0
  rw [e]
  --> ⊢ (oct cw t ≠ 0 → a + t < b_hd ds) ∧ (oct cw t = 0 → …) ∧ (2 < oct cw t → …) ∧ (Open (oct cw t) = 1 → …)
  refine ⟨ι[o, n_], fun a b => (D t).2 ι[o, n_, a, b, ht], ι[o], fun k nest => ⟨r, ?_, by cases nest <;> simp [cW, MissSize_d, f, s0, s1, ← need_, ← s_]⟩⟩
  --> k : Open (oct cw t) = 1;  nest : ℕ  ⊢ Mulhi (v / 2) (KMag (b_row ds * NI + GroupLo g + t)) < r
  have m (w i t) (h : t < 8) (k : Open (oct w t) = 1) : KMag (i + t) ≤ Most w i := by
    rw [KMag_d, Most_d, ← mul_one (_ / 4)]; nth_rw 1 [← k]
    --> ⊢ Kap (i + t) / 4 * Open (oct w t) ≤ max (Kap (i + 0) / 4 * Open (w / 1 % 8)) (max (Kap (i + 1) / 4 * Open (w / 8 % 8)) (max (Kap (i + 2) / 4 * Open (w / 64 % 8)) (max (Kap (i + 3) / 4 * Open (w / 512 % 8)) (max (Kap (i + 4) / 4 * Open (w / 4096 % 8)) (max (Kap (i + 5) / 4 * Open (w / 32768 % 8)) (max (Kap (i + 6) / 4 * Open (w / 262144 % 8)) (max (Kap (i + 7) / 4 * Open (w / 2097152 % 8)) 0)))))))
    interval_cases t <;> unroll [le_max_iff, le_refl, true_or, or_true]
  rw [r_, Nat.lt_add_one_iff, Mulhi_eq, Mulhi_eq]; gcongr
  --> ⊢ KMag (b_row ds * NI + GroupLo g + t) ≤ max (Most cw ix) (if cw < 16777216 then 0 else Most (cw / 16777216) (ix + 8))
  obtain l | l := lt_or_ge t 8
  --> l : t < 8
  · exact le_max_of_le_left (ix_ ▸ m _ _ _ l k)
  --> l : 8 ≤ t
  obtain ⟨t, rfl⟩ := exists_add_of_le l
  --> ht : 8 + t < 16;  e : oct w (8 + t) = oct cw (8 + t)
  --> o : oct cw (8 + t) = if 8 + t < n then (min (max (x / 8 ^ (8 + t) % 8) 1) (7 - if GroupLo g + (8 + t) < NI ∧ Item (8 * (GroupLo g + (8 + t))) % 1024 + b_k0 ds ≤ 12 then 0 else 5) * if d (8 + t) = 0 then 1 else 0) % 8 else 0
  --> k : Open (oct cw (8 + t)) = 1;  l : 8 ≤ 8 + t  ⊢ KMag (b_row ds * NI + GroupLo g + (8 + t)) ≤ …
  rw [oct, pow_add, ← Nat.div_div_eq_div_mul] at k
  --> k : Open (cw / 8 ^ 8 / 8 ^ t % 8) = 1
  rw [if_neg fun h => by simp [Nat.div_eq_of_lt h, Open_d] at k, ← ix_, ← add_assoc]
  --> ⊢ KMag (ix + 8 + t) ≤ max (Most cw ix) (Most (cw / 16777216) (ix + 8))
  exact le_max_of_le_right (m _ _ _ ω[ht] k)

def bD (b : ℕ) := Chunk (Owner b)
def bA (b : ℕ) := 16 * (b - Bloff (Owner b))
def bN (b : ℕ) := min (b_hd (bD b) - bA b) 16
def eI (b t : ℕ) := cB (bD b) + bA b + t
def eK (b t : ℕ) := KMag (b_row (bD b) * NI + eI b t)
def eCl (b t : ℕ) := if 2 < oct (Code b) t then Claim (Mulhi (b_v (bD b) / 2) (eK b t)) (oct (Code b) t) else 0
def eR (b t : ℕ) := Rest (b_v (bD b) / 2) (eK b t) (eCl b t)
def eZ (nest b t : ℕ) := CellSize (MissSize nest (Code b)) (oct (Code b) t)
lemma Bloff_lt (h : Bloff a < Bloff b) : a < b := by contrapose! h; /-> h : b ≤ a  ⊢ Bloff b ≤ Bloff a -/ simp only [off_eq Bloff_d, pre_le _ h]
lemma Code_eq (h : b < NB) : (Bloff (Owner b) ≤ b ∧ b < Bloff (Owner b + 1)) ∧
    Coded (bD b) (b_m (bD b)) (b_v (bD b)) (bA b) (cB (bD b) + bA b) (b_k0 (bD b)) (b_z0 (bD b)) (b_z1 (bD b)) (b_z2 (bD b)) = Code b :=
  (ite_eq_iff.1 (Code_d b).symm).resolve_right fun e => (f_Code.1 b h).ne' e.2
pace
lemma blk_ok (h : b < NB) : Ck (bD b) := valid (Bloff_lt ω[(Code_eq h).1, h, NB_d, Bln_d])
lemma cell_sum (G : ℕ → ℕ → M) : ∑ b ∈ range (NB), ∑ t ∈ range (bN b), G (bD b) (eI b t) = ∑ c ∈ range (NC), ∑ i ∈ range (b_hd (Chunk c)), G (Chunk c) (cB (Chunk c) + i) := by
  refine (expand (own := Owner) Bloff_d (NB_d.trans Bln_d) (fun g h a k => ?_) fun c a => ∑ t ∈ range (min (b_hd (Chunk c) - 16 * a) 16), G (Chunk c) (cB (Chunk c) + 16 * a + t)).trans (sumc fun c _ => ?_)
  --> g : ℕ;  h : g < NC;  a : ℕ;  k : a < Blcnt g  ⊢ Owner (Bloff g + a) = g
  · have e : Bloff (g + 1) = Bloff g + Blcnt g ∧ Bloff g + Blcnt g ≤ NB := by simp only [NB_d, Bln_d, off_eq Bloff_d, sum_range_succ, sum_range_zero, pre_lt _ h, and_self]
    have o := (Code_eq (b := Bloff g + a) ω).1
    --> o : Bloff (Owner (Bloff g + a)) ≤ Bloff g + a ∧ Bloff g + a < Bloff (Owner (Bloff g + a) + 1)
    generalize Owner _ = c at o
    --> c : ℕ;  o : Bloff c ≤ Bloff g + a ∧ Bloff g + a < Bloff (c + 1)  ⊢ c = g
    om [e, o, k, Bloff_lt (a := c) (b := g + 1), Bloff_lt (a := g) (b := c + 1)]
  --> c : ℕ;  x✝ : c < NC
  --> ⊢ ∑ a ∈ range (Blcnt c), ∑ t ∈ range (min (b_hd (Chunk c) - 16 * a) 16), G (Chunk c) (cB (Chunk c) + 16 * a + t) = …
  simp only [add_assoc]
  --> ⊢ ∑ x ∈ range (Blcnt c), ∑ x_1 ∈ range (min (b_hd (Chunk c) - 16 * x) 16), G (Chunk c) (cB (Chunk c) + (16 * x + x_1)) = …
  exact sum_min (G _ <| cB _ + ·) (by rw [Blcnt_d, b_hd_d]; /-> ⊢ Chunk c % 1048576 ≤ 16 * ((Chunk c % 1048576 + 15) / 16) -/ omega)
lemma eZ_zero (h : oct (Code b) t = 0) : eZ nest b t = 0 := by simp [eZ, h, CellSize_d, Open_d, f_Code.2.2]
pace
lemma cell_ok (h : b < NB) (ht : t < 16) : (bN b ≤ t → oct (Code b) t = 0) ∧ (2 < oct (Code b) t → Item (8 * eI b t) % 1024 + b_k0 (bD b) ≤ 12) ∧
    (oct (Code b) t = 0 → t < bN b → ∀ a, bop (bD b) (rmon Item (8 * eI b t) * a) = 0) ∧ (oct (Code b) t ≠ 0 → ∀ nest, eR b t / 2 * cW nest (bD b) < 34359738368 * eZ nest b t) := by
  obtain ⟨S, H, o⟩ := (blk_ok h).rel
  --> S : Finset Λ;  H : Has 62 S (b_k0 (bD b)) (b_z0 (bD b)) (b_z1 (bD b)) (b_z2 (bD b)) 0 0 0 0
  --> o : ∀ (a : B), (bop (bD b)) a = (Par (b_kj (bD b) % 2 + b_s (bD b) % 2)) ((tr (pt (b_y (bD b)))) (mon S * a))
  obtain ⟨a, d, c, e⟩ := Coded_ok H (blk_ok h).ok.2.2.1 ht (f_Code.1 b h) (Code_eq h).2.symm
  --> a : oct (Code b) t ≠ 0 → bA b + t < b_hd (bD b)
  --> d : oct (Code b) t = 0 → bA b + t < b_hd (bD b) → ¬Disjoint S (rset Item (8 * (cB (bD b) + bA b + t)))
  --> c : 2 < oct (Code b) t → Item (8 * (cB (bD b) + bA b + t)) % 1024 + b_k0 (bD b) ≤ 12
  --> e : Open (oct (Code b) t) = 1 → ∀ (nest : ℕ), ∃ r, Mulhi (b_v (bD b) / 2) (KMag (b_row (bD b) * NI + (cB (bD b) + bA b) + t)) < r ∧ Size r (cW nest (bD b)) ≤ MissSize nest (Code b)
  unfold bN
  --> ⊢ (min (b_hd (bD b) - bA b) 16 ≤ t → oct (Code b) t = 0) ∧ … ∧ (oct (Code b) t = 0 → t < min (b_hd (bD b) - bA b) 16 → …) ∧ …
  refine ⟨ω[a, ht], c, fun z k a => ?_, fun z nest => ?_⟩
  --> z : oct (Code b) t = 0;  k : t < min (b_hd (bD b) - bA b) 16;  a : B
  --> ⊢ (bop (bD b)) (rmon Item (8 * eI b t) * a) = 0
  · simp [o, (Item_good _).1.mon, ← mul_assoc, mon_mul, eI, d z ω[k], -map_mul]
  --> z : oct (Code b) t ≠ 0;  nest : ℕ  ⊢ eR b t / 2 * cW nest (bD b) < 34359738368 * eZ nest b t
  have l : oct (Code b) t < 8 := Nat.mod_lt _ ω[]
  rw [eR, eZ, eCl, CellSize_d]; rw [add_assoc, ← eI, ← eK] at e
  --> e : Open (oct (Code b) t) = 1 → ∀ (nest : ℕ), ∃ r, Mulhi (b_v (bD b) / 2) (eK b t) < r ∧ …
  --> ⊢ Rest (b_v (bD b) / 2) (eK b t) (if 2 < oct (Code b) t then Claim (Mulhi (b_v (bD b) / 2) (eK b t)) (oct (Code b) t) else 0) / 2 * cW nest (bD b) < 34359738368 * (HitSize (oct (Code b) t) + MissSize nest (Code b) * Open (oct (Code b) t))
  generalize oct _ t = c at l z e
  --> c : ℕ;  l : c < 8;  z : c ≠ 0;  e : Open c = 1 → …
  --> ⊢ Rest (b_v (bD b) / 2) (eK b t) (if 2 < c then Claim (Mulhi (b_v (bD b) / 2) (eK b t)) c else 0) / 2 * cW nest (bD b) < 34359738368 * (HitSize c + MissSize nest (Code b) * Open c)
  split_ifs with k
  --> k : 2 < c
  --> ⊢ Rest (b_v (bD b) / 2) (eK b t) (Claim (Mulhi (b_v (bD b) / 2) (eK b t)) c) / 2 * cW nest (bD b) < …
  · have f := f_Code.2.1 (c - 3) ω[l]
    --> f : 0 < Half (c - 3 + 3) ∧ Size (Half (c - 3 + 3) + 1) 1024 ≤ HitSize (c - 3 + 3)
    rw [Nat.sub_add_cancel k] at f
    --> f : 0 < Half c ∧ Size (Half c + 1) 1024 ≤ HitSize c
    exact Size_ok (Rest_le ω[f.1, @Claim_le _ _ (Mulhi (b_v (bD b) / 2) (eK b t)) c]) cW_le (le_add_right f.2)
  --> k : ¬2 < c  ⊢ Rest (b_v (bD b) / 2) (eK b t) 0 / 2 * cW nest (bD b) < …
  have o : Open c = 1 := by rw [Open_d, if_pos ω[k, z]]
  obtain ⟨r, a, e⟩ := e o nest
  --> r : ℕ;  a : Mulhi (b_v (bD b) / 2) (eK b t) < r;  e : Size r (cW nest (bD b)) ≤ MissSize nest (Code b)
  rw [o, mul_one]
  --> ⊢ Rest (b_v (bD b) / 2) (eK b t) 0 / 2 * cW nest (bD b) < 34359738368 * (HitSize c + MissSize nest (Code b))
  exact Size_ok (Rest_le ω[a]) le_rfl (le_add_left e)
lemma BlockSize_eq : BlockSize nest (Code b) = ∑ t ∈ range (16), eZ nest b t := by
  rw [BlockSize_d]; lets
  --> z : ℕ
  --> z_ : z = Sizes (Code b / 1 % 4096) + Sizes (Code b / 4096 % 4096) + Sizes (Code b / 16777216 % 4096) + Sizes (Code b / 68719476736 % 4096)
  --> ⊢ z % 4294967296 + z / 4294967296 * MissSize nest (Code b) = ∑ t ∈ range 16, eZ nest b t
  have : z = ∑ t ∈ range (16), CellSize 4294967296 (oct (Code b) t) := by
    have this (i) : Sizes i = ∑ t ∈ range (4), CellSize 4294967296 (oct i t) := by unroll [Sizes_d]
    trans ∑ g ∈ range (4), Sizes (Code b / (8 ^ 4) ^ g % 8 ^ 4)
    --> ⊢ z = ∑ g ∈ range 4, Sizes (Code b / (8 ^ 4) ^ g % 8 ^ 4)
    · unroll [z_]
    --> ⊢ ∑ g ∈ range 4, Sizes (Code b / (8 ^ 4) ^ g % 8 ^ 4) = ∑ t ∈ range 16, CellSize 4294967296 (oct (Code b) t)
    rw [sum_mulr _ 4 4]; /-> ⊢ … = ∑ i ∈ range 4, ∑ p ∈ range 4, CellSize 4294967296 (oct (Code b) (4 * i + p)) -/ exact sumc fun g _ => (this _).trans (sumc fun t h => by rw [oct_mod, if_pos h, oct, oct, pow_add 8 _ t, pow_mul, Nat.div_div_eq_div_mul])
  have l := sum_le_card_nsmul (range 16) (HitSize <| oct (Code b) ·) 268435455 fun t _ => Nat.le_of_lt_succ (f_UMag.2.2 _ (Nat.mod_lt _ ω[]))
  --> l : ∑ x ∈ range 16, HitSize (oct (Code b) x) ≤ #(range 16) • 268435455
  simp only [eZ, CellSize_d, sum_add_distrib, ← mul_sum, card_range, smul_eq_mul] at this l ⊢
  --> this : z = ∑ x ∈ range 16, HitSize (oct (Code b) x) + 4294967296 * ∑ i ∈ range 16, Open (oct (Code b) i)
  --> l : ∑ x ∈ range 16, HitSize (oct (Code b) x) ≤ 16 * 268435455
  --> ⊢ … = ∑ x ∈ range 16, HitSize (oct (Code b) x) + MissSize nest (Code b) * ∑ i ∈ range 16, Open (oct (Code b) i)
  rw [mul_comm]; /-> ⊢ z % 4294967296 + MissSize nest (Code b) * (z / 4294967296) = … -/ exact congr($(ω[this, l]) + _ * $(ω[this, l]))
lemma UnitSize_eq (u) : UnitSize nest u = if u < NC then TailSize nest (Chunk u) (TailRest nest (Chunk u)) else if u - NC < NB then ∑ t ∈ range (16), eZ nest (u - NC) t else 0 := by
  simp only [UnitSize_d, u_tail_d, BlockSize_eq]; /-> ⊢ (if u < NC then … else if u < NC + NB then ∑ t ∈ range 16, eZ nest (u - NC) t else 0) = if u < NC then TailSize nest (Chunk u) (TailRest nest (Chunk u)) else … -/ oi []
pace
lemma Aim_sum (h : b < NB) (F : ℕ → M) (G : ℕ → M) (e : ∀ t < 16, ∀ p < eZ nest b t, F (16 * p + t) = G t) :
    ∑ p ∈ range (UnitSize nest (NC + b)), F (Aim nest (NC + b) p) = ∑ t ∈ range (16), eZ nest b t • G t := by
  simp [UnitSize_eq, Aim_d, h, sum_pre]
  --> ⊢ ∑ i ∈ range 16, ∑ p ∈ range (eZ nest b i), F (Cell (Code b) (MissSize nest (Code b)) (∑ x ∈ range i, eZ nest b x + p)) = ∑ t ∈ range 16, eZ nest b t • G t
  refine sumc fun t h => (sumc (g := fun _ => G t) fun p g => ?_).trans (by simp)
  --> t : ℕ;  h : t < 16;  p : ℕ;  g : p < eZ nest b t
  --> ⊢ F (Cell (Code b) (MissSize nest (Code b)) (∑ x ∈ range t, eZ nest b x + p)) = G t
  rw [← e t h p g, ← First_eq _ h g]; /-> ⊢ … = F (First (∑ i ∈ range t, eZ nest b i + p) (eZ nest b 0) (eZ nest b 1) (eZ nest b 2) (eZ nest b 3) (eZ nest b 4) (eZ nest b 5) (eZ nest b 6) (eZ nest b 7) (eZ nest b 8) (eZ nest b 9) (eZ nest b 10) (eZ nest b 11) (eZ nest b 12) (eZ nest b 13) (eZ nest b 14) (eZ nest b 15)) -/ unroll [Cell_d, eZ]
def dCl (ds : ℕ) := if b_s ds = 10 then TClaim (b_j ds) else 0
lemma claims_le : ∑ c ∈ range (NC), dCl (Chunk c) + ∑ b ∈ range (NB), ∑ t ∈ range (bN b), eCl b t ≤ 6 * 288230376151711744 := by
  have this (b t) : eCl b t ≤ 2 * Mulhi (b_v (bD b) / 2) (eK b t) := by rw [eCl]; split_ifs; /-> h✝ : 2 < oct (Code b) t  ⊢ Claim (Mulhi (b_v (bD b) / 2) (eK b t)) (oct (Code b) t) ≤ 2 * Mulhi (b_v (bD b) / 2) (eK b t) -/ exacts [Claim_le.1, ω]
  grw [suml fun b _ => suml fun t _ => this b t]
  --> ⊢ ∑ c ∈ range NC, dCl (Chunk c) + ∑ i ∈ range NB, ∑ i_1 ∈ range (bN i), 2 * Mulhi (b_v (bD i) / 2) (eK i i_1) ≤ 6 * 288230376151711744
  erw [cell_sum fun ds it => 2 * Mulhi (b_v ds / 2) (KMag (b_row ds * NI + it)), ← sum_add_distrib]
  --> ⊢ ∑ x ∈ range NC, (dCl (Chunk x) + ∑ i ∈ range (b_hd (Chunk x)), 2 * Mulhi (b_v (Chunk x) / 2) (KMag (b_row (Chunk x) * NI + (cB (Chunk x) + i)))) ≤ 6 * 288230376151711744
  refine (suml (g := (2 * Link ·)) fun c h => ?_).trans (by rw [← mul_sum]; /-> ⊢ 2 * ∑ i ∈ range NC, Link i ≤ 6 * 288230376151711744 -/ om [f_Link.2])
  --> c : ℕ;  h : c < NC
  --> ⊢ dCl (Chunk c) + ∑ i ∈ range (b_hd (Chunk c)), 2 * Mulhi (b_v (Chunk c) / 2) (KMag (b_row (Chunk c) * NI + (cB (Chunk c) + i))) ≤ 2 * Link c
  have v := valid h
  --> v : Ck (Chunk c)
  rw [← (link h rfl).2, cum KCum_d v.seg.2, dCl, ← mul_sum]
  --> ⊢ (if b_s (Chunk c) = 10 then TClaim (b_j (Chunk c)) else 0) + 2 * ∑ i ∈ range (b_hd (Chunk c)), … ≤ 2 * if b_s (Chunk c) = 10 then (TClaim (b_j (Chunk c)) + 1) / 2 else Mulhi (b_v (Chunk c) / 2) (∑ t ∈ range (b_hd (Chunk c)), KMag (b_row (Chunk c) * NI + cB (Chunk c) + t))
  obtain e | e := v.cases <;> simp only [e.1, if_true, if_false]
  --> e : b_s (Chunk c) = 10 ∧ cB (Chunk c) = Rtn ∧ cE (Chunk c) = Rtn + 1
  --> ⊢ TClaim (b_j (Chunk c)) + … ≤ 2 * ((TClaim (b_j (Chunk c)) + 1) / 2)
  · rw [show b_hd _ = 0 from ω[e, v.2.1], sum_range_zero]; /-> ⊢ TClaim (b_j (Chunk c)) + 2 * 0 ≤ 2 * ((TClaim (b_j (Chunk c)) + 1) / 2) -/ om []
  --> e : b_s (Chunk c) ≠ 10 ∧ ∃ l < 400, cB (Chunk c) = Rbeg l ∧ cE (Chunk c) = Rbeg (l + 1)
  --> ⊢ 0 + 2 * ∑ i ∈ range (b_hd (Chunk c)), Mulhi (b_v (Chunk c) / 2) (KMag (b_row (Chunk c) * NI + (cB (Chunk c) + i))) ≤ 2 * Mulhi (b_v (Chunk c) / 2) (∑ t ∈ range (b_hd (Chunk c)), KMag (b_row (Chunk c) * NI + cB (Chunk c) + t))
  simp only [Mulhi_eq, add_assoc]
  --> ⊢ 0 + 2 * ∑ x ∈ range (b_hd (Chunk c)), b_v (Chunk c) / 2 * KMag (b_row (Chunk c) * NI + (cB (Chunk c) + x)) / 4611686018427387904 ≤ 2 * ((b_v (Chunk c) / 2 * ∑ x ∈ range (b_hd (Chunk c)), KMag (b_row (Chunk c) * NI + (cB (Chunk c) + x))) / 4611686018427387904)
  induction' b_hd _ with n i <;> simp only [sum_range_succ, sum_range_zero, mul_add]; /-> ⊢ 0 + 2 * 0 ≤ 2 * (b_v (Chunk c) / 2 * 0 / 4611686018427387904) -/ exacts [ω[], ω[i]]

end Numerics
end
end

section -- G.Cells

noncomputable section
set_option autoImplicit false set_option maxHeartbeats 400000 set_option maxRecDepth 1500 open Finset
/-! The residual is the sum of what the walkers from all positions estimate. -/
namespace Numerics
variable [Big] [OK]
variable {a b c d e g i j k l m n o p q r s t v w x y it lo cn kd kk row pat nest w0 w1 w2 w3 w4 w5 w6 u0 u1 u2 u3 u4 u5 u6 v0 v1 v2 v3 v4 v5 v6 c0 c1 c2 c3 c4 c5 c6 d0 d1 d2 d3 d4 d5 d6 z0 z1 z2 z3 z4 z5 z6 : ℕ} {S T C : Finset Λ} {ds u z : ℕ} {A : B}
def claim (ds it cl : ℕ) := (sg (b_v ds % 2 + Kap (b_row ds * NI + it) % 2) * cl) • bop ds (rmon Item (8 * it))
def claims := ∑ c ∈ range (NC), claim (Chunk c) Rtn (dCl (Chunk c)) + ∑ b ∈ range (NB), ∑ t ∈ range (bN b), claim (bD b) (eI b t) (eCl b t) + (77324139470972012 : ℝ) • (zz 0 * zz (dir 0)) + (57152624826370618 : ℝ) • (zz 0 * zz (dir 1))
def rho := ∑ t ∈ range (36), (KK sT t (sT t) - dg Dk (sT t)) + ∑ d ∈ range (2), (JJ d * 0.2916) • (zz 0 * zz (dir d)) - (1152921504606846976 : ℝ)⁻¹ • claims
def tL (ds : ℕ) := cB ds + b_hd ds
pace
lemma Ck.tail (h : Ck ds) (g : b_s ds ≠ 10) (nest) : TailMass nest (b_m ds) (b_s ds) (b_hd ds) = ∑ i ∈ range (cE ds - tL ds), UMag (min nest 1 * NI + tL ds + i) ∧
    ∀ i < cE ds - tL ds, KMag (b_row ds * NI + tL ds + i) ≤ 16 * UMag (min nest 1 * NI + tL ds + i) ∧ UMag (min nest 1 * NI + tL ds + i) ∣ 315 * 1125899906842624 := by
  obtain ⟨-, l, hl, a, b⟩ := h.cases.resolve_left (g ·.1)
  --> l : ℕ;  hl : l < 400;  a : cB ds = Rbeg l;  b : cE ds = Rbeg (l + 1)
  have t : Rbeg l ≤ tL ds ∧ tL ds ≤ cE ds := ω[h.2.1, a, tL.eq_1 ds]
  refine ⟨?_, fun i k => ?_⟩
  --> ⊢ TailMass nest (b_m ds) (b_s ds) (b_hd ds) = ∑ i ∈ range (cE ds - tL ds), UMag (min nest 1 * NI + tL ds + i)
  · rw [← cum UCum_d ((sub_le_sum _ ω[t] ω[t, b]).trans_lt (f_UMag.2.1 l hl (min nest 1) ω[])), add_assoc, Nat.add_sub_cancel' t.2, TailMass_d]; /-> ⊢ Gap (UCum (min nest 1 * NI + (Beg (b_m ds) (b_s ds) + b_hd ds))) (UCum (min nest 1 * NI + End (b_m ds) (b_s ds))) = Gap (UCum (min nest 1 * NI + tL ds)) (UCum (min nest 1 * NI + cE ds)) -/ rfl
  --> i : ℕ;  k : i < cE ds - tL ds
  have := f_UMag.1 (tL ds + i) ω[k, b, Rbeg_top (l := l + 1) hl] (min nest 1) ω[]
  --> this : (∀ row < 16, KMag (row * NI + (tL ds + i)) ≤ 16 * UMag (min nest 1 * NI + (tL ds + i))) ∧ 315 * 1125899906842624 % UMag (min nest 1 * NI + (tL ds + i)) = 0
  simp only [add_assoc]; /-> ⊢ KMag (b_row ds * NI + (tL ds + i)) ≤ 16 * UMag (min nest 1 * NI + (tL ds + i)) ∧ UMag (min nest 1 * NI + (tL ds + i)) ∣ 315 * 1125899906842624 -/ exact ⟨this.1 _ ω[h.ok.1], Nat.dvd_of_mod_eq_zero this.2⟩
lemma tail_fit (nest ds r) : r / 2 * cW nest ds < 34359738368 * TailSize nest ds r :=
  Size_ok ω (by rw [cW, b_k0_d, b_kj_d]; oi []) (TailSize_d nest ds r).ge
lemma GCum_eq (h : nest < 2) (m) : GCum (2 * m + nest) = ∑ u ∈ range (16 * m), UnitSize nest u := by
  induction' m with m i <;> rw [GCum_d]
  --> ⊢ (if 2 * 0 + nest < 2 then 0 else GCum (2 * 0 + nest - 2) + GSize (2 * 0 + nest - 2)) = ∑ u ∈ range (16 * 0), UnitSize nest u
  · exact if_pos ω
  --> i : GCum (2 * m + nest) = ∑ u ∈ range (16 * m), UnitSize nest u
  --> ⊢ (if 2 * (m + 1) + nest < 2 then 0 else GCum (2 * (m + 1) + nest - 2) + GSize (2 * (m + 1) + nest - 2)) = ∑ u ∈ range (16 * (m + 1)), UnitSize nest u
  rw [if_neg ω, show _ - 2 = 2 * m + nest from ω, i, GSize_d, show _ / 2 = m from ω, show _ % 2 = nest from ω, mul_add, sum_range_add]
  --> ⊢ (∑ u ∈ range (16 * m), UnitSize nest u + ∑ t ∈ range 16, if nest = 0 then USize (16 * m + t) else UnitSize 1 (16 * m + t)) = ∑ x ∈ range (16 * m), UnitSize nest x + ∑ x ∈ range (16 * 1), UnitSize nest (16 * m + x)
  interval_cases nest <;> simp [USize_d]
pace
lemma Crude_eq : Crude = ∑ u ∈ range (16 * (16384 * NQ)), UnitSize 1 u := by rw [Crude_d, ← GCum_eq ω, show 32768 = 2 * 16384 from rfl, mul_assoc]
lemma Crude_le : Crude ≤ Range := mod_cast f_Crude.1
lemma NQ_le : NC + NB ≤ 16 * (16384 * NQ) := ω[NQ_d]
pace
lemma unit_sum {M} [AddCommMonoid M] (F : ℕ → ℕ → M) :
    ∑ u ∈ range (16 * (16384 * NQ)), ∑ p ∈ range (UnitSize nest u), F u p = ∑ u ∈ range (NC), ∑ p ∈ range (UnitSize nest u), F u p + ∑ b ∈ range (NB), ∑ p ∈ range (UnitSize nest (NC + b)), F (NC + b) p := by
  rw [sum_cut NQ_le fun u _ h => by rw [UnitSize_eq, if_neg ω[h], if_neg ω[h]]; rfl, sum_range_add]
lemma nest_one (h : nest ≠ 0) : UnitSize nest = UnitSize 1 ∧ Aim nest = Aim 1 := by
  simp [funext_iff, UnitSize_eq, Aim_d, eZ, MissSize_d, TailSize_d, TailRest_d, TailMass_d, h, show min nest 1 = 1 from ω]

variable [Env]
def su (ds it : ℕ) := sg (Kap (b_row ds * NI + it)) • iv it
def tu (nest ds : ℕ) := if b_s ds = 10 then su ds Rtn else (16 * TailMass nest (b_m ds) (b_s ds) (b_hd ds) : ℝ)⁻¹ • ks (b_row ds) (tL ds) (cE ds - tL ds)
def sv (ds r z : ℕ) (A : B) := (Sv r / 33554432 / z * sg (b_v ds)) • bop ds A
def tv (nest ds : ℕ) := sv ds (TailRest nest ds) (TailSize nest ds (TailRest nest ds)) (tu nest ds)
def ev (nest b t : ℕ) := sv (bD b) (eR b t) (eZ nest b t) (su (bD b) (eI b t))
def pv (nest u x : ℕ) := if u < NC then tv nest (Chunk u) else if u < NC + NB then if x / 16 < eZ nest (u - NC) (x % 16) then ev nest (u - NC) (x % 16) else 0 else 0
def rests (nest : ℕ) := (576460752303423488 : ℝ)⁻¹ • ∑ u ∈ range (16 * (16384 * NQ)), ∑ p ∈ range (UnitSize nest u), pv nest u (Aim nest u p)
lemma norm_su : ‖su ds it‖ ≤ 1 := by simp [su, norm_smul, norm_iv]
pace
lemma Ck.ks (h : Ck ds) (g : b_s ds ≠ 10) (nest) : ‖ks (b_row ds) (tL ds) (cE ds - tL ds)‖ ≤ 16 * TailMass nest (b_m ds) (b_s ds) (b_hd ds) := by
  obtain ⟨e, l⟩ := h.tail g nest
  --> e : TailMass nest (b_m ds) (b_s ds) (b_hd ds) = ∑ i ∈ range (cE ds - tL ds), UMag (min nest 1 * NI + tL ds + i)
  --> l : ∀ i < cE ds - tL ds, KMag (b_row ds * NI + tL ds + i) ≤ 16 * UMag (min nest 1 * NI + tL ds + i) ∧ UMag (min nest 1 * NI + tL ds + i) ∣ 315 * 1125899906842624
  grw [norm_ks, km, suml (l · · |>.1), ← mul_sum, ← e]; /-> ⊢ ↑(16 * TailMass nest (b_m ds) (b_s ds) (b_hd ds)) ≤ 16 * ↑(TailMass nest (b_m ds) (b_s ds) (b_hd ds)) -/ simp
lemma Ck.tu (h : Ck ds) : ‖tu nest ds‖ ≤ 1 := by rw [Numerics.tu]; split_ifs with g; /-> g : b_s ds = 10  ⊢ ‖su ds Rtn‖ ≤ 1 -/ exacts [norm_su, (unit_of (h.ks g nest)).1]
lemma fit (h : r / 2 * w < 34359738368 * z) : |Sv r / 33554432 / z * sg v| * w ≤ 1024 := by
  have : z ≠ 0 := ω
  replace h := (Nat.cast_lt (α := ℝ)).2 h
  --> h : ↑(r / 2 * w) < ↑(34359738368 * z)
  simp [abs_div, abs_Sv] at h ⊢; field_simp; /-> h : ↑(r / 2) * ↑w < 34359738368 * ↑z  ⊢ ↑(r / 2) * ↑w ≤ 33554432 * ↑z * 1024 -/ linarith
pace
lemma pv_ind (P : B → Prop) (z : P 0) (h : ∀ {ds A} {c : ℝ}, Ck ds → ‖A‖ ≤ 1 → |c| * cW nest ds ≤ 1024 → P (c • bop ds A)) : P (pv nest u x) := by
  rw [pv]; split_ifs with a b c <;> try exact z
  --> a : u < NC  ⊢ P (tv nest (Chunk u))
  · exact h (valid a) (valid a).tu (fit (tail_fit ..))
  --> a : ¬u < NC;  b : u < NC + NB;  c : x / 16 < eZ nest (u - NC) (x % 16)
  --> ⊢ P (ev nest (u - NC) (x % 16))
  exact h (blk_ok ω) norm_su (fit ((cell_ok ω ω).2.2.2 (c.ne_bot ∘ eZ_zero) _))
lemma sv_err (a c k : ℕ) (hA : ‖A‖ ≤ 1) (h : z ≠ 0) {V} (e : V = (sg (b_v ds) * (a * c / 5316911983139663491615228241121378304 - k / 1152921504606846976 : ℝ)) • bop ds A - (576460752303423488 : ℝ)⁻¹ • z • sv ds (Rest a c k) z A) : ‖V‖ ≤ 1 / 19342813113834066795298816 := by
  trans ‖((a * c / 274877906944 - k * 16777216 - Sv (Rest a c k)) / 19342813113834066795298816 * sg (b_v ds)) • bop ds A‖
  --> ⊢ ‖V‖ ≤ ‖((↑a * ↑c / 274877906944 - ↑k * 16777216 - Sv (Rest a c k)) / 19342813113834066795298816 * sg (b_v ds)) • (bop ds) A‖
  · exact (congr_arg _ (by rw [e, sv]; match_scalars; field_simp; ring)).le
  --> ⊢ ‖((↑a * ↑c / 274877906944 - ↑k * 16777216 - Sv (Rest a c k)) / 19342813113834066795298816 * sg (b_v ds)) • (bop ds) A‖ ≤ 1 / 19342813113834066795298816
  grw [norm_smul, bop, norm_op, hA, norm_mul, norm_div, Real.norm_eq_abs, Rest_err]; /-> ⊢ 1 / ‖19342813113834066795298816‖ * ‖sg (b_v ds)‖ * 1 ≤ 1 / 19342813113834066795298816 -/ simp
lemma claim_eq (h : k = 0 ∨ pendv (8 * it + 5) = 1) : claim ds it k = (sg (b_v ds) * k) • bop ds (su ds it) := by
  obtain h | h := h <;> simp [claim, su, iv, h, sg_add]; /-> h : pendv (8 * it + 5) = 1  ⊢ (sg (b_v ds) * sg (Kap (b_row ds * NI + it)) * ↑k) • (bop ds) (rmon Item (8 * it)) = (sg (b_v ds) * ↑k) • sg (Kap (b_row ds * NI + it)) • (bop ds) (rmon Item (8 * it)) -/ module
pace
lemma ks_one : ks (b_row ds) it 1 = (KMag (b_row ds * NI + it) : ℝ) • su ds it := by simp [ks, su, kv, KMag_d]; /-> ⊢ (sg (Kap (b_row ds * NI + it)) * ↑(Kap (b_row ds * NI + it) / 4)) • iv it = ↑(Kap (b_row ds * NI + it) / 4) • sg (Kap (b_row ds * NI + it)) • iv it -/ module
lemma cell_err (h : b < NB) (ht : t < bN b) : ‖(Sv (b_v (bD b)) / 5316911983139663491615228241121378304) • bop (bD b) (ks (b_row (bD b)) (eI b t) 1) -
    (1152921504606846976 : ℝ)⁻¹ • claim (bD b) (eI b t) (eCl b t) - (576460752303423488 : ℝ)⁻¹ • eZ nest b t • ev nest b t‖ ≤ 1 / 19342813113834066795298816 := by
  obtain ⟨-, x, d, f⟩ := cell_ok h (lt_min_iff.1 ht).2
  --> x : 2 < oct (Code b) t → Item (8 * eI b t) % 1024 + b_k0 (bD b) ≤ 12
  --> d : oct (Code b) t = 0 → t < bN b → ∀ (a : B), (bop (bD b)) (rmon Item (8 * eI b t) * a) = 0
  --> f : oct (Code b) t ≠ 0 → ∀ (nest : ℕ), eR b t / 2 * cW nest (bD b) < 34359738368 * eZ nest b t
  by_cases z : oct (Code b) t = 0
  --> z : oct (Code b) t = 0
  · simp [ks, iv, d z ht, eZ_zero z, eCl, z, claim]
  --> z : ¬oct (Code b) t = 0
  refine sv_err (ds := bD b) (z := eZ nest b t) (b_v (bD b) / 2) (eK b t) (eCl b t) (norm_su (ds := bD b) (it := eI b t)) ω[f z nest] (congr_arg (· - _) ?_)
  --> ⊢ … = (sg (b_v (bD b)) * (↑(b_v (bD b) / 2) * ↑(eK b t) / 5316911983139663491615228241121378304 - ↑(eCl b t) / 1152921504606846976)) • (bop (bD b)) (su (bD b) (eI b t))
  rw [ks_one, claim_eq (.imp_right pendv_expl (by rw [eCl]; oi [x])), map_smul, Sv_eq, eK]; /-> ⊢ (sg (b_v (bD b)) * ↑(b_v (bD b) / 2) / …) • ↑(KMag (b_row (bD b) * NI + eI b t)) • (bop (bD b)) (su (bD b) (eI b t)) - 1152921504606846976⁻¹ • (sg (b_v (bD b)) * ↑(eCl b t)) • (bop (bD b)) (su (bD b) (eI b t)) = (sg (b_v (bD b)) * (↑(b_v (bD b) / 2) * ↑(KMag (b_row (bD b) * NI + eI b t)) / … - ↑(eCl b t) / 1152921504606846976)) • (bop (bD b)) (su (bD b) (eI b t)) -/ module
lemma tail_err (h : Ck ds) : ‖cv ds (cB ds) (cE ds - cB ds) - ∑ i ∈ range (b_hd ds), (Sv (b_v ds) / 5316911983139663491615228241121378304) • bop ds (ks (b_row ds) (cB ds + i) 1) -
    (1152921504606846976 : ℝ)⁻¹ • claim ds Rtn (dCl ds) - (576460752303423488 : ℝ)⁻¹ • TailSize nest ds (TailRest nest ds) • tv nest ds‖ ≤ 1 / 19342813113834066795298816 := by
  have s (a c k) {V} := sv_err (V := V) (ds := ds) (z := TailSize nest ds (Rest a c k)) a c k (h.tu (nest := nest)) ω[tail_fit nest ds (Rest a c k)]
  --> s : ∀ (a c k : ℕ) {V : B}, V = (sg (b_v ds) * (↑a * ↑c / 5316911983139663491615228241121378304 - ↑k / 1152921504606846976)) • (bop ds) (tu nest ds) - 576460752303423488⁻¹ • TailSize nest ds (Rest a c k) • sv ds (Rest a c k) (TailSize nest ds (Rest a c k)) (tu nest ds) → ‖V‖ ≤ 1 / 19342813113834066795298816
  rw [claim_eq (.inr (by simp [pendv_item])), tv, TailRest_d, cv, dCl, Sv_eq]
  obtain e | ⟨e, -⟩ := h.cases <;> simp only [e, if_true, if_false] <;> refine s _ _ _ (congr_arg (· - _) ?_)
  --> e : b_s ds = 10 ∧ cB ds = Rtn ∧ cE ds = Rtn + 1  ⊢ (long)
  · simp [show b_hd ds = 0 from ω[e, h.2.1], tu, e, ks_one]; /-> ⊢ (sg (b_v ds) * ↑(b_v ds / 2) / …) • 32 • ↑(KMag (b_row ds * NI + Rtn)) • (bop ds) (su ds Rtn) - 1152921504606846976⁻¹ • (sg (b_v ds) * ↑(TClaim (b_j ds))) • (bop ds) (su ds Rtn) = (sg (b_v ds) * (↑(b_v ds / 2) * 32 * ↑(KMag (b_row ds * NI + Rtn)) / 5316911983139663491615228241121378304 - ↑(TClaim (b_j ds)) / 1152921504606846976)) • (bop ds) (su ds Rtn) -/ module
  --> e : b_s ds ≠ 10  ⊢ (long)
  have : ks (b_row ds) (cB ds) (cE ds - cB ds) = ∑ i ∈ range (b_hd ds), ks (b_row ds) (cB ds + i) 1 + ks (b_row ds) (tL ds) (cE ds - tL ds) := by
    rw [show cE ds - cB ds = b_hd ds + (cE ds - tL ds) from ω[h.2.1, tL.eq_1 ds]]; /-> ⊢ ks (b_row ds) (cB ds) (b_hd ds + (cE ds - tL ds)) = … -/ simp [ks, sum_range_add, tL, add_assoc]
  rw [this, ← (unit_of (h.ks e nest)).2, tu, if_neg e]
  simp only [map_add, map_sum, map_smul, ← smul_sum]; push_cast; module
pace
lemma KK_sT (h : t < 36) : KK sT t = KK sE t := by
  have this (p) : us sE p t = us sT p t := sumc fun i _ => by rw [sE, if_pos (c := i < 36) ω]
  unfold KK uv; /-> ⊢ ∑ e ∈ range 2, Par (t % 2 + e) ∘ₗ Kop (fun v => Avg (if v % 2 = 1 then if t % 2 = v / 2 then sT t else 0 else us sT (v / 2) t)) e = ∑ e ∈ range 2, Par (t % 2 + e) ∘ₗ Kop (fun v => Avg (if v % 2 = 1 then if t % 2 = v / 2 then sE t else 0 else us sE (v / 2) t)) e -/ simp only [this, sE, if_pos h]
lemma rho_err : ‖rho - rests nest‖ ≤ Err := by
  have a := norm_sum_le_of_le _ fun b h => (norm_sum_le_of_le _ fun t ht => cell_err (nest := nest) (b := b) (t := t) (mem_range.1 h) (mem_range.1 ht)).trans
    (sum_le_sum_of_subset_of_nonneg (range_mono (min_le_right _ 16)) (by simp))
  --> a : ‖∑ b ∈ range NB, ∑ b_1 ∈ range (bN b), ((Sv (b_v (bD b)) / 5316911983139663491615228241121378304) • (bop (bD b)) (ks (b_row (bD b)) (eI b b_1) 1) - 1152921504606846976⁻¹ • claim (bD b) (eI b b_1) (eCl b b_1) - 576460752303423488⁻¹ • eZ nest b b_1 • ev nest b b_1)‖ ≤ ∑ b ∈ range NB, ∑ i ∈ range 16, 1 / 19342813113834066795298816
  have b := norm_sum_le_of_le (range NC) fun c h => tail_err (nest := nest) (valid (mem_range.1 h))
  have c (c : ℝ) (d) (h : |c| ≤ 1 / 1152921504606846976) : ‖c • (zz 0 * zz (dir d))‖ ≤ 1 / 1152921504606846976 := by grw [norm_smul, norm_mul_le]; /-> ⊢ ‖c‖ * (‖zz 0‖ * ‖zz (dir d)‖) ≤ 1 / 1152921504606846976 -/ simpa using h
  refine le_trans (congr_arg _ ?_).le ((norm_add_le_of_le ( norm_add_le_of_le ( norm_add_le_of_le ( norm_add_le_of_le ( blocks_err) a) b) (c (JJ 0 * 0.2916 - 77324139470972012 / 1152921504606846976) 0 ?_)) (c (JJ 1 * 0.2916 - 57152624826370618 / 1152921504606846976) 1 ?_)).trans ?_)
  · rw [rho, sumc fun t h => by rw [KK_sT h], sum_range_succ _ 1, rests, unit_sum, sumc fun b h => (Aim_sum h _ (ev nest b) fun t ht p g => by simp [pv, sixteen ht, g, h]).trans
        (sum_cut (m := bN b) (min_le_right _ _) fun t g k => by simp [eZ_zero ((cell_ok h g).1 k)]),
      sumc (n := NC) (f := fun u => ∑ p ∈ range (_), _) (g := fun u => TailSize nest (Chunk u) (TailRest nest (Chunk u)) • tv nest (Chunk u)) fun u h => by simp [UnitSize_eq, pv, h]]
    simp only [claims, smul_add, smul_sum, sum_sub_distrib, sum_range_one, cell_sum fun ds it => (Sv (b_v ds) / 5316911983139663491615228241121378304) • bop ds (ks (b_row ds) it 1)]; module
  --> ⊢ |JJ 0 * 0.2916 - 77324139470972012 / 1152921504606846976| ≤ 1 / 1152921504606846976
  iterate 2 norm_num [JJ, abs_le]
  --> ⊢ RoundErr + ∑ b ∈ range NB, ∑ i ∈ range 16, 1 / 19342813113834066795298816 + ∑ b ∈ range NC, 1 / 19342813113834066795298816 + 1 / 1152921504606846976 + 1 / 1152921504606846976 ≤ Err
  simp [Err_d]; /-> ⊢ RoundErr + ↑NB * (16 * 19342813113834066795298816⁻¹) + ↑NC * 19342813113834066795298816⁻¹ + 1152921504606846976⁻¹ + 1152921504606846976⁻¹ ≤ RoundErr + (16 * ↑NB + ↑NC + 33554432) / 19342813113834066795298816 -/ linarith
lemma norm_rho : ‖rho‖ ≤ 0.018 * (DMass / 67108864) := by
  have a : ‖rests 1‖ ≤ 576460752303423488⁻¹ * Crude := by
    grw [rests, norm_smul, Crude_eq, norm_sum_le_of_le _ fun u _ => norm_sum_le_of_le _ fun p _ => pv_ind (‖·‖ ≤ 1) (by simp) fun _ h g => ?_]
    --> ⊢ ‖576460752303423488⁻¹‖ * ∑ b ∈ range (16 * (16384 * NQ)), ∑ b ∈ range (UnitSize 1 b), 1 ≤ 576460752303423488⁻¹ * ↑(∑ u ∈ range (16 * (16384 * NQ)), UnitSize 1 u)
    · simp [← mul_assoc]
    --> u : ℕ;  x✝² : u ∈ range (16 * (16384 * NQ));  p : ℕ;  x✝¹ : p ∈ range (UnitSize 1 u);  ds✝ : ℕ
    --> A✝ : B;  c✝ : ℝ;  x✝ : Ck ds✝;  h : ‖A✝‖ ≤ 1;  g : |c✝| * ↑(cW 1 ds✝) ≤ 1024
    --> ⊢ ‖c✝ • (bop ds✝) A✝‖ ≤ 1
    grw [norm_smul, bop, norm_op, h]; /-> ⊢ ‖c✝‖ * 1 ≤ 1 -/ simpa [cW] using g
  obtain ⟨b, c⟩ := f_Crude
  --> b : ↑Crude ≤ ↑Range;  c : Err * 9223372036854775808 ≤ ↑DMass
  rw [Range_d] at b; rify at b
  --> b : ↑Crude ≤ 523 * 71 * 4096 * ↑DMass
  linarith [norm_sub_norm_le rho (rests 1), rho_err (nest := 1)]

end Numerics
end
end

section -- G.Prob

noncomputable section
set_option autoImplicit false set_option maxHeartbeats 400000 set_option maxRecDepth 1500 open Finset
open Chance MeasureTheory
variable {α β : Type} {g : α → ℝ} {G : β → ℝ} {I J K : Set ℕ} {f : Draw → α} {c C : ℝ} {n m o : ℕ}
pace
lemma Tr.bind (h : Tr g I f c) (F : α → Draw → β) (k : ∀ a, Tr G J (F a) (g a)) (hI : ∀ i ∈ I, i ∈ K ∧ i ∉ J) (hJ : J ⊆ K)
    (m : ∀ {K a c}, J ⊆ K → g a ≤ c → Tr G K (F a) c) : Tr G K (fun d => F (f d) d) c := by
  induction h generalizing K with
  --> a✝ : α;  h : g a✝ ≤ c✝;  hI : ∀ i ∈ I✝, i ∈ K ∧ i ∉ J  ⊢ Tr G K (fun d => F ((fun x => a✝) d) d) c✝
  | pure h => exact m hJ h
  --> j✝ n✝ : ℕ;  f : ℕ → Draw → α;  c : ℕ → ℝ;  j : j✝ ∈ I✝;  n : n✝ ≠ 0
  --> a✝ : ∀ r < n✝, Tr g (I✝ \ {j✝}) (f r) (c r);  s : ∑ r ∈ range n✝, c r ≤ ↑n✝ * C✝
  --> i : ∀ r < n✝, ∀ {K : Set ℕ}, (∀ i ∈ I✝ \ {j✝}, i ∈ K ∧ i ∉ J) → J ⊆ K → Tr G K (fun d => F (f r d) d) (c r)
  --> hI : ∀ i ∈ I✝, i ∈ K ∧ i ∉ J  ⊢ Tr G K (fun d => F ((fun d => f (randint d j✝ n✝) d) d) d) C✝
  | node f c j n _ s i => exact .node (fun r d => F (f r d) d) c (hI _ j).1 n (fun r h => i r h (by gr [hI]) (by gr [hI _ j, hJ])) s
lemma Tr.mono (h : Tr g I f c) (hI : I ⊆ J) (hc : c ≤ C) : Tr g J f C := by
  induction h generalizing J C with
  --> a✝ : α;  h : g a✝ ≤ c✝;  hI : I✝ ⊆ J;  hc : c✝ ≤ C  ⊢ Tr g J (fun x => a✝) C
  | pure h => exact .pure (h.trans hc)
  --> j✝ n✝ : ℕ;  f : ℕ → Draw → α;  c : ℕ → ℝ;  j : j✝ ∈ I✝;  n : n✝ ≠ 0
  --> a✝ : ∀ r < n✝, Tr g (I✝ \ {j✝}) (f r) (c r);  s : ∑ r ∈ range n✝, c r ≤ ↑n✝ * C✝
  --> i : ∀ r < n✝, ∀ {J : Set ℕ} {C : ℝ}, I✝ \ {j✝} ⊆ J → c r ≤ C → Tr g J (f r) C;  hI : I✝ ⊆ J
  --> hc : C✝ ≤ C  ⊢ Tr g J (fun d => f (randint d j✝ n✝) d) C
  | node f c j n _ s i => exact .node f c (hI j) n (fun r h => i r h (by gcongr) le_rfl) (by grw [s, hc])
lemma Tr.le (h : Tr g I f c) (hc : c ≤ C) : Tr g I f C := h.mono .rfl hc
pace
lemma Tr.seq (h : Tr g I f c) (F : α → Draw → β) (k : ∀ a, Tr G J (F a) (g a)) (hI : ∀ i, (i ∈ I → i ∈ K ∧ i ∉ J) ∧ (i ∈ J → i ∈ K)) : Tr G K (fun d => F (f d) d) c :=
  h.bind F k (hI · |>.1) (hI · |>.2) (k _).mono
lemma Tr.map (h : Tr g I f c) (F : α → β) {u : ℝ} (hu : 0 ≤ u) (k : ∀ a, G (F a) ≤ u * (g a - c) + C) : Tr G I (fun d => F (f d)) C := by
  induction h generalizing C with
  --> a✝ : α;  h : g a✝ ≤ c✝;  k : ∀ (a : α), G (F a) ≤ u * (g a - c✝) + C
  --> ⊢ Tr G I✝ (fun d => F ((fun x => a✝) d)) C
  | pure h => exact .pure ((k _).trans (by nlinarith))
  | @node _ _ _ D f c j n _ s i =>
    --> j✝ n✝ : ℕ;  D : ℝ;  f : ℕ → Draw → α;  c : ℕ → ℝ;  j : j✝ ∈ I✝;  n : n✝ ≠ 0
    --> a✝ : ∀ r < n✝, Tr g (I✝ \ {j✝}) (f r) (c r);  s : ∑ r ∈ range n✝, c r ≤ ↑n✝ * D
    --> i : ∀ r < n✝, ∀ {C : ℝ}, (∀ (a : α), G (F a) ≤ u * (g a - c r) + C) → Tr G (I✝ \ {j✝}) (fun d => F (f r d)) C
    --> k : ∀ (a : α), G (F a) ≤ u * (g a - D) + C
    --> ⊢ Tr G I✝ (fun d => F ((fun d => f (randint d j✝ n✝) d) d)) C
    refine .node _ (fun r => u * (c r - D) + C) j n (fun r h => i r h fun a => by linarith [k a]) ?_
    --> ⊢ ∑ r ∈ range n✝, (u * (c r - D) + C) ≤ ↑n✝ * C
    simp [sum_add_distrib, ← mul_sum]; /-> ⊢ u * (∑ x ∈ range n✝, c x - ↑n✝ * D) ≤ 0 -/ nlinarith
lemma Tr.nonneg (h : Tr g I f c) (k : ∀ a, 0 ≤ g a) : 0 ≤ c := by
  induction h with
  --> a✝ : α;  h : g a✝ ≤ c✝  ⊢ 0 ≤ c✝
  | pure h => exact (k _).trans h
  --> j✝ n✝ : ℕ;  f : ℕ → Draw → α;  c : ℕ → ℝ;  j : j✝ ∈ I✝;  n : n✝ ≠ 0
  --> a✝ : ∀ r < n✝, Tr g (I✝ \ {j✝}) (f r) (c r);  s : ∑ r ∈ range n✝, c r ≤ ↑n✝ * C✝
  --> i : ∀ r < n✝, 0 ≤ c r  ⊢ 0 ≤ C✝
  | node f c j n _ s i => exact nonneg_of_mul_nonneg_right ((sum_nonneg (by simpa)).trans s) pos!
pace
lemma Tr.fold [AddCommMonoid α] (P : ℕ → α → ℝ) (f : ℕ → Draw → α) (e : ℕ → ℕ) (he : Monotone e) (h : ∀ t < n, ∀ a, Tr (P (t + 1)) (.Ico (e t) (e (t + 1))) (a + f t ·) (P t a)) :
    Tr (P n) (.Ico (e 0) (e n)) (fun d => ∑ t ∈ range (n), f t d) (P 0 0) := by
  induction' n with n i
  --> h : ∀ t < 0, ∀ (a : α), Tr (P (t + 1)) (Set.Ico (e t) (e (t + 1))) (fun x => a + f t x) (P t a)
  --> ⊢ Tr (P 0) (Set.Ico (e 0) (e 0)) (fun d => ∑ t ∈ range 0, f t d) (P 0 0)
  · exact .pure le_rfl
  --> i : (∀ t < n, ∀ (a : α), Tr (P (t + 1)) (Set.Ico (e t) (e (t + 1))) (fun x => a + f t x) (P t a)) → Tr (P n) (Set.Ico (e 0) (e n)) (fun d => ∑ t ∈ range n, f t d) (P 0 0)
  --> h : ∀ t < n + 1, ∀ (a : α), Tr (P (t + 1)) (Set.Ico (e t) (e (t + 1))) (fun x => a + f t x) (P t a)
  --> ⊢ Tr (P (n + 1)) (Set.Ico (e 0) (e (n + 1))) (fun d => ∑ t ∈ range (n + 1), f t d) (P 0 0)
  simp only [sum_range_succ]
  --> ⊢ Tr (P (n + 1)) (Set.Ico (e 0) (e (n + 1))) (fun d => ∑ t ∈ range n, f t d + f n d) (P 0 0)
  exact (i fun t _ => h t ω).seq _ (h n ω) fun i => by simp only [Set.mem_Ico]; /-> i : ℕ  ⊢ (e 0 ≤ i ∧ i < e n → (e 0 ≤ i ∧ i < e (n + 1)) ∧ ¬(e n ≤ i ∧ i < e (n + 1))) ∧ (e n ≤ i ∧ i < e (n + 1) → e 0 ≤ i ∧ i < e (n + 1)) -/ om [he n.zero_le, he (n.le_add_right 1)]
def Mg (o m : ℕ) (f : Draw → ℝ) (μ : ℝ) := Tr Real.exp (.Ico o m) f μ.exp
lemma Mg.shift {f} (h : Mg o m f c) (w : ℝ) : Tr (fun a => (a - C).exp) (.Ico o m) (w + f ·) (w + c - C).exp :=
  h.map _ (w - C).exp_nonneg fun a => by simp only [Real.exp_sub, Real.exp_add]; ring_nf; /-> ⊢ Real.exp w * Real.exp a * (Real.exp C)⁻¹ ≤ Real.exp w * Real.exp a * (Real.exp C)⁻¹ -/ rfl
lemma Mg.sum {f : ℕ → Draw → ℝ} {μ : ℕ → ℝ} (e : ℕ → ℕ) (he : Monotone e) (h : ∀ t < n, Mg (e t) (e (t + 1)) (f t) (μ t)) : Mg (e 0) (e n) (fun d => ∑ t ∈ range (n), f t d) (∑ t ∈ range (n), μ t) := by
  refine (Tr.fold (fun t (a : ℝ) => (a - ∑ i ∈ range (t), μ i).exp) f e he fun t k a => ?_).map id (∑ t ∈ range (n), μ t).exp_nonneg fun a => by simp [mul_sub, ← Real.exp_add]
  --> t : ℕ;  k : t < n;  a : ℝ
  --> ⊢ Tr (fun a => Real.exp (a - ∑ i ∈ range (t + 1), μ i)) (Set.Ico (e t) (e (t + 1))) (fun x => a + f t x) (Real.exp (a - ∑ i ∈ range t, μ i))
  exact ((h t k).shift a).le (by simp [sum_range_succ, sum_range_zero])
pace
lemma Tr.weak {g' : α → ℝ} (h : Tr g I f c) (k : ∀ a, g' a ≤ g a) : Tr g' I f c := h.map id zero_le_one (by simpa)
lemma meas_rand (n r : ℕ) : MeasurableSet {u : ℝ | ⌊n * u⌋₊ % n = r} :=
  (measurable_from_nat (f := … (left out)
lemma Tr.markov (h : Tr g I f c) (k : ∀ a, 0 ≤ g a) : law.real {d | 1 ≤ g (f d)} ≤ c := by
  suffices ∀ (s : Finset ℕ) (A : ℕ → Set ℝ), (∀ j ∈ s, j ∉ I ∧ MeasurableSet (A j)) →
      law.real {d | 1 ≤ g (f d) ∧ ∀ j ∈ s, uniform d j ∈ A j} ≤ c * ∏ j ∈ s, law.real {d | uniform d j ∈ A j} by simpa using this ∅
  induction h with intro s A hs
  | @pure _ a _ h =>
    --> a : α;  h : g a ≤ c✝;  s : Finset ℕ;  A : ℕ → Set ℝ;  hs : ∀ j ∈ s, j ∉ I✝ ∧ MeasurableSet (A j)
    --> ⊢ law.real {d | 1 ≤ g ((fun x => a) d) ∧ ∀ j ∈ s, uniform d j ∈ A j} ≤ c✝ * …
    have e := congr_arg ENNReal.toReal (indep_uniform.measure_inter_preimage_eq_mul s (hs · · |>.2))
    --> e : (law (⋂ i ∈ s, (fun d => uniform d i) ⁻¹' A i)).toReal = (∏ i ∈ s, law ((fun d => uniform d i) ⁻¹' A i)).toReal
    rw [ENNReal.toReal_prod] at e
    --> e : … = ∏ i ∈ s, (law ((fun d => uniform d i) ⁻¹' A i)).toReal
    by_cases l : 1 ≤ g a
    --> l : 1 ≤ g a
    · grw [← h, ← l, one_mul]; /-> ⊢ law.real {d | 1 ≤ g ((fun x => a) d) ∧ ∀ j ∈ s, uniform d j ∈ A j} ≤ ∏ j ∈ s, law.real {d | uniform d j ∈ A j} -/ exact (measureReal_mono fun d => by simp).trans e.le
    --> l : ¬1 ≤ g a
    have := (k a).trans h
    --> this : 0 ≤ c✝
    simp [l]; /-> ⊢ 0 ≤ c✝ * ∏ j ∈ s, law.real {d | uniform d j ∈ A j} -/ positivity
  | @node _ j n _ f c hj hn _ hc i =>
    --> j n : ℕ;  f : ℕ → Draw → α;  c : ℕ → ℝ;  hj : j ∈ I✝;  hn : n ≠ 0
    --> a✝ : ∀ r < n, Tr g (I✝ \ {j}) (f r) (c r);  hc : ∑ r ∈ range n, c r ≤ ↑n * C✝
    --> i : ∀ r < n, ∀ (s : Finset ℕ) (A : ℕ → Set ℝ), (∀ j_1 ∈ s, j_1 ∉ I✝ \ {j} ∧ MeasurableSet (A j_1)) → law.real {d | 1 ≤ g (f r d) ∧ ∀ j ∈ s, uniform d j ∈ A j} ≤ c r * ∏ j ∈ s, law.real {d | uniform d j ∈ A j}
    --> s : Finset ℕ;  A : ℕ → Set ℝ;  hs : ∀ j ∈ s, j ∉ I✝ ∧ MeasurableSet (A j)
    --> ⊢ law.real {d | 1 ≤ g ((fun d => f (randint d j n) d) d) ∧ ∀ j ∈ s, uniform d j ∈ A j} ≤ C✝ * …
    have m (i) (h : i ∈ s) : i ≠ j := fun e => (hs i h).1 (e ▸ hj)
    refine (measureReal_mono (fun d h => ?_) (measure_ne_top _ _)).trans <| (measureReal_biUnion_finset_le _ _).trans <|
      (suml fun r h => i r h (insert j s) (Function.update A j {u : ℝ | ⌊n * u⌋₊ % n = r}) (by simp +contextual [m, hs, meas_rand, -measurableSet_setOfPred])).trans ?_
    --> d : Draw;  h : d ∈ {d | 1 ≤ g ((fun d => f (randint d j n) d) d) ∧ ∀ j ∈ s, uniform d j ∈ A j}
    · exact Set.mem_biUnion (mem_range.2 (randint_lt d j (n := n) ω)) ⟨h.1, by simp +contextual [m, h.2, randint]⟩
    simp +contextual only [prod_insert (m _ · rfl), Function.update_self, Function.update_apply, m, if_false]
    erw [sumc fun r h => congr_arg (fun x => c r * (x * _)) (law_randint j h), ← sum_mul]
    --> ⊢ (∑ i ∈ range n, c i) * (1 / ↑n * …) ≤ …
    grw [hc]; field_simp; /-> ⊢ C✝ * ∏ x ∈ s, law.real {d | uniform d x ∈ A x} ≤ C✝ * ∏ x ∈ s, law.real {d | uniform d x ∈ A x} -/ rfl
pace
lemma zippel {p} [Fact p.Prime] {P : MvPolynomial (Fin n) (ZMod p)} (h : P ≠ 0) (h0 : 0 < m) (hm : m ≤ p) : law.real {d | P.eval (fun i : Fin n => (randint d i m : ZMod p)) = 0} ≤ P.totalDegree / m := by
  have v {a} (h : a < m) : (a : ZMod p).val = a := ZMod.val_cast_of_lt ω
  have c : #((range m).image (Nat.cast : ℕ → ZMod p)) = m := (card_image_of_injOn fun a h b g e => by rw [← v (mem_range.1 h), e, v (mem_range.1 g)]).trans (card_range m)
  generalize hS : (range m).image (Nat.cast : ℕ → ZMod p) = S at c
  --> S : Finset (ZMod p);  hS : image Nat.cast (range m) = S;  c : #S = m
  have z := (NNRat.cast_le (K := ℝ)).2 (MvPolynomial.schwartz_zippel_totalDegree h S)
  --> z : ↑(↑(#({f ∈ Fintype.piFinset fun x => S | (MvPolynomial.eval f) P = 0})) / ↑(#S) ^ n) ≤ ↑(↑P.totalDegree / ↑(#S))
  have e (x : Fin n → ZMod p) (h : x ∈ Fintype.piFinset fun _ => S) : law.real (⋂ i : Fin n, {d | randint d i m = (x i).val}) = ∏ _ : Fin n, (1 / m : ℝ) := by
    erw [Measure.real, (indep_uniform.precomp Fin.val_injective).meas_iInter fun i => ⟨_, meas_rand m (x i).val, rfl⟩, ENNReal.toReal_prod]
    simp [← hS] at h
    --> h : ∀ (a : Fin n), ∃ a_1 < m, ↑a_1 = x a
    exact prod_congr rfl fun i _ => law_randint _ (by obtain ⟨a, h, e⟩ := h i; /-> i : Fin n;  x✝ : i ∈ univ;  a : ℕ;  h : a < m;  e : ↑a = x i  ⊢ (x i).val < m -/ rwa [← e, v h])
  --> e : ∀ x ∈ Fintype.piFinset fun x => S, law.real (⋂ i, {d | randint d (↑i) m = (x i).val}) = ∏ x, 1 / ↑m
  refine (measureReal_mono (fun d h => ?_) (measure_ne_top _ _)).trans <| (measureReal_biUnion_finset_le {x ∈ Fintype.piFinset fun _ => S | P.eval x = 0} _).trans <|
    (sum_congr rfl fun x h => e x (mem_filter.1 h).1).trans_le (by simpa [div_eq_mul_inv, c] using z)
  --> d : Draw;  h : d ∈ {d | (MvPolynomial.eval fun i => ↑(randint d (↑i) m)) P = 0}
  --> ⊢ d ∈ ⋃ b ∈ {x ∈ Fintype.piFinset fun x => S | (MvPolynomial.eval x) P = 0}, ⋂ i, {d | randint d (↑i) m = (b i).val}
  exact Set.mem_biUnion (mem_filter.2 ⟨Fintype.mem_piFinset.2 fun i => hS ▸ mem_image_of_mem _ (mem_range.2 (randint_lt d i h0)), h⟩) (by simp [v (randint_lt d _ h0), -ZMod.val_natCast])

end
end

section -- G.Check


noncomputable section
set_option autoImplicit false set_option maxHeartbeats 400000 set_option maxRecDepth 1500 open Finset
/-! The claims cancel, or else the checksum would almost surely fail. -/
open Chance MvPolynomial
local notation "MP" => 2305843009213693951
instance : Fact (Nat.Prime MP) := ⟨(congr_arg Nat.Prime (by norm_num [mersenne])).mp (lucas_lehmer_sufficiency 61 (by simp) (by norm_num))⟩
section
variable {N n m k : ℕ} {P Q : Multiset (Fin N) →₀ ℤ}
def Sz (P : Multiset (Fin N) →₀ ℤ) (n : ℕ) := ∀ m, (P m).natAbs ≤ if m.card ≤ 16 then n else 0
pace
lemma Sz.one {m : Multiset (Fin N)} (h : n = 0 ∨ m.card ≤ 16) : Sz (.single m ((-1) ^ k * n)) n := fun a => by
  --> ⊢ ((fun₀ | m => (-1) ^ k * ↑n) a).natAbs ≤ if a.card ≤ 16 then n else 0
  obtain rfl | e := eq_or_ne m a <;> simp [Int.natAbs_mul, *, -Finsupp.single_mul]; /-> ⊢ n ≤ if m.card ≤ 16 then n else 0 -/ oi [h]
lemma Sz.add (h : Sz P n) (g : Sz Q m) : Sz (P + Q) (n + m) := fun m => by rw [Finsupp.add_apply]; /-> ⊢ (P m + Q m).natAbs ≤ if m.card ≤ 16 then n + m✝ else 0 -/ oi [h m, g m]
lemma Sz.sum {P : ℕ → Multiset (Fin N) →₀ ℤ} {c : ℕ → ℕ} (h : ∀ i < n, Sz (P i) (c i)) : Sz (∑ i ∈ range (n), P i) (∑ i ∈ range (n), c i) := by
  induction' n with n i; /-> h : ∀ i < 0, Sz (P i) (c i)  ⊢ Sz (∑ i ∈ range 0, P i) (∑ i ∈ range 0, c i) -/ exacts [by simp [Sz], by simp only [sum_range_succ, sum_range_zero]; /-> i : (∀ i < n, Sz (P i) (c i)) → Sz (∑ i ∈ range n, P i) (∑ i ∈ range n, c i);  h : ∀ i < n + 1, Sz (P i) (c i)  ⊢ Sz (∑ i ∈ range n, P i + P n) (∑ i ∈ range n, c i + c n) -/ exact (i fun i _ => h i ω).add (h n ω)]
def form (m : Multiset (Fin N)) : MvPolynomial (Fin (N + 1)) (ZMod MP) := X 0 + (m.map (X ·.succ)).sum
pace
lemma Sz.zero (h : Sz P n) (hn : n < MP) (g : 1 / 10 ^ 9 < law.real {d | P.linearCombination ℤ (fun m => ((randint d 0 72057594037927936 + (m.map fun x => randint d (x.1 + 1) 72057594037927936).sum : ℕ) : ZMod MP) ^ 16) = 0}) : P = 0 := by
  have f (m : Multiset (Fin N)) : (form m).totalDegree ≤ 1 ∧ pderiv 0 (form m) = 1 ∧ ∀ x, pderiv x.succ (form m) = m.count x := by
    induction' m using Multiset.induction with a m i
    --> ⊢ (form 0).totalDegree ≤ 1 ∧ (pderiv 0) (form 0) = 1 ∧ ∀ (x : Fin N), (pderiv x.succ) (form 0) = ↑(Multiset.count x 0)
    · simp [form, pderiv_X]
    --> a : Fin N
    --> i : (form m).totalDegree ≤ 1 ∧ (pderiv 0) (form m) = 1 ∧ ∀ (x : Fin N), (pderiv x.succ) (form m) = ↑(Multiset.count x m)
    --> ⊢ (form (a ::ₘ m)).totalDegree ≤ 1 ∧ (pderiv 0) (form (a ::ₘ m)) = 1 ∧ ∀ (x : Fin N), (pderiv x.succ) (form (a ::ₘ m)) = ↑(Multiset.count x (a ::ₘ m))
    rw [show form (a ::ₘ m) = form m + X a.succ by simp [form]; /-> ⊢ X 0 + (X a.succ + (Multiset.map (fun x => X x.succ) m).sum) = X 0 + (Multiset.map (fun x => X x.succ) m).sum + X a.succ -/ ring]
    --> ⊢ (form m + X a.succ).totalDegree ≤ 1 ∧ (pderiv 0) (form m + X a.succ) = 1 ∧ ∀ (x : Fin N), (pderiv x.succ) (form m + X a.succ) = ↑(Multiset.count x (a ::ₘ m))
    exact ⟨(totalDegree_add _ _).trans (by simp [i]), by simp [i, Multiset.count_cons, pderiv_X, Pi.single_apply, eq_comm]⟩
  have z : ∑ m ∈ P.support, (P m : ZMod MP) • form m ^ 16 = 0 := by
    contrapose! g
    --> g : ∑ m ∈ P.support, ↑(P m) • form m ^ 16 ≠ 0
    --> ⊢ law.real {d | (Finsupp.linearCombination ℤ fun m => ↑(randint d 0 72057594037927936 + (Multiset.map (fun x => randint d (↑x + 1) 72057594037927936) m).sum) ^ 16) P = 0} ≤ 1 / 10 ^ 9
    refine le_trans ?_ ((zippel (m := 72057594037927936) g ω[] ω[]).trans ?_)
    --> ⊢ … ≤ law.real {d | (eval fun i => ↑(randint d (↑i) 72057594037927936)) (∑ m ∈ P.support, ↑(P m) • form m ^ 16) = 0}
    · simp [Finsupp.linearCombination_apply, Finsupp.sum, form, map_multiset_sum]
    --> ⊢ ↑(∑ m ∈ P.support, ↑(P m) • form m ^ 16).totalDegree / ↑72057594037927936 ≤ 1 / 10 ^ 9
    grw [totalDegree_finsetSum_le (d := 16) fun m _ => by grw [totalDegree_smul_le, totalDegree_pow, (f m).1]]; /-> ⊢ ↑16 / ↑72057594037927936 ≤ 1 / 10 ^ 9 -/ norm_num
  have c (m) (k : P m ≠ 0) : m.card ≤ 16 := ι[h m, k]
  have this (M : Multiset (Fin N)) (k) (e : M.card + k = 16) : ∃ w : _ → ZMod MP, (∀ m, P m ≠ 0 → (w m ≠ 0 ↔ M ≤ m)) ∧ ∑ m ∈ P.support, w m • form m ^ k = 0 := by
    induction' M using Multiset.induction with a M i generalizing k
    --> e : Multiset.card 0 + k = 16
    --> ⊢ ∃ w, (∀ (m : Multiset (Fin N)), P m ≠ 0 → (w m ≠ 0 ↔ 0 ≤ m)) ∧ ∑ m ∈ P.support, w m • form m ^ k = 0
    · exact ⟨(P ·), fun m g => by simp [ZMod.intCast_zmod_eq_zero_iff_dvd]; oi [h m, hn, g], by rwa [show k = 16 by simpa using e]⟩
    --> a : Fin N
    --> i : ∀ (k : ℕ), M.card + k = 16 → ∃ w, (∀ (m : Multiset (Fin N)), P m ≠ 0 → (w m ≠ 0 ↔ M ≤ m)) ∧ ∑ m ∈ P.support, w m • form m ^ k = 0
    --> e : (a ::ₘ M).card + k = 16
    --> ⊢ ∃ w, (∀ (m : Multiset (Fin N)), P m ≠ 0 → (w m ≠ 0 ↔ a ::ₘ M ≤ m)) ∧ ∑ m ∈ P.support, w m • form m ^ k = 0
    rw [Multiset.card_cons] at e
    --> e : M.card + 1 + k = 16
    obtain ⟨w, l, z⟩ := i (k + 1) ω[e]
    --> w : Multiset (Fin N) → ZMod 2305843009213693951
    --> l : ∀ (m : Multiset (Fin N)), P m ≠ 0 → (w m ≠ 0 ↔ M ≤ m)
    --> z : ∑ m ∈ P.support, w m • form m ^ (k + 1) = 0
    refine ⟨fun m => w m * ((k + 1 : ℤ) * (m.count a - M.count a : ℤ)), fun m g => ?_, ?_⟩
    --> m : Multiset (Fin N);  g : P m ≠ 0
    --> ⊢ (fun m => w m * (↑(↑k + 1) * ↑(↑(Multiset.count a m) - ↑(Multiset.count a M)))) m ≠ 0 ↔ a ::ₘ M ≤ m
    · simp only [mul_ne_zero_iff, l m g]
      --> ⊢ M ≤ m ∧ ↑(↑k + 1) ≠ 0 ∧ ↑(↑(Multiset.count a m) - ↑(Multiset.count a M)) ≠ 0 ↔ a ::ₘ M ≤ m
      simp only [Ne, ZMod.intCast_zmod_eq_zero_iff_dvd]
      --> ⊢ M ≤ m ∧ ¬↑2305843009213693951 ∣ ↑k + 1 ∧ ¬↑2305843009213693951 ∣ ↑(Multiset.count a m) - ↑(Multiset.count a M) ↔ a ::ₘ M ≤ m
      trans M ≤ m ∧ m.count a ≠ M.count a
      --> ⊢ … ↔ M ≤ m ∧ Multiset.count a m ≠ Multiset.count a M
      · exact .and .rfl ω[e, c m g, m.count_le_card a, M.count_le_card a]
      --> ⊢ M ≤ m ∧ Multiset.count a m ≠ Multiset.count a M ↔ a ::ₘ M ≤ m
      simp only [Multiset.le_iff_count, Multiset.count_cons]; /-> ⊢ (∀ (a : Fin N), Multiset.count a M ≤ Multiset.count a m) ∧ … ↔ ∀ (a_1 : Fin N), (Multiset.count a_1 M + if a_1 = a then 1 else 0) ≤ Multiset.count a_1 m -/ gr []
    --> ⊢ ∑ m ∈ P.support, (fun m => w m * (↑(↑k + 1) * ↑(↑(Multiset.count a m) - ↑(Multiset.count a M)))) m • form m ^ k = 0
    replace z := congr(pderiv a.succ $z - M.count a • pderiv 0 $z)
    --> z : (pderiv a.succ) (∑ m ∈ P.support, w m • form m ^ (k + 1)) - Multiset.count a M • (pderiv 0) (∑ m ∈ P.support, w m • form m ^ (k + 1)) = (pderiv a.succ) 0 - Multiset.count a M • (pderiv 0) 0
    simp only [map_sum, smul_sum, ← sum_sub_distrib, map_zero, smul_zero, sub_zero] at z
    --> z : ∑ x ∈ P.support, ((pderiv a.succ) (w x • form x ^ (k + 1)) - Multiset.count a M • (pderiv 0) (w x • form x ^ (k + 1))) = 0
    rw [← z]; congr! 1; simp [f, smul_eq_C_mul]; /-> a✝ : x✝ ∈ P.support  ⊢ C (w x✝) * ((↑k + 1) * (↑(Multiset.count a x✝) - ↑(Multiset.count a M))) * form x✝ ^ k = C (w x✝) * ((↑k + 1) * (form x✝ ^ k * ↑(Multiset.count a x✝))) - ↑(Multiset.count a M) * (C (w x✝) * ((↑k + 1) * form x✝ ^ k)) -/ ring
  --> this : ∀ (M : Multiset (Fin N)) (k : ℕ), M.card + k = 16 → ∃ w, (∀ (m : Multiset (Fin N)), P m ≠ 0 → (w m ≠ 0 ↔ M ≤ m)) ∧ ∑ m ∈ P.support, w m • form m ^ k = 0
  by_contra n
  --> h : Sz P n✝;  hn : n✝ < 2305843009213693951;  n : ¬P = 0  ⊢ False
  obtain ⟨M, m, t⟩ := P.support.exists_maximal (by simpa)
  --> M : Multiset (Fin N);  m : M ∈ P.support
  --> t : ∀ ⦃y : Multiset (Fin N)⦄, (fun x => x ∈ P.support) y → M ≤ y → y ≤ M
  have p := Finsupp.mem_support_iff.1 m
  --> p : P M ≠ 0
  obtain ⟨w, l, z⟩ := this M _ (Nat.add_sub_cancel' (c M p))
  --> w : Multiset (Fin N) → ZMod 2305843009213693951
  --> l : ∀ (m : Multiset (Fin N)), P m ≠ 0 → (w m ≠ 0 ↔ M ≤ m)
  --> z : ∑ m ∈ P.support, w m • form m ^ (16 - M.card) = 0
  rw [sum_eq_single_of_mem M m fun a h n => smul_eq_zero_of_left (by_contra fun k => have := (l a (by simpa using h)).1 k; n ((t h this).antisymm this)) _] at z
  --> z : w M • form M ^ (16 - M.card) = 0
  simp [(l M p).2 le_rfl] at z
  --> z : form M = 0 ∧ ¬16 - M.card = 0
  simpa [z.1] using f M
end
abbrev Var := Fin 131072
def var (c : ℕ) : Var := Fin.ofNat _ c
lemma var_val (c) : (var c : ℕ) = c % 131072 := rfl
namespace Numerics
variable [Big] [OK]
variable {a b c d e g i j k l m n o p q r s t v w x y it lo cn kd kk row pat nest w0 w1 w2 w3 w4 w5 w6 u0 u1 u2 u3 u4 u5 u6 v0 v1 v2 v3 v4 v5 v6 c0 c1 c2 c3 c4 c5 c6 d0 d1 d2 d3 d4 d5 d6 z0 z1 z2 z3 z4 z5 z6 : ℕ} {S T C : Finset Λ} {dr : Draw} {M : Type} [AddCommGroup M] {f : Multiset Var → M} {ds : ℕ}
lemma SqP_eq (h : a < 4611686018427387904) : SqP a < 4611686018427387904 ∧ (SqP a : ZMod MP) = a * a := by
  have x : a / 2147483648 < 2147483648 := ω
  have y : a % 2147483648 < 2147483648 := ω
  rw [← MulP_eq, ZMod.natCast_eq_natCast_iff', MulP_d, SqP_d, Nat.mod_eq_of_lt x, mul_comm (a % _) (a / _)]; lets
  --> m_✝ : m✝ = a / 2147483648 * (a % 2147483648)
  --> s_✝ : s✝ = 2 * (a / 2147483648 * (a / 2147483648)) + m✝ / 536870912 + m✝ % 536870912 * 4294967296 + a % 2147483648 * (a % 2147483648)
  --> m : ℕ;  m_ : m = a / 2147483648 * (a % 2147483648) + a / 2147483648 * (a % 2147483648);  s : ℕ
  --> s_ : s = 2 * (a / 2147483648 * (a / 2147483648)) + m / 1073741824 + m % 1073741824 * 2147483648 + a % 2147483648 * (a % 2147483648)
  --> ⊢ s✝ / 2305843009213693952 + s✝ % 2305843009213693952 < 4611686018427387904 ∧ (s✝ / 2305843009213693952 + s✝ % 2305843009213693952) % 2305843009213693951 = (s / 2305843009213693952 + s % 2305843009213693952) % 2305843009213693951
  have := And.intro (Nat.mul_lt_mul'' x x) (And.intro (Nat.mul_lt_mul'' x y) (Nat.mul_lt_mul'' y y)); /-> this : a / 2147483648 * (a / 2147483648) < 2147483648 * 2147483648 ∧ a / 2147483648 * (a % 2147483648) < 2147483648 * 2147483648 ∧ a % 2147483648 * (a % 2147483648) < 2147483648 * 2147483648 -/ omega
pace
lemma Power_eq (h : a < 4611686018427387904) : (Power c a s : ZMod MP) = ((-1) ^ s * c : ℤ) • (a : ZMod MP) ^ 16 ∨ 2305843009213693952 ≤ c := or_iff_not_imp_right.2 fun k => by
  --> ⊢ ↑(Power c a s) = ((-1) ^ s * ↑c) • ↑a ^ 16
  obtain ⟨h, e0⟩ := SqP_eq h; obtain ⟨h, e1⟩ := SqP_eq h; obtain ⟨h, e2⟩ := SqP_eq h; obtain ⟨h, e3⟩ := SqP_eq h; rw [Power_d, Nat.mod_eq_of_lt h]
  --> h✝² : SqP a < 4611686018427387904;  e0 : ↑(SqP a) = ↑a * ↑a;  h✝¹ : SqP (SqP a) < 4611686018427387904
  --> e1 : ↑(SqP (SqP a)) = ↑(SqP a) * ↑(SqP a);  h✝ : SqP (SqP (SqP a)) < 4611686018427387904
  --> e2 : ↑(SqP (SqP (SqP a))) = ↑(SqP (SqP a)) * ↑(SqP (SqP a))
  --> h : SqP (SqP (SqP (SqP a))) < 4611686018427387904
  --> e3 : ↑(SqP (SqP (SqP (SqP a)))) = ↑(SqP (SqP (SqP a))) * ↑(SqP (SqP (SqP a)))
  --> ⊢ ↑(Signed (MulP c (SqP (SqP (SqP (SqP a))))) s) = ((-1) ^ s * ↑c) • ↑a ^ 16
  generalize SqP _ = b at h e3
  --> b : ℕ;  h : b < 4611686018427387904;  e3 : ↑b = ↑(SqP (SqP (SqP a))) * ↑(SqP (SqP (SqP a)))
  --> ⊢ ↑(Signed (MulP c b) s) = ((-1) ^ s * ↑c) • ↑a ^ 16
  have m : MulP c b < 4611686018427387904 := by
    have x {a} (h : a < 4611686018427387904) : a / 2147483648 < 2147483648 ∧ a % 2147483648 < 2147483648 := ω[h]
    have y := @x c ω[k]
    --> y : c / 2147483648 < 2147483648 ∧ c % 2147483648 < 2147483648
    rw [MulP_d]; lets; /-> m : ℕ;  m_ : m = c / 2147483648 * (b % 2147483648) + c % 2147483648 * (b / 2147483648);  s_ : s = 2 * (c / 2147483648 * (b / 2147483648)) + m / 1073741824 + m % 1073741824 * 2147483648 + c % 2147483648 * (b % 2147483648)  ⊢ s / 2305843009213693952 + s % 2305843009213693952 < 4611686018427387904 -/ om [Nat.mul_lt_mul'' y.1 (x h).1, Nat.mul_lt_mul'' y.1 (x h).2, Nat.mul_lt_mul'' y.2 (x h).1, Nat.mul_lt_mul'' y.2 (x h).2, m_, s_]
  have this (a) (h : a < 4611686018427387904) : (Signed a s : ZMod MP) = (-1) ^ s * a := by
    simp only [Signed_d, Sel_eq, Nat.mod_eq_of_lt h]; rw [neg_one_pow_eq_pow_mod_two]; split_ifs with g
    --> g : s % 2 = 1
    --> ⊢ ↑((9223372036854775804 - a) / 2305843009213693952 + (9223372036854775804 - a) % 2305843009213693952) = (-1) ^ (s % 2) * ↑a
    · rw [g, pow_one, neg_one_mul, eq_neg_iff_add_eq_zero, ← Nat.cast_add, ZMod.natCast_eq_zero_iff]; /-> ⊢ 2305843009213693951 ∣ … + … + a -/ om [h]
    --> g : ¬s % 2 = 1  ⊢ ↑(a / 2305843009213693952 + a % 2305843009213693952) = (-1) ^ (s % 2) * ↑a
    rw [show s % 2 = 0 from ω[g], pow_zero, one_mul, ZMod.natCast_eq_natCast_iff']; /-> ⊢ (a / 2305843009213693952 + a % 2305843009213693952) % 2305843009213693951 = a % 2305843009213693951 -/ om []
  simp [this _ m, MulP_eq, e0, e1, e2, e3]; /-> ⊢ (-1) ^ s * (↑c * (↑a * ↑a * (↑a * ↑a) * (↑a * ↑a * (↑a * ↑a)) * (↑a * ↑a * (↑a * ↑a) * (↑a * ↑a * (↑a * ↑a))))) = (-1) ^ s * ↑c * ↑a ^ 16 -/ ring
def sm (i : ℕ) : Multiset Var := if i % 65552 < 16384 then 0 else {var (Flip (i / 65552) (i % 65552))}
def ms (o w0 w1 w2 : ℕ) := ∑ n ∈ range (12), sm (o + Get w0 w1 w2 0 0 0 0 n)
lemma sm_zero : sm (Offset a) = 0 := if_pos (by rw [Offset_d, add_assoc, Nat.mul_add_mod_self_right]; /-> ⊢ (a % 64 + a / 256 % 64 * 256) % 65552 < 16384 -/ exact (Nat.mod_le _ _).trans_lt ω)
def zob (dr : Draw) (m : Multiset Var) := (m.map fun x => randint dr (x.1 + 1) 72057594037927936).sum
lemma zob_add (m n) : zob dr (m + n) = zob dr m + zob dr n := by simp [zob]
pace
lemma both_eq : c_both dr a z0 z1 z2 d0 d1 d2 = zob dr (ms (Offset a) z0 z1 z2 + ms (Offset a) d0 d1 d2) := by
  have t (i) : zob dr (sm i) = c_th dr i := by rw [sm, c_th_d]; /-> ⊢ zob dr (if i % 65552 < 16384 then 0 else {var (Flip (i / 65552) (i % 65552))}) = if i % 65552 < 16384 then 0 else randint dr (Flip (i / 65552) (i % 65552) % 131072 + 1) 72057594037927936 -/ split_ifs <;> simp [zob, var_val]
  have r (w) : (if w = 0 then 0 else c_four dr (Offset a) w) = c_four dr (Offset a) w := by simp +contextual [c_four_d, ← t, sm_zero, zob]
  simp only [c_both_d, c_rare_d, r]
  --> ⊢ c_four dr (Offset a) z0 + c_four dr (Offset a) z1 + c_four dr (Offset a) d0 + c_four dr (Offset a) z2 + c_four dr (Offset a) d1 + c_four dr (Offset a) d2 = …
  simp [ms, sum_range_succ, sum_range_zero, zob_add, t, Get_d, Word_d, Dig_eq, c_four_d]; ring
def mz (e z0 z1 z2 it : ℕ) := let o := Offset (Frame (Summary 3 z0 z1 z2 + IC (4 * it + 3)) z0 z1 z2 (IC (4 * it + 0)) (IC (4 * it + 1)) (IC (4 * it + 2)))
  .replicate e 0 + (ms o z0 z1 z2 + ms o (IC (4 * it + 0)) (IC (4 * it + 1)) (IC (4 * it + 2)))
def fp (dr : Draw) (m : Multiset Var) := ((randint dr 0 72057594037927936 + zob dr m : ℕ) : ZMod MP) ^ 16
lemma claim_fp (h : (mz e z0 z1 z2 it).card ≤ 16) (g : c < 2305843009213693952) :
    (c_claim dr c s (e * randint dr 1 72057594037927936 + randint dr 0 72057594037927936) (Summary 3 z0 z1 z2) z0 z1 z2 it : ZMod MP) = ((-1) ^ s * c : ℤ) • fp dr (mz e z0 z1 z2 it) := by
  have : zob dr (mz e z0 z1 z2 it) ≤ _ • 72057594037927936 := Multiset.sum_le_card_nsmul _ _ (Multiset.forall_mem_map_iff.2 fun _ _ => (randint_lt _ _ ω[]).le)
  --> this : zob dr (mz e z0 z1 z2 it) ≤ (Multiset.map (fun x => randint dr (↑x + 1) 72057594037927936) (mz e z0 z1 z2 it)).card • 72057594037927936
  grw [Multiset.card_map, h, smul_eq_mul] at this
  --> this : zob dr (mz e z0 z1 z2 it) ≤ 16 * 72057594037927936
  rw [fp, ← (Power_eq ω[this, randint_lt dr 0 (n := 72057594037927936) ω[]]).resolve_right g.not_ge]
  --> ⊢ … = ↑(Power c (randint dr 0 72057594037927936 + zob dr (mz e z0 z1 z2 it)) s)
  simp only [c_claim_d, both_eq, mz, zob_add (.replicate _ _)]
  refine congr_arg _ (congr_arg (Power c · s) ?_)
  rw [add_comm (e * _), add_assoc]; simp [zob]
def term (ds it c : ℕ) := Finsupp.single (mz (b_kj ds % 2 + b_s ds % 2) (b_z0 ds) (b_z1 ds) (b_z2 ds) it) ((-1) ^ (b_v ds % 2 + Kap (b_row ds * NI + it) % 2) * c : ℤ)
def poly := ∑ c ∈ range (NC), term (Chunk c) Rtn (dCl (Chunk c)) + ∑ b ∈ range (NB), ∑ t ∈ range (bN b), term (bD b) (eI b t) (eCl b t) + .single (mz 0 32897 0 0 Rtn) ((-1) ^ 0 * (77324139470972012 : ℕ)) + .single (mz 0 33152 0 0 Rtn) ((-1) ^ 0 * (57152624826370618 : ℕ)) +
  .single (mz 1 0 0 0 Rtn) ((-1) ^ Misc 1 * (Misc 1 / 2 : ℕ)) + .single 0 ((-1) ^ Misc 2 * (Misc 2 / 2 : ℕ))
def zv (x : Var) := if x = 0 then 1 else zz (pt x)
def fb (m : Multiset Var) := Par (m.count 0) (Avg (m.map zv).prod)
lemma ms_eq (a) : ∃ x, ∃ g < 4, ∀ {S k w0 w1 w2}, Has 63 S k w0 w1 w2 0 0 0 0 → k ≤ 12 → let m := ms (Offset a) w0 w1 w2; m.card = k ∧ m.count 0 = 0 ∧ (m.map zv).prod = mv (sy x g) (mon S) := by
  obtain ⟨g, hg, u, hu, v, hv, e⟩ : ∃ g < 4, ∃ u < 64, ∃ v < 64, Offset a = g * 65552 + u + v * 256 := ⟨_, ω, _, ω, _, ω, Offset_d a⟩
  refine ⟨pt (Flip g (32896 + u + 256 * v)), g, hg, @fun S k w0 w1 w2 H hk => ?_⟩
  --> S : Finset Λ;  k w0 w1 w2 : ℕ;  H : Has 63 S k w0 w1 w2 0 0 0 0;  hk : k ≤ 12
  --> ⊢ let m := ms (Offset a) w0 w1 w2; m.card = k ∧ Multiset.count 0 m = 0 ∧ (Multiset.map zv m).prod = (mv (sy (pt (Flip g (32896 + u + 256 * v))) g)) (mon S)
  have this (c) (h : In 63 c) : ∃ y ≠ 0, sm (Offset a + c) = {y} ∧ pt y = sy (pt (Flip g (32896 + u + 256 * v))) g (pt c) := by
    obtain ⟨r, r_⟩ : ∃ r, r = c + u + 256 * v := ⟨_, rfl⟩
    have o : r % 256 = c % 256 + u ∧ r / 256 = c / 256 + v ∧ (32896 + u + 256 * v) % 256 = 128 + u ∧ (32896 + u + 256 * v) / 256 = 128 + v := ω[h.o, hu, r_]
    have f (r) (h : In 127 r ∧ 64 ≤ r % 256 ∧ 64 ≤ r / 256) : Flip g r % 256 = (if g % 2 = 1 then 319 - r % 256 else r % 256) ∧ Flip g r / 256 = if g / 2 = 1 then 319 - r / 256 else r / 256 := by rw [Flip_d]; /-> ⊢ (((if g % 2 = 1 then 319 - r % 256 else r % 256) + 256 * …) % 256 = if g % 2 = 1 then 319 - r % 256 else r % 256) ∧ ((if g % 2 = 1 then 319 - r % 256 else r % 256) + 256 * if g / 2 = 1 then 319 - r / 256 else r / 256) / 256 = if g / 2 = 1 then 319 - r / 256 else r / 256 -/ oi [h.1.o, h.2]
    have f1 := f r (by unfold In; /-> ⊢ (128 ≤ r % 256 + 127 ∧ r % 256 ≤ 128 + 127 ∧ 128 ≤ r / 256 + 127 ∧ r / 256 ≤ 128 + 127) ∧ 64 ≤ r % 256 ∧ 64 ≤ r / 256 -/ om [o, h.o, hu, hv])
    --> f1 : (Flip g r % 256 = if g % 2 = 1 then 319 - r % 256 else r % 256) ∧ Flip g r / 256 = if g / 2 = 1 then 319 - r / 256 else r / 256
    have f2 := f (32896 + u + 256 * v) (by simp only [In, o]; /-> ⊢ (128 ≤ 128 + u + 127 ∧ 128 + u ≤ 128 + 127 ∧ 128 ≤ 128 + v + 127 ∧ 128 + v ≤ 128 + 127) ∧ 64 ≤ 128 + u ∧ 64 ≤ 128 + v -/ om [hu, hv])
    --> f2 : (Flip g (32896 + u + 256 * v) % 256 = if g % 2 = 1 then 319 - (32896 + u + 256 * v) % 256 else (32896 + u + 256 * v) % 256) ∧ Flip g (32896 + u + 256 * v) / 256 = if g / 2 = 1 then 319 - (32896 + u + 256 * v) / 256 else (32896 + u + 256 * v) / 256
    have l : (var (Flip g r) : ℕ) = Flip g r ∧ Flip g r ≠ 0 := by rw [var_val]; /-> ⊢ Flip g r % 131072 = Flip g r ∧ Flip g r ≠ 0 -/ oi [f1.2, o.2.1, h.o, hv]
    refine ⟨var (Flip g r), by simp [Fin.ext_iff, l], ?_, ?_⟩
    --> ⊢ sm (Offset a + c) = {var (Flip g r)}
    · rw [sm, show _ % 65552 = r from ω[e, r_, h.o, hu, hv], show _ / 65552 = g from ω[e, h.o, hu, hv], if_neg ω[r_, h.o]]
    --> ⊢ pt ↑(var (Flip g r)) = (sy (pt (Flip g (32896 + u + 256 * v))) g) (pt c)
    rw [l.1, pt_rf g (Flip g (32896 + u + 256 * v)) c 32896, sy_ap, pt_zero, sub_zero] <;> simp only [f1, f2, o] <;> oi [h.o, hu, hv]
  rw [ms, sum_cut hk fun i h g => by rw [H.get0 g.not_gt ω[h], add_zero, sm_zero], mon_eq, H.prod]
  --> ⊢ let m := ∑ i ∈ range k, sm (Offset a + Get w0 w1 w2 0 0 0 0 i); m.card = k ∧ Multiset.count 0 m = 0 ∧ (Multiset.map zv m).prod = … (∏ n ∈ range k, zz (pt (Get w0 w1 w2 0 0 0 0 n)))
  replace H (i) (h : i < k) := this _ (H.get h).1
  --> H : ∀ i < k, ∃ y, y ≠ 0 ∧ sm (Offset a + Get w0 w1 w2 0 0 0 0 i) = {y} ∧ pt ↑y = (sy (pt (Flip g (32896 + u + 256 * v))) g) (pt (Get w0 w1 w2 0 0 0 0 i))
  clear hk
  induction' k with k i
  --> H : ∀ i < 0, ∃ y, y ≠ 0 ∧ sm (Offset a + Get w0 w1 w2 0 0 0 0 i) = {y} ∧ pt ↑y = (sy (pt (Flip g (32896 + u + 256 * v))) g) (pt (Get w0 w1 w2 0 0 0 0 i))
  --> ⊢ let m := ∑ i ∈ range 0, …; m.card = 0 ∧ Multiset.count 0 m = 0 ∧ (Multiset.map zv m).prod = … (∏ n ∈ range 0, zz (pt (Get w0 w1 w2 0 0 0 0 n)))
  · simp
  --> i : (∀ i < k, ∃ y, y ≠ 0 ∧ sm (Offset a + Get w0 w1 w2 0 0 0 0 i) = {y} ∧ pt ↑y = (sy (pt (Flip g (32896 + u + 256 * v))) g) (pt (Get w0 w1 w2 0 0 0 0 i))) → let m := ∑ i ∈ range k, sm (Offset a + Get w0 w1 w2 0 0 0 0 i); m.card = k ∧ Multiset.count 0 m = 0 ∧ (Multiset.map zv m).prod = (mv (sy (pt (Flip g (32896 + u + 256 * v))) g)) (∏ n ∈ range k, zz (pt (Get w0 w1 w2 0 0 0 0 n)))
  --> H : ∀ i < k + 1, …
  --> ⊢ let m := ∑ i ∈ range (k + 1), …; m.card = k + 1 ∧ Multiset.count 0 m = 0 ∧ (Multiset.map zv m).prod = … (∏ n ∈ range (k + 1), zz (pt (Get w0 w1 w2 0 0 0 0 n)))
  obtain ⟨y, n, h⟩ := H k ω[]
  --> y : Var;  n : y ≠ 0
  --> h : sm (Offset a + Get w0 w1 w2 0 0 0 0 k) = {y} ∧ pt ↑y = (sy (pt (Flip g (32896 + u + 256 * v))) g) (pt (Get w0 w1 w2 0 0 0 0 k))
  simp only [sum_range_succ, sum_range_zero, prod_range_succ, Multiset.card_add, Multiset.count_add, Multiset.map_add, Multiset.prod_add, i fun i h => H i ω[h], h]
  --> ⊢ k + {y}.card = k + 1 ∧ 0 + Multiset.count 0 {y} = 0 ∧ … (∏ n ∈ range k, zz (pt (Get w0 w1 w2 0 0 0 0 n))) * (Multiset.map (fun x => zv x) {y}).prod = (mv (sy (pt (Flip g (32896 + u + 256 * v))) g)) ((∏ n ∈ range k, zz (pt (Get w0 w1 w2 0 0 0 0 n))) * zz (pt (Get w0 w1 w2 0 0 0 0 k)))
  simp [zv, n, n.symm, h]
pace
lemma Has.one (h : In 63 c) : Has 63 {pt c} 1 c 0 0 0 0 0 0 := by
  have : Has 63 {pt c} 1 _ _ _ _ _ _ _ := ⟨(if · = 0 then c else 0), ⟨ω, ω, by simpa, fun _ => if_neg ω⟩, rfl, by simp⟩
  --> this : Has 63 {pt c} 1 (wd (fun x => if x = 0 then c else 0) 0) (wd (fun x => if x = 0 then c else 0) 1) (wd (fun x => if x = 0 then c else 0) 2) (wd (fun x => if x = 0 then c else 0) 3) (wd (fun x => if x = 0 then c else 0) 4) (wd (fun x => if x = 0 then c else 0) 5) (wd (fun x => if x = 0 then c else 0) 6)
  simpa [wd_eq] using this
lemma Has.mz (H : Has 63 S k z0 z1 z2 0 0 0 0) (hk : k ≤ 12) (e it) : (mz e z0 z1 z2 it).card = e + (k + Item (8 * it) % 16) ∧ fb (mz e z0 z1 z2 it) = Par e (Avg (_root_.mon S * Numerics.rmon Item (8 * it))) := by
  rw [Numerics.mz]; generalize Frame _ _ _ _ _ _ _ = a
  --> a : ℕ
  --> ⊢ (Multiset.replicate e 0 + (ms (Offset a) z0 z1 z2 + ms (Offset a) (IC (4 * it + 0)) (IC (4 * it + 1)) (IC (4 * it + 2)))).card = e + (k + Item (8 * it) % 16) ∧ fb (Multiset.replicate e 0 + (ms (Offset a) z0 z1 z2 + ms (Offset a) (IC (4 * it + 0)) (IC (4 * it + 1)) (IC (4 * it + 2)))) = …
  obtain ⟨x, g, hg, h⟩ := ms_eq a
  --> x : Λ;  g : ℕ;  hg : g < 4
  --> h : ∀ {S : Finset Λ} {k w0 w1 w2 : ℕ}, Has 63 S k w0 w1 w2 0 0 0 0 → k ≤ 12 → have m := ms (Offset a) w0 w1 w2; m.card = k ∧ Multiset.count 0 m = 0 ∧ (Multiset.map zv m).prod = (mv (sy x g)) (_root_.mon S)
  have G := (Item_good it).1
  --> G : Good 63 Item (8 * it)
  simp only [IC_d, Nat.mul_add_div four_pos, Nat.mul_add_mod, Nat.reduceDiv, Nat.reduceMod, Nat.reduceEqDiff, if_true, if_false, Nat.add_zero it]
  simp [fb, h H hk, h G.2 G.1, G.mon, show zv 0 = 1 from if_pos rfl, ← Avg_mv (x := x) (a := _root_.mon S * _) hg]
lemma Item_last : Item (8 * Rtn) = 8193 := by simp [Item_d]
pace
lemma Ck.card (h : Ck ds) (g : it = Rtn ∨ Item (8 * it) % 1024 + b_k0 ds ≤ 12) : (mz (b_kj ds % 2 + b_s ds % 2) (b_z0 ds) (b_z1 ds) (b_z2 ds) it).card ≤ 16 := by
  obtain ⟨S, H, -⟩ := h.rel
  --> S : Finset Λ;  H : Has 62 S (b_k0 ds) (b_z0 ds) (b_z1 ds) (b_z2 ds) 0 0 0 0
  have k := h.ok.2.2.1
  --> k : b_k0 ds ≤ 12
  rw [(Has.mz H.mono k _ _).1]; obtain rfl | g := g; /-> ⊢ b_kj ds % 2 + b_s ds % 2 + (b_k0 ds + Item (8 * Rtn) % 16) ≤ 16 -/ exacts [ω[k, Item_last], ω[k, g]]
lemma Ck.fb (h : Ck ds) : (term ds it c).linearCombination ℤ fb = Avg (claim ds it c) := by
  obtain ⟨S, H, o⟩ := h.rel
  --> S : Finset Λ;  H : Has 62 S (b_k0 ds) (b_z0 ds) (b_z1 ds) (b_z2 ds) 0 0 0 0
  --> o : ∀ (a : B), (bop ds) a = (Par (b_kj ds % 2 + b_s ds % 2)) ((tr (pt (b_y ds))) (mon S * a))
  rw [term, Finsupp.linearCombination_single, (Has.mz H.mono h.ok.2.2.1 _ _).2, claim, o, map_smul, ← Par_Avg, Avg_mv four_pos, sg]; match_scalars; /-> ⊢ (-1) ^ (b_v ds % 2 + Kap (b_row ds * NI + it) % 2) * ↑c * 1 = (-1) ^ (b_v ds % 2 + Kap (b_row ds * NI + it) % 2) * ↑c * 1 -/ rfl
lemma eCl_ok (h : b < NB) (g : t < 16) : (eCl b t = 0 ∨ 2 < oct (Code b) t) ∧ eCl b t < 2305843009213693952 ∧ (bN b ≤ t → eCl b t = 0) := by
  have a : eCl b t = 0 ∨ 2 < oct (Code b) t := by rw [eCl]; /-> ⊢ (if 2 < oct (Code b) t then Claim (Mulhi (b_v (bD b) / 2) (eK b t)) (oct (Code b) t) else 0) = 0 ∨ 2 < oct (Code b) t -/ oi []
  om [a, (cell_ok h g).1, claims_le, le_sumr (fun b => ∑ t ∈ range (bN b), eCl b t) h, @le_sumr t (bN b) (eCl b)]
pace
lemma special : ((mz 0 32897 0 0 Rtn).card ≤ 16 ∧ fb (mz 0 32897 0 0 Rtn) = Avg (zz 0 * zz (dir 0))) ∧ ((mz 0 33152 0 0 Rtn).card ≤ 16 ∧ fb (mz 0 33152 0 0 Rtn) = Avg (zz 0 * zz (dir 1))) ∧ ((mz 1 0 0 0 Rtn).card ≤ 16 ∧ fb (mz 1 0 0 0 Rtn) = Avg (zz 0)) ∧ True := by
  have p : pt 32897 = dir 0 ∧ pt 33152 = dir 1 := by norm_num [pt, dir]
  simp [(Has.one (c := 32897) (by simp [In])).mz ω, (Has.one (c := 33152) (by simp [In])).mz ω, Has.nil.mz ω, p, Item_last, Item_good, Par_Avg, zz, mon_mul, pair_comm]
lemma Check_eq (h : Check dr = 0) : poly.linearCombination ℤ (fp dr) = 0 := by
  have k (b) (h : b < NB) : (c_blk dr (randint dr 0 72057594037927936) (randint dr 1 72057594037927936) b : ZMod MP) = ∑ t ∈ range (bN b), (term (bD b) (eI b t) (eCl b t)).linearCombination ℤ (fp dr) := by
    rw [← sum_cut (m := bN b) (min_le_right _ 16) fun t g k => by simp [term, (eCl_ok h g).2.2 k]]
    --> ⊢ … = ∑ i ∈ range 16, … (term (bD b) (eI b i) (eCl b i))
    refine .trans ?_ (sumc (f := fun t => if 2 < oct (Code b) t then (c_hit dr (bD b) (cB (bD b) + bA b) (b_row (bD b) * NI + (cB (bD b) + bA b)) (Summary 3 (b_z0 (bD b)) (b_z1 (bD b)) (b_z2 (bD b)))
      ((b_kj (bD b) % 2 + b_s (bD b) % 2) * randint dr 1 72057594037927936 + randint dr 0 72057594037927936) t (oct (Code b) t) : ZMod MP) else 0) fun t g => ?_)
    --> ⊢ … = ∑ i ∈ range 16, if 2 < oct (Code b) i then ↑(c_hit dr (bD b) (cB (bD b) + bA b) (b_row (bD b) * NI + (cB (bD b) + bA b)) (Summary 3 (b_z0 (bD b)) (b_z1 (bD b)) (b_z2 (bD b))) ((b_kj (bD b) % 2 + b_s (bD b) % 2) * randint dr 1 72057594037927936 + randint dr 0 72057594037927936) i (oct (Code b) i)) else 0
    · unroll [c_blk_d, ZMod.natCast_mod, Nat.cast_add, Nat.cast_ite, Nat.cast_zero, bD, cB, bA, add_assoc]; rfl
    --> t : ℕ;  g : t < 16
    --> ⊢ (if 2 < oct (Code b) t then ↑(c_hit dr (bD b) (cB (bD b) + bA b) (b_row (bD b) * NI + (cB (bD b) + bA b)) (Summary 3 (b_z0 (bD b)) (b_z1 (bD b)) (b_z2 (bD b))) ((b_kj (bD b) % 2 + b_s (bD b) % 2) * randint dr 1 72057594037927936 + randint dr 0 72057594037927936) t (oct (Code b) t)) else 0) = … (term (bD b) (eI b t) (eCl b t))
    have l := (eCl_ok h g).2.1
    --> l : eCl b t < 2305843009213693952
    rw [term, Finsupp.linearCombination_single]; rw [eCl] at l ⊢; split_ifs at l ⊢ with c
    --> c : 2 < oct (Code b) t
    --> l : Claim (Mulhi (b_v (bD b) / 2) (eK b t)) (oct (Code b) t) < 2305843009213693952
    --> ⊢ … = ((-1) ^ (b_v (bD b) % 2 + Kap (b_row (bD b) * NI + eI b t) % 2) * ↑(Claim (Mulhi (b_v (bD b) / 2) (eK b t)) (oct (Code b) t))) • fp dr (mz (b_kj (bD b) % 2 + b_s (bD b) % 2) (b_z0 (bD b)) (b_z1 (bD b)) (b_z2 (bD b)) (eI b t))
    · rw [← claim_fp ((blk_ok h).card (.inr ((cell_ok h g).2.1 c))) l]; /-> ⊢ … = ↑(c_claim dr … (b_v (bD b) % 2 + Kap (b_row (bD b) * NI + eI b t) % 2) ((b_kj (bD b) % 2 + b_s (bD b) % 2) * randint dr 1 72057594037927936 + randint dr 0 72057594037927936) (Summary 3 (b_z0 (bD b)) (b_z1 (bD b)) (b_z2 (bD b))) (b_z0 (bD b)) (b_z1 (bD b)) (b_z2 (bD b)) (eI b t)) -/ simp only [c_hit_d, eK, eI, KMag_d, add_assoc]
    --> c : ¬2 < oct (Code b) t;  l : 0 < 2305843009213693952
    --> ⊢ 0 = ((-1) ^ (b_v (bD b) % 2 + Kap (b_row (bD b) * NI + eI b t) % 2) * ↑0) • fp dr (mz (b_kj (bD b) % 2 + b_s (bD b) % 2) (b_z0 (bD b)) (b_z1 (bD b)) (b_z2 (bD b)) (eI b t))
    simp
  simp only [Check_d, c_run_d, ← Nat.cast_sum, ← Nat.cast_add] at h
  rw [sub_eq_zero, ← Nat.cast_ofNat (R := ℝ), ← Nat.cast_mul, Nat.cast_inj, ← sum_mulr fun g => ∑ t ∈ range (8), c_unit dr _ _ (8 * g + t), ← sum_mulr,
    sum_cut (m := NC + NB) (NQ_le.trans_eq (by ring)) fun u _ h => by rw [c_unit_d, if_neg ω[h], if_neg ω[h]], sum_range_add] at h
  rw [← (ZMod.natCast_eq_zero_iff _ MP).2 (Dvd.intro_left _ h.symm)]
  simp only [poly, map_add, map_sum, Nat.cast_add, Nat.cast_sum, Finsupp.linearCombination_single, c_one_d]
  refine .symm (congr_arg₂ _ ( congr_arg₂ _ ( congr_arg₂ _ ( congr_arg₂ _ ( congr_arg₂ _ ( sumc fun c h => ?_) (sumc fun b h => ?_)) (claim_fp special.1.1 ω[f_Misc])) (claim_fp special.2.1.1 ω[f_Misc])) (claim_fp special.2.2.1.1 ω[f_Misc])) ?_)
  --> c : ℕ;  h : c < NC
  --> ⊢ ↑(c_unit dr (randint dr 0 72057594037927936) (randint dr 1 72057594037927936) c) = … (term (Chunk c) Rtn (dCl (Chunk c)))
  · have l : dCl (Chunk c) < 2305843009213693952 := ω[claims_le, le_sumr (dCl <| Chunk ·) h]
    rw [c_unit_d, if_pos h, ← b_s_d, term, Finsupp.linearCombination_single]; rw [dCl] at l ⊢; split_ifs at l ⊢
    --> h✝ : b_s (Chunk c) = 10;  l : TClaim (b_j (Chunk c)) < 2305843009213693952
    --> ⊢ ↑(c_diag dr (randint dr 0 72057594037927936) (randint dr 1 72057594037927936) (Chunk c) % 2305843009213693951) = ((-1) ^ (b_v (Chunk c) % 2 + Kap (b_row (Chunk c) * NI + Rtn) % 2) * ↑(TClaim (b_j (Chunk c)))) • fp dr (mz (b_kj (Chunk c) % 2 + b_s (Chunk c) % 2) (b_z0 (Chunk c)) (b_z1 (Chunk c)) (b_z2 (Chunk c)) Rtn)
    · rw [ZMod.natCast_mod, c_diag_d, c_one_d, claim_fp ((valid h).card (.inl rfl)) l]
    --> h✝ : ¬b_s (Chunk c) = 10;  l : 0 < 2305843009213693952
    --> ⊢ ↑0 = ((-1) ^ (b_v (Chunk c) % 2 + Kap (b_row (Chunk c) * NI + Rtn) % 2) * ↑0) • fp dr (mz (b_kj (Chunk c) % 2 + b_s (Chunk c) % 2) (b_z0 (Chunk c)) (b_z1 (Chunk c)) (b_z2 (Chunk c)) Rtn)
    simp
  --> b : ℕ;  h : b < NB
  --> ⊢ ↑(c_unit dr (randint dr 0 72057594037927936) (randint dr 1 72057594037927936) (NC + b)) = ∑ x ∈ range (bN b), … (term (bD b) (eI b x) (eCl b x))
  · simp [c_unit_d, h, k]
  --> ⊢ ↑(Power (Misc 2 / 2) (randint dr 0 72057594037927936) (Misc 2)) = ((-1) ^ Misc 2 * ↑(Misc 2 / 2)) • fp dr 0
  exact (Power_eq ((randint_lt _ _ ω[]).trans ω[])).resolve_right ω[f_Misc]
lemma claims_eq : Avg claims = -(Sv (Misc 1) • ∑ x, zz x + (Sv (Misc 2) * NN) • 1) := by
  have h : poly = 0 := Sz.zero (.add ( .add ( .add ( .add ( .add ( .sum fun c h => .one (.inr ((valid h).card (.inl rfl)))) (.sum fun b h => .sum fun t g => have g := (lt_min_iff.1 g).2
    .one ((eCl_ok h g).1.imp_right fun c => (blk_ok h).card (.inr ((cell_ok h g).2.1 c))))) (.one (.inr special.1.1))) (.one (.inr special.2.1.1))) (.one (.inr special.2.2.1.1))) (.one (.inr (Nat.zero_le _)))) ω[claims_le, f_Misc]
    (f_law.trans_le (MeasureTheory.measureReal_mono fun d h => Check_eq h.1))
  replace h := congr(Finsupp.linearCombination ℤ fb $h)
  --> h : (Finsupp.linearCombination ℤ fb) poly = (Finsupp.linearCombination ℤ fb) 0
  have : fb 0 = NN • 1 := by simp [fb, Avg_one, show Par 0 1 = 1 by simpa using Par_mon (S := ∅) (e := 0)]
  simp only [poly, map_add, map_sum, map_zero, Finsupp.linearCombination_single, special, this, Avg_zz] at h
  --> h : ∑ x ∈ range NC, (Finsupp.linearCombination ℤ fb) (term (Chunk x) Rtn (dCl (Chunk x))) + ∑ x ∈ range NB, ∑ x_1 ∈ range (bN x), (Finsupp.linearCombination ℤ fb) (term (bD x) (eI x x_1) (eCl x x_1)) + ((-1) ^ 0 * ↑77324139470972012) • Avg (zz 0 * zz (dir 0)) + ((-1) ^ 0 * ↑57152624826370618) • Avg (zz 0 * zz (dir 1)) + ((-1) ^ Misc 1 * ↑(Misc 1 / 2)) • ∑ y, zz y + ((-1) ^ Misc 2 * ↑(Misc 2 / 2)) • NN • 1 = 0
  rw [sumc fun c h => (valid h).fb, sumc fun b h => sumc fun t _ => (blk_ok h).fb] at h
  --> h : ∑ i ∈ range NC, Avg (claim (Chunk i) Rtn (dCl (Chunk i))) + ∑ i ∈ range NB, ∑ i_1 ∈ range (bN i), Avg (claim (bD i) (eI i i_1) (eCl i i_1)) + … + … + … + … = 0
  simp only [claims, map_add, map_sum, map_smul, Sv_eq, sg]
  --> ⊢ ∑ x ∈ range NC, Avg (claim (Chunk x) Rtn (dCl (Chunk x))) + ∑ x ∈ range NB, ∑ x_1 ∈ range (bN x), Avg (claim (bD x) (eI x x_1) (eCl x x_1)) + 77324139470972012 • Avg (zz 0 * zz (dir 0)) + 57152624826370618 • Avg (zz 0 * zz (dir 1)) = -(((-1) ^ Misc 1 * ↑(Misc 1 / 2)) • ∑ x, zz x + ((-1) ^ Misc 2 * ↑(Misc 2 / 2) * NN) • 1)
  generalize Misc 1 / 2 = a, Misc 2 / 2 = b at h
  --> a b : ℕ;  h : … + ((-1) ^ Misc 1 * ↑a) • ∑ y, zz y + ((-1) ^ Misc 2 * ↑b) • NN • 1 = 0
  --> ⊢ … = -(((-1) ^ Misc 1 * ↑a) • ∑ x, zz x + ((-1) ^ Misc 2 * ↑b * NN) • 1)
  linear_combination (norm := module) h

end Numerics
end
end

section -- G.Bounds

noncomputable section
set_option autoImplicit false set_option maxHeartbeats 400000 set_option maxRecDepth 1500 open Finset
/-! Bounds on one step of the walk, and on the value of a state. -/
namespace Numerics
variable [Big] [OK] [Env]
variable {a b c d e g i j k l m n o p q r s t v w x y it lo cn kd kk row pat nest w0 w1 w2 w3 w4 w5 w6 u0 u1 u2 u3 u4 u5 u6 v0 v1 v2 v3 v4 v5 v6 c0 c1 c2 c3 c4 c5 c6 d0 d1 d2 d3 d4 d5 d6 z0 z1 z2 z3 z4 z5 z6 : ℕ} {S T C : Finset Λ} {sl : ℕ} {Φ : B →ₗ[ℝ] ℝ} {A : B}
def cS (p c : ℕ) := Class (512 * p + c) / 281474976710656
def cLo (p c : ℕ) := Class (512 * p + c) % 16777216
def cN (p c : ℕ) := Class (512 * p + c) / 16777216 % 16777216 - cLo p c
pace
lemma class_ok (hp : p < 2) (hc : c < 512) : cLo p c = CEdge p c ∧ cN p c = CEdge p (c + 1) - CEdge p c ∧ cS p c < 10 ∧
    Rbeg (380 + 10 * p + cS p c) ≤ cLo p c ∧ cLo p c + cN p c ≤ Rbeg (380 + 10 * p + cS p c + 1) := by
  have e : cLo p c = CEdge p c := by rw [CEdge_d, if_pos hc, cLo]
  obtain ⟨a, b⟩ := (f_Class p hp).2 c hc
  --> a : Class (512 * p + c) / 16777216 % 16777216 = CEdge p (c + 1)
  --> b : CEdge p c ≤ CEdge p (c + 1) ∧ Class (512 * p + c) / 281474976710656 < 10 ∧ Rbeg (380 + 10 * p + Class (512 * p + c) / 281474976710656) ≤ CEdge p c ∧ CEdge p (c + 1) ≤ Rbeg (380 + 10 * p + Class (512 * p + c) / 281474976710656 + 1)
  rw [← cS] at b; rw [cN, a, e]; /-> b : CEdge p c ≤ CEdge p (c + 1) ∧ cS p c < 10 ∧ Rbeg (380 + 10 * p + cS p c) ≤ CEdge p c ∧ CEdge p (c + 1) ≤ Rbeg (380 + 10 * p + cS p c + 1)  ⊢ CEdge p c = CEdge p c ∧ CEdge p (c + 1) - CEdge p c = CEdge p (c + 1) - CEdge p c ∧ cS p c < 10 ∧ Rbeg (380 + 10 * p + cS p c) ≤ CEdge p c ∧ CEdge p c + (CEdge p (c + 1) - CEdge p c) ≤ Rbeg (380 + 10 * p + cS p c + 1) -/ om [b]
lemma class_sum {M} [AddCommMonoid M] (hp : p < 2) (G : ℕ → ℕ → M) :
    ∑ sl ∈ range (10), ∑ i ∈ range (Rbeg ((38 + p) * 10 + sl + 1) - Rbeg ((38 + p) * 10 + sl)), G sl (Rbeg ((38 + p) * 10 + sl) + i) = ∑ c ∈ range (512), ∑ i ∈ range (cN p c), G (cS p c) (cLo p c + i) := by
  obtain ⟨s, hs⟩ : ∃ s : ℕ → ℕ, ∀ sl < 10, ∀ it, Rbeg (380 + 10 * p + sl) ≤ it → it < Rbeg (380 + 10 * p + sl + 1) → s it = sl := by
    refine ⟨fun it => RRec (5 * Rsrc it) / 1024 % 4096 - (380 + 10 * p), fun sl _ it a b => ?_⟩
    --> sl : ℕ;  x✝ : sl < 10;  it : ℕ;  a : Rbeg (380 + 10 * p + sl) ≤ it
    --> b : it < Rbeg (380 + 10 * p + sl + 1)
    --> ⊢ (fun it => RRec (5 * Rsrc it) / 1024 % 4096 - (380 + 10 * p)) it = sl
    obtain ⟨n, rfl⟩ := exists_add_of_le a
    --> n : ℕ;  a : Rbeg (380 + 10 * p + sl) ≤ Rbeg (380 + 10 * p + sl) + n
    --> b : Rbeg (380 + 10 * p + sl) + n < Rbeg (380 + 10 * p + sl + 1)
    --> ⊢ (fun it => RRec (5 * Rsrc it) / 1024 % 4096 - (380 + 10 * p)) (Rbeg (380 + 10 * p + sl) + n) = sl
    simp only [(f_Rbeg.2.2.2 (380 + 10 * p + sl) ω).2 n ω, Nat.add_sub_cancel_left]
  have a := edge_sum (e := CEdge p) (fun c h => ((f_Class p hp).2 c h).2.1) fun it => G (s it) it
  --> a : ∑ x ∈ range (CEdge p 512 - CEdge p 0), G (s (CEdge p 0 + x)) (CEdge p 0 + x) = ∑ i ∈ range 512, ∑ p_1 ∈ range (CEdge p (i + 1) - CEdge p i), G (s (CEdge p i + p_1)) (CEdge p i + p_1)
  have b := edge_sum (e := (Rbeg <| 380 + 10 * p + ·)) (n := 10) (fun _ _ => Rbeg_le ω ω) fun it => G (s it) it
  --> b : ∑ x ∈ range (Rbeg (380 + 10 * p + 10) - Rbeg (380 + 10 * p + 0)), G (s (Rbeg (380 + 10 * p + 0) + x)) (Rbeg (380 + 10 * p + 0) + x) = ∑ i ∈ range 10, ∑ p_1 ∈ range (Rbeg (380 + 10 * p + (i + 1)) - Rbeg (380 + 10 * p + i)), G (s (Rbeg (380 + 10 * p + i) + p_1)) (Rbeg (380 + 10 * p + i) + p_1)
  rw [(f_Class p hp).1, CEdge_d, if_neg ω, show 390 + 10 * p = 380 + 10 * p + 10 from ω] at a
  --> a : ∑ x ∈ range (Rbeg (380 + 10 * p + 10) - Rbeg (380 + 10 * p)), G (s (Rbeg (380 + 10 * p) + x)) (Rbeg (380 + 10 * p) + x) = …
  simp only [add_zero, ← add_assoc, a] at b
  --> b : ∑ i ∈ range 512, ∑ p_1 ∈ range (CEdge p (i + 1) - CEdge p i), G (s (CEdge p i + p_1)) (CEdge p i + p_1) = ∑ x ∈ range 10, ∑ x_1 ∈ range (Rbeg (380 + 10 * p + x + 1) - Rbeg (380 + 10 * p + x)), G (s (Rbeg (380 + 10 * p + x) + x_1)) (Rbeg (380 + 10 * p + x) + x_1)
  rw [show (38 + p) * 10 = 380 + 10 * p from ω]
  --> ⊢ ∑ sl ∈ range 10, ∑ i ∈ range (Rbeg (380 + 10 * p + sl + 1) - Rbeg (380 + 10 * p + sl)), G sl (Rbeg (380 + 10 * p + sl) + i) = …
  refine .trans (sumc fun sl h => sumc fun i _ => ?_) (b.symm.trans (sumc fun c h => ?_))
  --> sl : ℕ;  h : sl < 10;  i : ℕ;  x✝ : i < Rbeg (380 + 10 * p + sl + 1) - Rbeg (380 + 10 * p + sl)
  --> ⊢ G sl (Rbeg (380 + 10 * p + sl) + i) = G (s (Rbeg (380 + 10 * p + sl) + i)) (Rbeg (380 + 10 * p + sl) + i)
  · rw [hs sl h _ ω ω]
  --> c : ℕ;  h : c < 512
  --> ⊢ ∑ p_1 ∈ range (CEdge p (c + 1) - CEdge p c), G (s (CEdge p c + p_1)) (CEdge p c + p_1) = …
  obtain ⟨e1, e2, h, g⟩ := class_ok hp h
  --> e1 : cLo p c = CEdge p c;  e2 : cN p c = CEdge p (c + 1) - CEdge p c;  h : cS p c < 10
  --> g : Rbeg (380 + 10 * p + cS p c) ≤ cLo p c ∧ cLo p c + cN p c ≤ Rbeg (380 + 10 * p + cS p c + 1)
  rw [← e2, ← e1]; /-> ⊢ ∑ p_1 ∈ range (cN p c), G (s (cLo p c + p_1)) (cLo p c + p_1) = ∑ i ∈ range (cN p c), G (cS p c) (cLo p c + i) -/ exact sumc fun _ _ => by rw [hs _ h _ ω ω]
/-- `cm` describes these items. -/
def Sp (row lo n cm : ℕ) := cm / 4 = km row lo n ∧ (n = 1 → cm = Kap (row * NI + lo))
lemma CMass_eq (hp : p < 2) (h : pat < 16) (hc : c < 512) : Sp (Row (cS p c) pat) (cLo p c) (cN p c) (CMass (512 * (16 * p + pat) + c)) ∧ km 15 (cLo p c) (cN p c) = 0 := by
  obtain ⟨-, -, _, a, b⟩ := class_ok hp hc
  --> left✝ : cS p c < 10;  a : Rbeg (380 + 10 * p + cS p c) ≤ cLo p c
  --> b : cLo p c + cN p c ≤ Rbeg (380 + 10 * p + cS p c + 1)
  have s := Seg.list ω (Row_lt (sl := cS p c) h) a b
  --> s : Seg (Row (cS p c) pat) (cLo p c) (cN p c)
  refine ⟨?_, km_15 s.1⟩
  --> ⊢ Sp (Row (cS p c) pat) (cLo p c) (cN p c) (CMass (512 * (16 * p + pat) + c))
  generalize e : _ + c = i
  --> i : ℕ;  e : 512 * (16 * p + pat) + c = i  ⊢ Sp (Row (cS p c) pat) (cLo p c) (cN p c) (CMass i)
  simp only [CMass_d, show i / 8192 * 512 + i % 512 = 512 * p + c ∧ i / 512 % 16 = pat from ω[e, h, hc]]
  --> ⊢ Sp (Row (cS p c) pat) (cLo p c) (cN p c) (if Class (512 * p + c) / 16777216 % 16777216 - Class (512 * p + c) % 16777216 = 0 then 0 else Span (Row (Class (512 * p + c) / 281474976710656) pat * NI + Class (512 * p + c) % 16777216) (Class (512 * p + c) / 16777216 % 16777216 - Class (512 * p + c) % 16777216))
  rw [← cLo, ← cN, ← cS]; split_ifs with g
  --> g : cN p c = 0  ⊢ Sp (Row (cS p c) pat) (cLo p c) (cN p c) 0
  · simp [Sp, g, km]
  --> g : ¬cN p c = 0
  --> ⊢ Sp (Row (cS p c) pat) (cLo p c) (cN p c) (Span (Row (cS p c) pat * NI + cLo p c) (cN p c))
  exact ⟨s.span g, fun h => by simp [Span_d, h]⟩
def cK (p : ℕ) (S : Finset Λ) (y : Λ) (c : ℕ) := op (p + cS p c % 2) (rem S y (cS p c)) y (ks (Row (cS p c) (ptn S y)) (cLo p c) (cN p c))
pace
lemma COpen_eq {y} (h : y ∈ S) (hp : p < 2) (hc : c < 512) (e : m = COpen (512 * (16 * p + ptn S y) + c)) :
    m / 4 = 0 ∧ cK p S y c = 0 ∨ m / 4 ≠ 0 ∧ Sp (Row (cS p c) (ptn S y)) (cLo p c) (cN p c) m ∧ #(rem S y (cS p c)) = Left #S (cS p c) := by
  have l := ptn_lt S y
  --> l : ptn S y < 16
  obtain ⟨s, z⟩ := CMass_eq hp l hc
  --> s : Sp (Row (cS p c) (ptn S y)) (cLo p c) (cN p c) (CMass (512 * (16 * p + ptn S y) + c))
  --> z : km 15 (cLo p c) (cN p c) = 0
  generalize i_ : _ + c = i at e s
  --> i : ℕ;  i_ : 512 * (16 * p + ptn S y) + c = i;  e : m = COpen i
  --> s : Sp (Row (cS p c) (ptn S y)) (cLo p c) (cN p c) (CMass i)
  simp only [COpen_d, show i / 8192 * 512 + i % 512 = 512 * p + c ∧ i / 512 % 16 = ptn S y from ω[i_, l, hc]] at e
  --> e : m = if Class (512 * p + c) / 16777216 % 16777216 - Class (512 * p + c) % 16777216 = 1 ∧ 0 < ∑ x ∈ range 4, if x = Class (512 * p + c) / 281474976710656 / 2 then 0 else Bit (Lands (Class (512 * p + c) % 16777216)) x * Bit (ptn S y) x then 0 else CMass i
  rw [← cLo, ← cN, ← cS] at e; split_ifs at e with g <;> subst e
  --> g : cN p c = 1 ∧ 0 < ∑ x ∈ range 4, if x = cS p c / 2 then 0 else Bit (Lands (cLo p c)) x * Bit (ptn S y) x
  --> ⊢ 0 / 4 = 0 ∧ cK p S y c = 0 ∨ 0 / 4 ≠ 0 ∧ Sp (Row (cS p c) (ptn S y)) (cLo p c) (cN p c) 0 ∧ …
  · obtain ⟨d, hd, k⟩ := exists_ne_zero_of_sum_ne_zero g.2.ne'
    --> d : ℕ;  hd : d ∈ range 4
    --> k : (if d = cS p c / 2 then 0 else Bit (Lands (cLo p c)) d * Bit (ptn S y) d) ≠ 0
    rw [mem_range] at hd
    --> hd : d < 4
    have G := (Item_good (cLo p c)).1
    --> G : Good 63 Item (8 * cLo p c)
    simp [Lands_d, G.2.pattern (y := 32896) (by simp [In]), pt_zero, Bit_ptn hd] at k
    --> k : ¬d = cS p c / 2 ∧ y + dir d ∈ S ∧ dir d ∈ rset Item (8 * cLo p c)
    have n (h : cS p c < 8) : dir d ≠ dir (cS p c / 2) := by
      have : ∀ d < 4, Nb 32896 d < 65536 ∧ ∀ e < 4, Nb 32896 d = Nb 32896 e → d = e := by simp only [Nb_d, Dir_d]; decide
      rw [← (pt_nb hd).1, ← (pt_nb ω[h]).1, Ne, pt_inj (this d hd).1 (this _ ω[h]).1]
      --> ⊢ ¬Nb 32896 d = Nb 32896 (cS p c / 2)
      exact fun e => k.1 ((this d hd).2 _ ω[h] e)
    refine .inl ⟨rfl, ?_⟩
    --> ⊢ cK p S y c = 0
    simp only [cK, ks, g.1, sum_range_one, add_zero, map_smul, iv, G.mon, op_ap, map_mul (tr y), mv_mon, ← mul_assoc, mon_mul]
    --> ⊢ kv (Kap (Row (cS p c) (ptn S y) * NI + cLo p c)) • (Par (p + cS p c % 2)) ((if Disjoint (rem S y (cS p c)) (image (⇑(sy y 0)) (rset Item (8 * cLo p c))) then mon (rem S y (cS p c) ∪ image (⇑(sy y 0)) (rset Item (8 * cLo p c))) else 0) * (tr y) (pendv (8 * cLo p c + 5))) = 0
    rw [if_neg (not_disjoint_iff.2 ⟨y + dir d, by rw [rem, rem1]; split_ifs <;> simp [*], by simp [sy_zero, k]⟩)]; /-> ⊢ … • (Par (p + cS p c % 2)) (0 * (tr y) (pendv (8 * cLo p c + 5))) = 0 -/ simp
  --> g : ¬(cN p c = 1 ∧ 0 < ∑ x ∈ range 4, if x = cS p c / 2 then 0 else Bit (Lands (cLo p c)) x * Bit (ptn S y) x)
  --> ⊢ CMass i / 4 = 0 ∧ cK p S y c = 0 ∨ CMass i / 4 ≠ 0 ∧ Sp (Row (cS p c) (ptn S y)) (cLo p c) (cN p c) (CMass i) ∧ …
  by_cases g : CMass i / 4 = 0
  --> g : CMass i / 4 = 0
  · exact .inl ⟨g, by rw [cK, ks_zero (s.1 ▸ g), map_zero]⟩
  --> g : ¬CMass i / 4 = 0
  exact .inr ⟨g, s, card_rem h fun _ e => g (s.1.trans (e ▸ z))⟩
lemma mvs_class (hp : p < 2) (y) : mvs (38 + p) S y = ∑ c ∈ range (512), cK p S y c := by
  simp only [cK, mvs, rowK, ks, map_sum, show (38 + p) % 2 = p from ω]
  --> ⊢ ∑ sl ∈ range 10, ∑ x ∈ range (Rbeg ((38 + p) * 10 + sl + 1) - Rbeg ((38 + p) * 10 + sl)), (op (p + sl % 2) (rem S y sl) y) (kv (Kap (Row sl (ptn S y) * NI + (Rbeg ((38 + p) * 10 + sl) + x))) • iv (Rbeg ((38 + p) * 10 + sl) + x)) = ∑ c ∈ range 512, ∑ x ∈ range (cN p c), (op (p + cS p c % 2) (rem S y (cS p c)) y) (kv (Kap (Row (cS p c) (ptn S y) * NI + (cLo p c + x))) • iv (cLo p c + x))
  exact class_sum hp fun sl it => op (p + sl % 2) (rem S y sl) y (kv (Kap (Row sl (ptn S y) * NI + it)) • iv it)
lemma KerR_le (hp : p < 2) (pat) (h : pat < 16) : ∑ sl ∈ range (10), ‖KerR sE (38 + p) sl (Row sl pat)‖ ≤ if p = 0 then 2.010001 else 1.654001 := by
  have a := (KerR_err (t := 38 + p) ω (Row · pat)).trans (terr_le ω)
  --> a : ∑ sl ∈ range 10, ‖KerR sE (38 + p) sl (Row sl pat) - 4611686018427387904⁻¹ • rowK ((38 + p) * 10 + sl) (Row sl pat)‖ ≤ 1 / 35184372088832
  have b := f_CMass (16 * p + pat) ω
  --> b : ↑(∑ c ∈ range 512, CMass (512 * (16 * p + pat) + c) / 4) / 4611686018427387904 ≤ if 16 * p + pat < 16 then 2.01 else 1.654
  have c := class_sum hp fun sl it => KMag (Row sl pat * NI + it)
  --> c : ∑ sl ∈ range 10, ∑ i ∈ range (Rbeg ((38 + p) * 10 + sl + 1) - Rbeg ((38 + p) * 10 + sl)), KMag (Row sl pat * NI + (Rbeg ((38 + p) * 10 + sl) + i)) = ∑ c ∈ range 512, ∑ i ∈ range (cN p c), KMag (Row (cS p c) pat * NI + (cLo p c + i))
  simp only [← add_assoc, ← km.eq_1] at c
  --> c : ∑ x ∈ range 10, km (Row x pat) (Rbeg ((38 + p) * 10 + x)) (Rbeg ((38 + p) * 10 + x + 1) - Rbeg ((38 + p) * 10 + x)) = ∑ x ∈ range 512, km (Row (cS p x) pat) (cLo p x) (cN p x)
  rw [sumc fun c g => (CMass_eq hp h g).1.1, ← c, Nat.cast_sum] at b
  --> b : (∑ x ∈ range 10, ↑(km (Row x pat) (Rbeg ((38 + p) * 10 + x)) (Rbeg ((38 + p) * 10 + x + 1) - Rbeg ((38 + p) * 10 + x)))) / 4611686018427387904 ≤ …
  grw [← norm_ks] at b
  --> b : (∑ x ∈ range 10, ‖ks (Row x pat) (Rbeg ((38 + p) * 10 + x)) …‖) / 4611686018427387904 ≤ …
  grw [← norm_sub_norm_le] at a
  --> a : ∑ sl ∈ range 10, (‖KerR sE (38 + p) sl (Row sl pat)‖ - ‖…‖) ≤ 1 / 35184372088832
  simp only [sum_sub_distrib, norm_smul, ← mul_sum, norm_inv, Real.norm_ofNat, rowK, show 16 * p + pat < 16 ↔ p = 0 from ω[h]] at a b
  --> a : ∑ x ∈ range 10, ‖KerR sE (38 + p) x (Row x pat)‖ - 4611686018427387904⁻¹ * ∑ i ∈ range 10, ‖ks (Row i pat) (Rbeg ((38 + p) * 10 + i)) (Rbeg ((38 + p) * 10 + i + 1) - Rbeg ((38 + p) * 10 + i))‖ ≤ 1 / 35184372088832
  --> b : … ≤ if p = 0 then 2.01 else 1.654
  split_ifs at b ⊢ <;> linarith
def Di (k : ℕ) := if k < 2 then 0 else (Dk k)⁻¹
omit [Big] [OK] [Env] in
lemma Dk_ge (h : 2 ≤ k) : (if k % 2 = 0 then 523 / 256 else 1.67963) * k ≤ Dk k ∧ 1.67963 * k ≤ Dk k ∧ 0 < Dk k ∧ Dk k ≤ 3 * k := by
  have := GapN_ok.2.2
  --> this : 1 ≤ Δ ∧ Δ ≤ 1.09
  have a : 2 + k % 2 ≤ k := ω
  obtain g | g := k.mod_two_eq_zero_or_one <;> rw [g] at a <;> rify at a <;> simp only [Dk, g, if_true, one_ne_zero, if_false] <;> push_cast <;> refine ⟨?_, ?_, ?_, ?_⟩ <;> linarith
def MM := ∑ p ∈ range (2), KK sE (38 + p) ∘ₗ Par p ∘ₗ dg Di
pace
lemma MM_mon : MM (mon S) = Di #S • KK sE (38 + #S % 2) (mon S) := by
  obtain g | g := (#S).mod_two_eq_zero_or_one <;> simp [MM, sum_range_succ, sum_range_zero, g]
lemma norm_KK (hp : p < 2) : ‖KK sE (38 + p) (mon S)‖ ≤ (if p = 0 then 2.010001 else 1.654001) * #S := by
  rw [KK, LinearMap.sum_apply]
  --> ⊢ ‖∑ d ∈ range 2, (Par ((38 + p) % 2 + d) ∘ₗ Kop (uv sE (38 + p)) d) (mon S)‖ ≤ …
  refine (norm_sum_le_of_le _ fun e _ => ?_).trans (norm_Kop (KerR_le hp))
  --> e : ℕ;  x✝ : e ∈ range 2
  --> ⊢ ‖(Par ((38 + p) % 2 + e) ∘ₗ Kop (uv sE (38 + p)) e) (mon S)‖ ≤ ‖if (38 + p) % 2 + e < 2 then (Kop (uv sE (38 + p)) e) (mon S) else 0‖
  split_ifs; /-> h✝ : (38 + p) % 2 + e < 2  ⊢ ‖(Par ((38 + p) % 2 + e) ∘ₗ Kop (uv sE (38 + p)) e) (mon S)‖ ≤ ‖(Kop (uv sE (38 + p)) e) (mon S)‖ -/ exacts [norm_Par, (congr_arg _ (Par_big ω)).le]
lemma norm_MM_mon (S) : ‖MM (mon S)‖ ≤ if #S % 2 = 0 then 0.984 else 0.98475 := by
  rw [MM_mon, Di]
  --> ⊢ ‖(if #S < 2 then 0 else (Dk #S)⁻¹) • (KK sE (38 + #S % 2)) (mon S)‖ ≤ if #S % 2 = 0 then 0.984 else 0.98475
  by_cases h : #S < 2
  --> h : #S < 2
  · simp [h]; /-> ⊢ 0 ≤ if #S % 2 = 0 then 0.984 else 0.98475 -/ positivity
  --> h : ¬#S < 2
  obtain ⟨a, -, b, -⟩ := Dk_ge (not_lt.1 h)
  --> a : (if #S % 2 = 0 then 523 / 256 else 1.67963) * ↑(#S) ≤ Dk #S;  b : 0 < Dk #S
  grw [if_neg h, norm_smul, norm_KK ω, norm_inv, Real.norm_of_nonneg b.le, inv_mul_le_iff₀ b]
  --> ⊢ (if #S % 2 = 0 then 2.010001 else 1.654001) * ↑(#S) ≤ Dk #S * if #S % 2 = 0 then 0.984 else 0.98475
  split_ifs at a ⊢ <;> linarith
pace
lemma norm_MM (a) : ‖MM a‖ ≤ 0.98475 * ‖a‖ := norm_lin1 _ (fun S => (norm_MM_mon S).trans (by split_ifs <;> norm_num)) a
lemma MM_inj : Function.Injective (1 - MM :) := (injective_iff_map_eq_zero _).2 fun a h =>
  norm_le_zero_iff.1 (by have h : a = MM a := sub_eq_zero.1 h; /-> ⊢ ‖a‖ ≤ 0 -/ linarith [norm_MM a, congr(‖$h‖)])
def GR := (LinearEquiv.ofInjectiveEndo _ MM_inj).symm.toLinearMap
lemma GR_eq (a) : GR a = a + GR (MM a) ∧ GR a = a + MM (GR a) := by
  simp only [← sub_eq_iff_eq_add, ← map_sub]
  --> ⊢ GR (a - MM a) = a ∧ GR a - MM (GR a) = a
  exact ⟨(LinearEquiv.ofInjectiveEndo _ MM_inj).symm_apply_apply a, (LinearEquiv.ofInjectiveEndo _ MM_inj).apply_symm_apply a⟩
attribute [irreducible] GR MM

pace
lemma Wt_big (h : 48 ≤ i) : Wt i = 64 := by rw [Wt_d, if_neg ω]
lemma Wt_anti (h : k ≤ n) : Wt (2 * n + e) ≤ Wt (2 * k + e) := by
  refine antitone_nat_of_succ_le (f := fun n => Wt (2 * n + e)) (fun n => ?_) h
  --> h : k ≤ n✝  ⊢ Wt (2 * (n + 1) + e) ≤ Wt (2 * n + e)
  rw [show 2 * (n + 1) + e = 2 * n + e + 2 from ω]
  --> ⊢ Wt (2 * n + e + 2) ≤ Wt (2 * n + e)
  by_cases h : 2 * n + e < 48
  --> h : 2 * n + e < 48
  exacts [(f_Wt.2 _ h).1, by rw [Wt_big ω, Wt_big ω]]
lemma Wt_range (i) : 64 ≤ Wt i ∧ Wt i ≤ 1024 :=
  ⟨by simpa [Wt_big] using Wt_anti (k := 0) (n := 24) (e := i), ω[fun h => (f_Wt.2 i h).2, Wt_big (i := i)]⟩
def WW (nest i : ℕ) := if nest = 0 then Wt i else 64 * nest
pace
lemma WW_anti (h : k ≤ n) : WW nest (2 * n + e) ≤ WW nest (2 * k + e) := by unfold WW; split_ifs; /-> h✝ : nest = 0  ⊢ Wt (2 * n + e) ≤ Wt (2 * k + e) -/ exacts [Wt_anti h, le_rfl]
lemma WW_eq (nest k e) : Wt (2 * (k + 24 * min nest 1) + e) * max nest 1 = WW nest (2 * k + e) := by
  cases nest <;> simp [WW]; /-> ⊢ Wt (2 * (k + 24) + e) = 64 -/ exact Wt_big ω
def Bd (Φ : B →ₗ[ℝ] ℝ) (nest : ℕ) := ∀ S, |Φ (mon S)| ≤ WW nest (2 * #S + #S % 2) / 1024
lemma Bd.par (h : Bd Φ nest) (a) : |Φ (Par e (mon S * a))| ≤ WW nest (2 * #S + e) / 1024 * ‖a‖ := by
  refine norm_lin1 (Φ ∘ₗ Par e ∘ₗ .mulLeft ℝ (mon S)) (fun T => ?_) a
  --> T : Finset Λ
  --> ⊢ ‖(Φ ∘ₗ Par e ∘ₗ LinearMap.mulLeft ℝ (mon S)) (mon T)‖ ≤ ↑(WW nest (2 * #S + e)) / 1024
  by_cases g : Disjoint S T <;> by_cases k : #(S ∪ T) % 2 = e <;> simp [mon_mul, g, k, -card_union_of_disjoint] <;> try positivity
  --> g : Disjoint S T;  k : #(S ∪ T) % 2 = e  ⊢ |Φ (mon (S ∪ T))| ≤ ↑(WW nest (2 * #S + e)) / 1024
  grw [h _, k, WW_anti (card_le_card subset_union_left)]
pace
lemma Bd.op (h : Bd Φ nest) (g : ‖A‖ ≤ 1) (y) : |Φ (op e S y (mon C * A))| ≤ WW nest (2 * (#S + #C) + e) / 1024 := by
  rw [op_ap, map_mul (tr y), mv_mon, ← mul_assoc, mon_mul]; split_ifs with k
  --> k : Disjoint S (image (⇑(sy y 0)) C)
  --> ⊢ |Φ ((Par e) (mon (S ∪ image (⇑(sy y 0)) C) * (tr y) A))| ≤ ↑(WW nest (2 * (#S + #C) + e)) / 1024
  · grw [h.par, norm_mv, g]; /-> ⊢ ↑(WW nest (2 * #(S ∪ image (⇑(sy y 0)) C) + e)) / 1024 * 1 ≤ ↑(WW nest (2 * (#S + #C) + e)) / 1024 -/ simp [k]
  --> k : ¬Disjoint S (image (⇑(sy y 0)) C)
  --> ⊢ |Φ ((Par e) (0 * (tr y) A))| ≤ ↑(WW nest (2 * (#S + #C) + e)) / 1024
  simp; /-> ⊢ 0 ≤ ↑(WW nest (2 * (#S + #C) + e)) / 1024 -/ positivity
lemma Bd.op1 (h : Bd Φ nest) (g : ‖A‖ ≤ 1) (y) : |Φ (Numerics.op e S y A)| ≤ WW nest (2 * #S + e) / 1024 := by simpa using h.op (C := ∅) g y
def Aft (nest k e lo n : ℕ) := WW nest (2 * (k + if n < 2 then Item (8 * lo) % 16 else 0) + e)
lemma Aft_ge (h : i < n) : WW nest (2 * (k + Item (8 * (lo + i)) % 16) + e) ≤ Aft nest k e lo n := WW_anti (by
  --> ⊢ (k + if n < 2 then Item (8 * lo) % 16 else 0) ≤ k + Item (8 * (lo + i)) % 16
  split_ifs; /-> h✝ : n < 2  ⊢ k + Item (8 * lo) % 16 ≤ k + Item (8 * (lo + i)) % 16 -/ exacts [by rw [show lo + i = lo from ω], ω])
pace
lemma Bd.ks (h : Bd Φ nest) (y) : |Φ (Numerics.op e S y (ks row lo n))| ≤ km row lo n * (Aft nest #S e lo n / 1024) := by
  simp only [Numerics.ks, km, map_sum, Nat.cast_sum, sum_mul]
  --> ⊢ |∑ x ∈ range n, Φ ((Numerics.op e S y) (kv (Kap (row * NI + (lo + x))) • iv (lo + x)))| ≤ ∑ i ∈ range n, ↑(KMag (row * NI + lo + i)) * (↑(Aft nest (#S) e lo n) / 1024)
  refine (abs_sum_le_sum_abs _ _).trans (suml fun i hi => ?_)
  --> i : ℕ;  hi : i < n  ⊢ |Φ ((Numerics.op e S y) (kv (Kap (row * NI + (lo + i))) • iv (lo + i)))| ≤ …
  grw [map_smul, map_smul, abs_smul, iv, (Item_good _).1.mon, h.op norm_pendv, (Item_good _).1.2.card, Aft_ge hi]
  --> ⊢ |kv (Kap (row * NI + (lo + i)))| • (↑(Aft nest (#S) e lo n) / 1024) ≤ …
  simp [kv, KMag_d, add_assoc]
def pcnt (t c : ℕ) := «Prop» (8192 * c + t) % 4294967296
def need (nest k pat : ℕ) := Need (16 * (k + 24 * min nest 1) + pat) * max nest 1
lemma need_ok (h2 : 2 ≤ k) (hk : k ≤ 28) (h : pat < 16) (hc : c < 512) (nest) :
    COpen (512 * (16 * (k % 2) + pat) + c) / 4 * Aft nest (Left k (cS (k % 2) c)) (k % 2 + cS (k % 2) c % 2) (cLo (k % 2) c) (cN (k % 2) c) ≤
    pcnt (256 * (16 * (k % 2) + pat) + (225 + (k + 24 * min nest 1) / 2)) c * need nest k pat * 68719476736 := by
  have e (s) : Left k s + 24 * min nest 1 = Left (k + 24 * min nest 1) s := by simp only [Left_d]; /-> ⊢ (k - if s < 8 then 2 else 1) + 24 * min nest 1 = k + 24 * min nest 1 - if s < 8 then 2 else 1 -/ split_ifs <;> omega
  rw [Aft, ← WW_eq, need, add_right_comm (Left _ _), e, pcnt]; clear e
  --> ⊢ … * (Wt (2 * (Left (k + 24 * min nest 1) (cS (k % 2) c) + if cN (k % 2) c < 2 then Item (8 * cLo (k % 2) c) % 16 else 0) + (k % 2 + cS (k % 2) c % 2)) * max nest 1) ≤ «Prop» (8192 * c + …) % 4294967296 * (Need (16 * (k + 24 * min nest 1) + pat) * max nest 1) * 68719476736
  generalize e : k + 24 * min nest 1 = kk
  --> kk : ℕ;  e : k + 24 * min nest 1 = kk
  --> ⊢ … * (Wt (2 * (Left kk (cS (k % 2) c) + …) + (k % 2 + cS (k % 2) c % 2)) * max nest 1) ≤ «Prop» (8192 * c + (256 * (16 * (k % 2) + pat) + (225 + kk / 2))) % 4294967296 * (Need (16 * kk + pat) * max nest 1) * 68719476736
  obtain ⟨i, hi⟩ : ∃ i, i = 512 * (16 * kk + pat) + c := ⟨_, rfl⟩
  have a := f_Need i ω
  --> a : ↑(COpen (i % 16384) / 4) * ↑(CAfter (i / 8192 * 512 + i % 512)) ≤ ↑(«Prop» (8192 * (i % 512) + (i / 512 % 32 * 256 + 225 + i / 16384)) % 4294967296 * Need (i / 512)) * 68719476736
  have b : i % 16384 = 512 * (16 * (kk % 2) + pat) + c ∧ i / 8192 = kk ∧ i % 512 = c ∧ i / 512 = 16 * kk + pat ∧ (16 * kk + pat) % 32 * 256 + 225 + i / 16384 = 256 * (16 * (kk % 2) + pat) + (225 + kk / 2) ∧
      (kk * 512 + c) / 512 = kk ∧ (kk * 512 + c) % 1024 = 512 * (kk % 2) + c := by keeping [hi, hc, h]; exact ⟨ω, ω, ω, ω, ω, ω, ω⟩
  simp only [b, CAfter_d, show kk % 2 = k % 2 from ω[e]] at a
  rw [← cLo, ← cN, ← cS] at a
  --> a : ↑(COpen (512 * (16 * (k % 2) + pat) + c) / 4) * ↑(Wt (2 * (Left kk (cS (k % 2) c) + if cN (k % 2) c < 2 then Item (8 * cLo (k % 2) c) % 16 else 0) + (k % 2 + cS (k % 2) c % 2))) ≤ ↑(«Prop» (8192 * c + (256 * (16 * (k % 2) + pat) + (225 + kk / 2))) % 4294967296 * Need (16 * kk + pat)) * 68719476736
  rw [← Nat.cast_le (α := ℝ)]; simp only [Nat.cast_mul, Nat.cast_ofNat] at a ⊢
  --> a : … ≤ ↑(… % 4294967296) * ↑(Need (16 * kk + pat)) * 68719476736
  --> ⊢ ↑(… / 4) * (↑(Wt …) * ↑(max nest 1)) ≤ ↑(… % 4294967296) * (↑(Need (16 * kk + pat)) * ↑(max nest 1)) * 68719476736
  linear_combination a * ((max nest 1 : ℕ) : ℝ)
lemma Bd.cls (h : Bd Φ nest) {y} (hy : y ∈ S) (hp : p < 2) (hc : c < 512) :
    |Φ (cK p S y c)| ≤ (COpen (512 * (16 * p + ptn S y) + c) / 4 * Aft nest (Left #S (cS p c)) (p + cS p c % 2) (cLo p c) (cN p c) : ℕ) / 1024 := by
  obtain e | ⟨-, s, e⟩ := COpen_eq hy hp hc rfl
  --> e : COpen (512 * (16 * p + ptn S y) + c) / 4 = 0 ∧ cK p S y c = 0
  · simp [e]
  --> s : Sp (Row (cS p c) (ptn S y)) (cLo p c) (cN p c) (COpen (512 * (16 * p + ptn S y) + c))
  --> e : #(rem S y (cS p c)) = Left (#S) (cS p c)
  exact (h.ks y).trans (by simp [e, s.1, mul_div])
pace
lemma Bd.mvs (h : Bd Φ nest) (h2 : 2 ≤ #S) (hk : #S ≤ 28) {y} (hy : y ∈ S) : |Φ (mvs (38 + #S % 2) S y)| ≤ need nest #S (ptn S y) * 4398046511104 := by
  have p := ptn_lt S y
  --> p : ptn S y < 16
  have q := (#S).mod_lt two_pos
  --> q : #S % 2 < 2
  have a := suml fun c hc => need_ok h2 hk p hc nest
  --> a : ∑ i ∈ range 512, COpen (512 * (16 * (#S % 2) + ptn S y) + i) / 4 * Aft nest (Left (#S) (cS (#S % 2) i)) (#S % 2 + cS (#S % 2) i % 2) (cLo (#S % 2) i) (cN (#S % 2) i) ≤ ∑ i ∈ range 512, pcnt (256 * (16 * (#S % 2) + ptn S y) + (225 + (#S + 24 * min nest 1) / 2)) i * need nest (#S) (ptn S y) * 68719476736
  rw [← sum_mul, ← sum_mul] at a; unfold pcnt at a
  --> a : … ≤ (∑ i ∈ range 512, «Prop» (8192 * i + …) % 4294967296) * need nest (#S) (ptn S y) * 68719476736
  rw [(f_Prop _ ω[p, hk]).1, ← Nat.cast_le (α := ℝ), Nat.cast_sum] at a
  --> a : ∑ x ∈ range 512, ↑(COpen (512 * (16 * (#S % 2) + ptn S y) + x) / 4 * Aft nest (Left (#S) (cS (#S % 2) x)) (#S % 2 + cS (#S % 2) x % 2) (cLo (#S % 2) x) (cN (#S % 2) x)) ≤ ↑(65536 * need nest (#S) (ptn S y) * 68719476736)
  rw [mvs_class q, map_sum]
  --> ⊢ |∑ x ∈ range 512, Φ (cK (#S % 2) S y x)| ≤ ↑(need nest (#S) (ptn S y)) * 4398046511104
  refine le_trans ?_ ((div_le_div_of_nonneg_right a (c := 1024) pos!).trans (by push_cast; /-> ⊢ 65536 * ↑(need nest (#S) (ptn S y)) * 68719476736 / 1024 ≤ ↑(need nest (#S) (ptn S y)) * 4398046511104 -/ linarith))
  --> ⊢ … ≤ (∑ x ∈ range 512, ↑(COpen (512 * (16 * (#S % 2) + ptn S y) + x) / 4 * Aft nest (Left (#S) (cS (#S % 2) x)) (#S % 2 + cS (#S % 2) x % 2) (cLo (#S % 2) x) (cN (#S % 2) x))) / 1024
  rw [sum_div]
  --> ⊢ … ≤ ∑ i ∈ range 512, ↑(COpen (512 * (16 * (#S % 2) + ptn S y) + i) / 4 * Aft nest (Left (#S) (cS (#S % 2) i)) (#S % 2 + cS (#S % 2) i % 2) (cLo (#S % 2) i) (cN (#S % 2) i)) / 1024
  exact (abs_sum_le_sum_abs _ _).trans (suml fun c => h.cls hy q)
omit [OK] [Env] in
lemma rows_le (hk : #S ≤ 28) (hd : d < 4) (f : Λ → ZMod Big.L) (hf : ∀ y, f (y + dir d) = f y) : #(S.image f) ≤ ∑ y ∈ S, (1 - Bit (ptn S y) d) := by
  trans #{y ∈ S | y + dir d ∉ S}; swap
  --> ⊢ #({y ∈ S | y + dir d ∉ S}) ≤ ∑ y ∈ S, (1 - Bit (ptn S y) d)
  · rw [card_filter]; gcongr; rw [Bit_ptn hd]; /-> i : Λ;  a✝ : i ∈ S  ⊢ (if i + dir d ∉ S then 1 else 0) ≤ 1 - if i + dir d ∈ S then 1 else 0 -/ split_ifs <;> rfl
  --> ⊢ #(image f S) ≤ #({y ∈ S | y + dir d ∉ S})
  refine card_le_card_of_surjOn f fun _ h => ?_
  --> x✝ : ZMod Big.L;  h : x✝ ∈ ↑(image f S)  ⊢ x✝ ∈ f '' ↑({y ∈ S | y + dir d ∉ S})
  obtain ⟨y, hy, rfl⟩ := mem_image.1 h
  --> y : Λ;  hy : y ∈ S;  h : f y ∈ ↑(image f S)  ⊢ f y ∈ f '' ↑({y ∈ S | y + dir d ∉ S})
  by_contra g
  --> g : f y ∉ f '' ↑({y ∈ S | y + dir d ∉ S})  ⊢ False
  have this (n : ℕ) : y + n • dir d ∈ S ∧ f (y + n • dir d) = f y := by
    induction' n with n i
    --> ⊢ y + 0 • dir d ∈ S ∧ f (y + 0 • dir d) = f y
    · simpa
    --> i : y + n • dir d ∈ S ∧ f (y + n • dir d) = f y
    --> ⊢ y + (n + 1) • dir d ∈ S ∧ f (y + (n + 1) • dir d) = f y
    rw [succ_nsmul, ← add_assoc, hf]
    --> ⊢ y + n • dir d + dir d ∈ S ∧ f (y + n • dir d) = f y
    exact ⟨by_contra fun k => g ⟨_, mem_filter.2 ⟨i.1, k⟩, i.2⟩, i.2⟩
  obtain ⟨i, hi, j, hj, n, e⟩ := exists_ne_map_eq_of_card_lt_of_maps_to (s := range Big.L) (t := S) (by rw [card_range]; om [hk, Big.hL]) fun n _ => (this n).1
  --> i : ℕ;  hi : i ∈ range Big.L;  j : ℕ;  hj : j ∈ range Big.L;  n : i ≠ j
  --> e : y + i • dir d = y + j • dir d
  rw [mem_range] at hi hj
  --> hi : i < Big.L;  hj : j < Big.L
  unfold dir at e
  --> e : (y + i • if d = 0 then (1, 0) else if d = 1 then (0, 1) else if d = 2 then (-1, 0) else (0, -1)) = y + j • if d = 0 then (1, 0) else if d = 1 then (0, 1) else if d = 2 then (-1, 0) else (0, -1)
  split_ifs at e <;> simp [ZMod.natCast_eq_natCast_iff', Nat.mod_eq_of_lt, hi, hj, n] at e
lemma need_sum (h2 : 2 ≤ #S) (hk : #S ≤ 28) (nest) : ∑ y ∈ S, (need nest #S (ptn S y) : ℝ) ≤ (if nest = 0 then 1020 else 1000) * WW nest (2 * #S + #S % 2) * Dk #S := by
  have c := (card_le_card (subset_product (s := S))).trans ((card_product _ _).trans (mul_comm _ _)).le
  --> c : #S ≤ #(image Prod.snd S) * #(image Prod.fst S)
  have r1 := (card_image_le (f := Prod.fst)).trans hk
  --> r1 : #(image Prod.fst S) ≤ 28
  have r2 := (card_image_le (f := Prod.snd)).trans hk
  --> r2 : #(image Prod.snd S) ≤ 28
  have a := f_Fits (2048 * #S + 1024 * min nest 1 + 32 * #(S.image Prod.snd) + #(S.image Prod.fst)) ω
  --> a : Fits ((2048 * #S + 1024 * min nest 1 + 32 * #(image Prod.snd S) + #(image Prod.fst S)) / 2048) ((2048 * #S + 1024 * min nest 1 + 32 * #(image Prod.snd S) + #(image Prod.fst S)) / 1024 % 2) ((2048 * #S + 1024 * min nest 1 + 32 * #(image Prod.snd S) + #(image Prod.fst S)) / 32 % 32) ((2048 * #S + 1024 * min nest 1 + 32 * #(image Prod.snd S) + #(image Prod.fst S)) % 32) = 1
  replace a : Fits #S (min nest 1) #(S.image Prod.snd) #(S.image Prod.fst) = 1 := .trans congr(Fits $(ω) $(ω) $(ω) $(ω)) a
  simp only [Fits_d, ite_eq_left_iff, zero_ne_one, imp_false, not_not, h2.not_gt, c.not_gt, false_or] at a
  --> a : ↑(#S * Top (#S + 24 * min nest 1)) ≤ ↑(2 * #(image Prod.snd S) * Lack (#S + 24 * min nest 1) 0 + 2 * #(image Prod.fst S) * Lack (#S + 24 * min nest 1) 1) + ↑((1020 - 20 * min nest 1) * Wt (2 * (#S + 24 * min nest 1) + #S % 2)) * (523 / 256 * ↑(#S) - ↑(#S % 2) * 1.09)
  simp only [need, ← WW_eq, Nat.cast_mul, ← sum_mul]
  --> ⊢ (∑ i ∈ S, ↑(Need (16 * (#S + 24 * min nest 1) + ptn S i))) * ↑(max nest 1) ≤ (if nest = 0 then 1020 else 1000) * (↑(Wt (2 * (#S + 24 * min nest 1) + #S % 2)) * ↑(max nest 1)) * Dk #S
  generalize e : #S + 24 * min nest 1 = kk at a
  --> kk : ℕ;  e : #S + 24 * min nest 1 = kk
  --> a : ↑(#S * Top kk) ≤ ↑(2 * #(image Prod.snd S) * Lack kk 0 + 2 * #(image Prod.fst S) * Lack kk 1) + ↑((1020 - 20 * min nest 1) * Wt (2 * kk + #S % 2)) * …
  --> ⊢ (∑ i ∈ S, ↑(Need (16 * kk + ptn S i))) * ↑(max nest 1) ≤ (if nest = 0 then 1020 else 1000) * (↑(Wt (2 * kk + #S % 2)) * ↑(max nest 1)) * Dk #S
  have b : ∑ y ∈ S, (Need (16 * kk + ptn S y) + Lack kk 0 * (1 - Bit (ptn S y) 0) + Lack kk 1 * (1 - Bit (ptn S y) 1) + Lack kk 0 * (1 - Bit (ptn S y) 2) + Lack kk 1 * (1 - Bit (ptn S y) 3)) ≤ #S * Top kk := sum_le_card_nsmul _ _ _ fun y _ => by
    --> y : Λ;  x✝ : y ∈ S
    --> ⊢ Need (16 * kk + ptn S y) + Lack kk 0 * (1 - Bit (ptn S y) 0) + Lack kk 1 * (1 - Bit (ptn S y) 1) + Lack kk 0 * (1 - Bit (ptn S y) 2) + Lack kk 1 * (1 - Bit (ptn S y) 3) ≤ Top kk
    have p := ptn_lt S y
    --> p : ptn S y < 16
    have := (f_Top (16 * kk + ptn S y) ω).2.2
    --> this : Need (16 * kk + ptn S y) + Lack ((16 * kk + ptn S y) / 16) 0 * (2 - Bit ((16 * kk + ptn S y) % 16) 0 - Bit ((16 * kk + ptn S y) % 16) 2) + Lack ((16 * kk + ptn S y) / 16) 1 * (2 - Bit ((16 * kk + ptn S y) % 16) 1 - Bit ((16 * kk + ptn S y) % 16) 3) ≤ Top ((16 * kk + ptn S y) / 16)
    simp (disch := decide) only [show (16 * kk + ptn S y) / 16 = kk ∧ (16 * kk + ptn S y) % 16 = ptn S y from ω[p], Bit_ptn] at this ⊢
    --> this : Need (16 * kk + ptn S y) + Lack kk 0 * ((2 - if y + dir 0 ∈ S then 1 else 0) - if y + dir 2 ∈ S then 1 else 0) + Lack kk 1 * ((2 - if y + dir 1 ∈ S then 1 else 0) - if y + dir 3 ∈ S then 1 else 0) ≤ Top kk
    --> ⊢ Need (16 * kk + ptn S y) + Lack kk 0 * (1 - if y + dir 0 ∈ S then 1 else 0) + Lack kk 1 * (1 - if y + dir 1 ∈ S then 1 else 0) + Lack kk 0 * (1 - if y + dir 2 ∈ S then 1 else 0) + Lack kk 1 * (1 - if y + dir 3 ∈ S then 1 else 0) ≤ Top kk
    clear * - this; split_ifs at this ⊢ <;> omega
  simp only [sum_add_distrib, ← mul_sum] at b
  --> b : ∑ x ∈ S, Need (16 * kk + ptn S x) + Lack kk 0 * ∑ i ∈ S, (1 - Bit (ptn S i) 0) + Lack kk 1 * ∑ i ∈ S, (1 - Bit (ptn S i) 1) + Lack kk 0 * ∑ i ∈ S, (1 - Bit (ptn S i) 2) + Lack kk 1 * ∑ i ∈ S, (1 - Bit (ptn S i) 3) ≤ #S * Top kk
  grw [← rows_le (d := 0) hk ω Prod.snd (by simp [dir]), ← rows_le (d := 1) hk ω Prod.fst (by simp [dir]), ← rows_le (d := 2) hk ω Prod.snd (by simp [dir]), ← rows_le (d := 3) hk ω Prod.fst (by simp [dir]), ← Nat.cast_le (α := ℝ)] at b
  --> b : ↑(∑ x ∈ S, Need (16 * kk + ptn S x) + Lack kk 0 * #(image Prod.snd S) + Lack kk 1 * #(image Prod.fst S) + Lack kk 0 * #(image Prod.snd S) + Lack kk 1 * #(image Prod.fst S)) ≤ ↑(#S * Top kk)
  rw [Nat.cast_mul (_ - _), show ((1020 - 20 * min nest 1 : ℕ) : ℝ) = if nest = 0 then 1020 else 1000 by cases nest <;> simp] at a
  --> a : ↑(#S * Top kk) ≤ … + (if nest = 0 then 1020 else 1000) * ↑(Wt (2 * kk + #S % 2)) * …
  grw [← GapN_ok.2.2.2] at a
  --> a : ↑(#S * Top kk) ≤ … + … * (523 / 256 * ↑(#S) - ↑(#S % 2) * Δ)
  push_cast at a b; rw [Dk]; /-> a : ↑(#S) * ↑(Top kk) ≤ 2 * ↑(#(image Prod.snd S)) * ↑(Lack kk 0) + 2 * ↑(#(image Prod.fst S)) * ↑(Lack kk 1) + …;  b : ∑ x ∈ S, ↑(Need (16 * kk + ptn S x)) + ↑(Lack kk 0) * ↑(#(image Prod.snd S)) + ↑(Lack kk 1) * ↑(#(image Prod.fst S)) + ↑(Lack kk 0) * ↑(#(image Prod.snd S)) + ↑(Lack kk 1) * ↑(#(image Prod.fst S)) ≤ ↑(#S) * ↑(Top kk)  ⊢ … ≤ … * (523 / 256 * ↑(#S) - ↑(#S % 2) * Δ) -/ linear_combination (a + b) * ((max nest 1 : ℕ) : ℝ)
lemma Bd.norm (h : Bd Φ nest) (g : nest ≤ 16) (a) : |Φ a| ≤ ‖a‖ := by
  have this (i) : WW nest i ≤ 1024 := by unfold WW; split_ifs; /-> h✝ : nest = 0  ⊢ Wt i ≤ 1024 -/ exacts [(Wt_range i).2, ω]
  simpa using norm_lin1 (c := 1) Φ (fun S => (h S).trans (by grw [this]; simp)) a
pace
lemma Bd.err (h : Bd Φ nest) (g : nest ≤ 16) (S) : |Φ (KK sE (38 + #S % 2) (mon S)) - (∑ y ∈ S, Φ (Numerics.mvs (38 + #S % 2) S y)) / 4611686018427387904| ≤ #S / 35184372088832 := by
  have := (h.norm g _).trans (KK_err (t := 38 + #S % 2) ω S)
  --> this : |Φ ((KK sE (38 + #S % 2)) (mon S) - 4611686018427387904⁻¹ • ∑ y ∈ S, Numerics.mvs (38 + #S % 2) S y)| ≤ ↑(#S) * terr (38 + #S % 2)
  grw [terr_le ω] at this
  --> this : … ≤ ↑(#S) * (1 / 35184372088832)
  simpa [div_eq_inv_mul, mul_comm] using this
lemma Bd.step (h : Bd Φ 0) (h2 : 2 ≤ #S) : |Φ (MM (mon S))| < Wt (2 * #S + #S % 2) / 1024 := by
  obtain ⟨a, a', b, -⟩ := Dk_ge h2
  --> a : (if #S % 2 = 0 then 523 / 256 else 1.67963) * ↑(#S) ≤ Dk #S;  a' : 1.67963 * ↑(#S) ≤ Dk #S
  --> b : 0 < Dk #S
  have e := h.err ω S
  --> e : |Φ ((KK sE (38 + #S % 2)) (mon S)) - (∑ y ∈ S, Φ (Numerics.mvs (38 + #S % 2) S y)) / 4611686018427387904| ≤ ↑(#S) / 35184372088832
  grw [← abs_sub_abs_le_abs_sub, abs_div, abs_sum_le_sum_abs, Nat.abs_ofNat] at e
  --> e : |Φ ((KK sE (38 + #S % 2)) (mon S))| - (∑ i ∈ S, |Φ (Numerics.mvs (38 + #S % 2) S i)|) / 4611686018427387904 ≤ ↑(#S) / 35184372088832
  rw [MM_mon, Di, if_neg ω, map_smul, smul_eq_mul, abs_mul, abs_inv, abs_of_pos b, inv_mul_lt_iff₀ b]
  --> ⊢ |Φ ((KK sE (38 + #S % 2)) (mon S))| < Dk #S * (↑(Wt (2 * #S + #S % 2)) / 1024)
  by_cases hk : #S ≤ 28
  --> hk : #S ≤ 28
  · have n := need_sum h2 hk 0
    --> n : ∑ y ∈ S, ↑(need 0 (#S) (ptn S y)) ≤ (if 0 = 0 then 1020 else 1000) * ↑(WW 0 (2 * #S + #S % 2)) * Dk #S
    have w := (Wt_range (2 * #S + #S % 2)).1
    --> w : 64 ≤ Wt (2 * #S + #S % 2)
    grw [sum_le_sum fun y => h.mvs h2 hk, ← sum_mul] at e
    --> e : |Φ ((KK sE (38 + #S % 2)) (mon S))| - (∑ i ∈ S, ↑(need 0 (#S) (ptn S i))) * 4398046511104 / 4611686018427387904 ≤ ↑(#S) / 35184372088832
    simp only [WW, if_true] at n; rify at w; /-> n : ∑ y ∈ S, ↑(need 0 (#S) (ptn S y)) ≤ 1020 * ↑(Wt (2 * #S + #S % 2)) * Dk #S;  w : 64 ≤ ↑(Wt (2 * #S + #S % 2)) -/ nlinarith
  --> hk : ¬#S ≤ 28
  have q := (#S).mod_lt two_pos
  --> q : #S % 2 < 2
  grw [sum_le_card_nsmul _ _ ((if #S % 2 = 0 then 2.01 else 1.654) * 288230376151711744 : ℝ), nsmul_eq_mul] at e
  --> e : |Φ ((KK sE (38 + #S % 2)) (mon S))| - ↑(#S) * ((if #S % 2 = 0 then 2.01 else 1.654) * 288230376151711744) / 4611686018427387904 ≤ ↑(#S) / 35184372088832
  · rw [Wt_big ω]; push_cast; /-> ⊢ |Φ ((KK sE (38 + #S % 2)) (mon S))| < Dk #S * (64 / 1024) -/ split_ifs at a e <;> linarith
  --> ⊢ ∀ x ∈ S, |Φ (Numerics.mvs (38 + #S % 2) S x)| ≤ (if #S % 2 = 0 then 2.01 else 1.654) * 288230376151711744
  intro y hy
  --> y : Λ;  hy : y ∈ S
  --> ⊢ |Φ (Numerics.mvs (38 + #S % 2) S y)| ≤ (if #S % 2 = 0 then 2.01 else 1.654) * 288230376151711744
  have p := ptn_lt S y
  --> p : ptn S y < 16
  have c := f_CMass (16 * (#S % 2) + ptn S y) ω
  --> c : ↑(∑ c ∈ range 512, CMass (512 * (16 * (#S % 2) + ptn S y) + c) / 4) / 4611686018427387904 ≤ if 16 * (#S % 2) + ptn S y < 16 then 2.01 else 1.654
  simp only [show 16 * (#S % 2) + ptn S y < 16 ↔ #S % 2 = 0 from ω[p]] at c
  --> c : … ≤ if #S % 2 = 0 then 2.01 else 1.654
  grw [← c, mvs_class q, map_sum, abs_sum_le_sum_abs, Nat.cast_sum, sum_div, sum_mul]
  --> ⊢ ∑ i ∈ range 512, |Φ (cK (#S % 2) S y i)| ≤ ∑ i ∈ range 512, ↑(CMass (512 * (16 * (#S % 2) + ptn S y) + i) / 4) / 4611686018427387904 * 288230376151711744
  refine suml fun c hc => (h.cls hy q hc).trans ?_
  --> c : ℕ;  hc : c < 512
  --> ⊢ ↑(COpen (512 * (16 * (#S % 2) + ptn S y) + c) / 4 * Aft 0 (Left (#S) (cS (#S % 2) c)) (#S % 2 + cS (#S % 2) c % 2) (cLo (#S % 2) c) (cN (#S % 2) c)) / 1024 ≤ ↑(CMass (512 * (16 * (#S % 2) + ptn S y) + c) / 4) / 4611686018427387904 * 288230376151711744
  have this (i) (h : i < 16384) : COpen i ≤ CMass i := by simp only [COpen_d]; /-> ⊢ (if Class (i / 8192 * 512 + i % 512) / 16777216 % 16777216 - Class (i / 8192 * 512 + i % 512) % 16777216 = 1 ∧ 0 < ∑ d ∈ range 4, if d = Class (i / 8192 * 512 + i % 512) / 281474976710656 / 2 then 0 else Bit (Lands (Class (i / 8192 * 512 + i % 512) % 16777216)) d * Bit (i / 512 % 16) d then 0 else CMass i) ≤ CMass i -/ split_ifs <;> simp
  grw [this _ ω[p, hc], Aft, WW, if_pos rfl, Wt_big (by rw [Left_d]; split_ifs <;> om [hk])]; push_cast; /-> ⊢ … * 64 / 1024 ≤ ↑(CMass (512 * (16 * (#S % 2) + ptn S y) + c) / 4) / 4611686018427387904 * 288230376151711744 -/ linarith


end Numerics
end
end

section -- G.Rules



noncomputable section
set_option autoImplicit false set_option maxHeartbeats 400000 set_option maxRecDepth 1500 open Finset
/-! What the walker promises, and rules for proving it. -/
open Chance
namespace Numerics
variable [Big] [OK]
variable {a b c d e g i j k l m n o p q r s t v w x y it lo cn kd kk row pat nest w0 w1 w2 w3 w4 w5 w6 u0 u1 u2 u3 u4 u5 u6 v0 v1 v2 v3 v4 v5 v6 c0 c1 c2 c3 c4 c5 c6 d0 d1 d2 d3 d4 d5 d6 z0 z1 z2 z3 z4 z5 z6 : ℕ} {S T C : Finset Λ} {pos fuel f f' bu N : ℕ} {G : Finset Λ → ℝ} {J J' : Finset ℕ} {I : Set ℕ} {X Y : ℝ} {F : ℕ → Draw → ℕ → ℕ} {E E' : Draw → ℕ → ℕ}
def pay (G : Finset Λ → ℝ) (o : ℕ → ℕ) := max 0 (o 0 - Sv (o 1) * G (wset (o 2) (o 3) (o 4) (o 5) (o 6) (o 7) (o 8) (o 9)))
def Ix (pos f fuel : ℕ) (J : Finset ℕ) := {i | 4 * pos ≤ i ∧ i < 4 * (pos + f) ∨ 4 * (pos + fuel) ≤ i ∧ i - 4 * (pos + fuel) ∈ J}
pace
lemma _root_.Tr.nn (h : Tr (pay G) I E X) : 0 ≤ X := h.nonneg fun _ => le_max_left _ _
lemma _root_.Tr.done (h : bu ≤ X) : Tr (pay G) I (fun _ s => if s = 0 then bu else 0) X := .pure (by simpa [pay])
lemma _root_.Tr.fail (h : 0 ≤ X) : Tr (pay G) I (fun _ _ => 0) X := .pure (by simpa [pay])
pace
lemma _root_.Tr.ite {p : Prop} [Decidable p] (h : p → Tr (pay G) I E X) (g : ¬p → Tr (pay G) I E' X) : Tr (pay G) I (fun d s => if p then E d s else E' d s) X := by
  split_ifs with k; /-> k : p  ⊢ Tr (pay G) I (fun d s => E d s) X -/ exacts [h k, g k]
def TrS (G : Finset Λ → ℝ) (I : Set ℕ) (n : ℕ) (F : ℕ → Draw → ℕ → ℕ) (X : ℝ) := ∃ c : ℕ → ℝ, (∀ r < n, Tr (pay G) I (F r) (c r)) ∧ ∑ r ∈ range (n), c r ≤ X
lemma _root_.Tr.draw (hn : n ≠ 0) (h : TrS G (Ix pos f fuel (J.erase j)) n F (n * X)) (hj : j ∈ J := by decide) (hf : f ≤ fuel := by om []) :
    Tr (pay G) (Ix pos f fuel J) (bnd (randint · (4 * (pos + fuel) + j) n) F) X := by
  obtain ⟨c, h, s⟩ := h
  --> c : ℕ → ℝ;  h : ∀ r < n, Tr (pay G) (Ix pos f fuel (J.erase j)) (F r) (c r)
  --> s : ∑ r ∈ range n, c r ≤ ↑n * X
  exact .node F c (.inr (by simpa)) hn (fun r k => (h r k).mono (by ix [hf]) le_rfl) s
lemma TrS.le (h : TrS G I n F X) (g : X ≤ Y) : TrS G I n F Y := h.imp fun _ h => ⟨h.1, h.2.trans g⟩
pace
lemma TrS.congr {F'} (h : TrS G I n F' X) (g : ∀ r < n, F r = F' r) : TrS G I n F X := h.imp fun _ h => ⟨fun r k => g r k ▸ h.1 r k, h.2⟩
lemma TrS.const (h : Tr (pay G) I E X) : TrS G I n (fun _ => E) (n * X) := ⟨_, fun _ _ => h, by simp⟩
lemma TrS.add (h : TrS G I n F X) (g : TrS G I m (F <| n + ·) Y) : TrS G I (n + m) F (X + Y) := by
  obtain ⟨c, h, s⟩ := h; obtain ⟨d, g, t⟩ := g
  --> c : ℕ → ℝ;  h : ∀ r < n, Tr (pay G) I (F r) (c r);  s : ∑ r ∈ range n, c r ≤ X;  d : ℕ → ℝ
  --> g : ∀ r < m, Tr (pay G) I ((fun x => F (n + x)) r) (d r);  t : ∑ r ∈ range m, d r ≤ Y
  refine ⟨fun r => if r < n then c r else d (r - n), fun r k => by gr [h r, g (r - n), k], ?_⟩
  --> ⊢ ∑ r ∈ range (n + m), (fun r => if r < n then c r else d (r - n)) r ≤ X + Y
  rw [sum_range_add, sumc fun _ h => if_pos h]; /-> ⊢ (∑ i ∈ range n, c i + ∑ x ∈ range m, if n + x < n then c (n + x) else d (n + x - n)) ≤ X + Y -/ simpa using add_le_add s t
pace
lemma TrS.sum {z : ℕ → ℕ} {c : ℕ → ℝ} (h : ∀ i < n, TrS G I (z i) (F <| ∑ j ∈ range (i), z j + ·) (c i)) : TrS G I (∑ i ∈ range (n), z i) F (∑ i ∈ range (n), c i) := by
  induction' n with n i
  --> h : ∀ i < 0, TrS G I (z i) (fun x => F (∑ j ∈ range i, z j + x)) (c i)
  --> ⊢ TrS G I (∑ i ∈ range 0, z i) F (∑ i ∈ range 0, c i)
  · exact ⟨0, by simp⟩
  --> i : (∀ i < n, TrS G I (z i) (fun x => F (∑ j ∈ range i, z j + x)) (c i)) → TrS G I (∑ i ∈ range n, z i) F (∑ i ∈ range n, c i)
  --> h : ∀ i < n + 1, TrS G I (z i) (fun x => F (∑ j ∈ range i, z j + x)) (c i)
  --> ⊢ TrS G I (∑ i ∈ range (n + 1), z i) F (∑ i ∈ range (n + 1), c i)
  simp only [sum_range_succ, sum_range_zero]; /-> ⊢ TrS G I (∑ i ∈ range n, z i + z n) F (∑ i ∈ range n, c i + c n) -/ exact (i fun i _ => h i ω).add (h n ω)
lemma TrS.split {z : ℕ → ℕ} {c : ℕ → ℝ} (hm : m ≠ 0) (h : ∀ i < n, ∀ p < z i, ∀ e : ℕ → ℕ, (∀ r, e r / m = ∑ j ∈ range (i), z j + p ∧ e r % m = r % m) → TrS G I m (F <| e ·) (m * c i)) :
    TrS G I ((∑ i ∈ range (n), z i) * m) F (m * ∑ i ∈ range (n), z i * c i) := by
  rw [sum_mul, mul_sum]
  --> ⊢ TrS G I (∑ i ∈ range n, z i * m) F (∑ i ∈ range n, ↑m * (↑(z i) * c i))
  refine .sum fun i hi => ?_
  --> i : ℕ;  hi : i < n
  --> ⊢ TrS G I (z i * m) (fun x => F (∑ j ∈ range i, z j * m + x)) (↑m * (↑(z i) * c i))
  have := TrS.sum (G := G) (I := I) (F := (F <| ∑ j ∈ range (i), z j * m + ·)) fun p hp =>
    (h i hi p hp (m * (∑ j ∈ range (i), z j + p) + · % m) (by simp [Nat.mul_add_div, Nat.pos_of_ne_zero hm])).congr fun r k => congr_arg F (by simp [Nat.mod_eq_of_lt k, ← sum_mul]; /-> p : ℕ;  hp : p < z i;  r : ℕ;  k : r < m  ⊢ (∑ i ∈ range i, z i) * m + (p * m + r) = m * (∑ i ∈ range i, z i + p) + r -/ ring)
  --> this : TrS G I (∑ i ∈ range (z i), m) (fun x => F (∑ j ∈ range i, z j * m + x)) (∑ i_1 ∈ range (z i), ↑m * c i)
  simpa [mul_left_comm] using this
lemma TrS.pick (P e z : ℕ → ℕ) {c : ℕ → ℝ} (h : ∀ i < m, Tr (pay G) I (F (e i)) (c i)) (h0 : ∀ r, F (P r) = (fun _ _ => 0) ∨ ∃ i < m, P r = e i)
    (hz : ∀ i < m, #{r ∈ range n | P r = e i} ≤ z i) : TrS G I n (F <| P ·) (∑ i ∈ range (m), z i * c i) := by
  have p (r i) (k : i ∈ range m) : 0 ≤ if P r = e i then c i else 0 := ite_nonneg (h i (mem_range.1 k)).nn le_rfl
  refine ⟨fun r => ∑ i ∈ range (m), if P r = e i then c i else 0, fun r _ => ?_, ?_⟩
  --> r : ℕ;  x✝ : r < n
  --> ⊢ Tr (pay G) I ((fun x => F (P x)) r) ((fun r => ∑ i ∈ range m, if P r = e i then c i else 0) r)
  · obtain k | ⟨i, hi, k⟩ := h0 r
    --> k : F (P r) = fun x x_1 => 0
    · simp only [k]; /-> ⊢ Tr (pay G) I (fun x x_1 => 0) (∑ i ∈ range m, if P r = e i then c i else 0) -/ exact .fail (sum_nonneg (p r))
    --> i : ℕ;  hi : i < m;  k : P r = e i
    exact .le (by simpa [k] using h i hi) (single_le_sum (p r) (mem_range.2 hi))
  --> ⊢ ∑ r ∈ range n, (fun r => ∑ i ∈ range m, if P r = e i then c i else 0) r ≤ ∑ i ∈ range m, ↑(z i) * c i
  rw [sum_comm]; refine suml fun i k => ?_
  --> i : ℕ;  k : i < m  ⊢ (∑ x ∈ range n, if P x = e i then c i else 0) ≤ ↑(z i) * c i
  have := (h i k).nn
  --> this : 0 ≤ c i
  grw [← sum_filter, sum_const, nsmul_eq_mul, hz i k]
pace
lemma card_window {P : ℕ → Prop} [DecidablePred P] (a) (h : ∀ r < n, P r → a ≤ r ∧ r < a + m) : #{r ∈ range n | P r} ≤ m :=
  (card_le_card (t := Ico a (a + m)) (by gr [h])).trans (by simp)
def Picks (P : ℕ → ℕ → ℕ → ℕ) (mag : ℕ → ℕ) := ∀ lo n, ∃ e a : ℕ → ℕ, ∀ r, P lo n r = if lo ≤ e r ∧ e r < lo + n ∧ a (e r) ≤ r ∧ r < a (e r) + mag (e r) then e r + 1 else 0
lemma KPicks : Picks KPick KMag := fun lo n => ⟨_, fun e => Gap (KCum lo) (KCum e), KPick_d lo n⟩ lemma FPicks : Picks FPick FMag := fun lo n => ⟨_, fun e => Gap (FCum lo) (FCum e), FPick_d lo n⟩ lemma TPicks : Picks TPick TMag := fun lo n => ⟨_, fun e => Gap (TCum lo) (TCum e), TPick_d lo n⟩ lemma UPicks : Picks UPick UMag := fun lo n => ⟨_, fun e => Gap (UCum lo) (UCum e), UPick_d lo n⟩
lemma Picks.tr {P mag} (hP : Picks P mag) (v : ℕ → ℝ) (hN : N = ∑ i ∈ range (n), mag (lo + i)) (h0 : F 0 = fun _ _ => 0)
    (h : ∀ i < n, Tr (pay G) (Ix pos fuel fuel (J.erase j)) (F (lo + i + 1)) (bu - v i)) (hX : X = (∑ i ∈ range (n), mag (lo + i) * v i) / N) (hj : j ∈ J := by decide) :
    Tr (pay G) (Ix pos fuel fuel J) (bnd (fun d => P lo n (randint d (4 * (pos + fuel) + j) N)) F) (bu - X) := by
  obtain ⟨e, a, hP⟩ := hP lo n
  --> e a : ℕ → ℕ
  --> hP : ∀ (r : ℕ), P lo n r = if lo ≤ e r ∧ e r < lo + n ∧ a (e r) ≤ r ∧ r < a (e r) + mag (e r) then e r + 1 else 0
  obtain rfl | z := eq_or_ne N 0
  --> hN : 0 = ∑ i ∈ range n, mag (lo + i);  hX : X = (∑ i ∈ range n, ↑(mag (lo + i)) * v i) / ↑0
  --> ⊢ Tr (pay G) (Ix pos fuel fuel J) (bnd (fun d => P lo n (randint d (4 * (pos + fuel) + j) 0)) F) (↑bu - X)
  · have this (r) : P lo n r = 0 := (hP r).trans (if_neg fun k => by have := le_sumr (mag <| lo + ·) (i := e r - lo) (n := n) ω; rw [Nat.add_sub_cancel' k.1] at this; /-> r : ℕ;  k : lo ≤ e r ∧ e r < lo + n ∧ a (e r) ≤ r ∧ r < a (e r) + mag (e r);  this : mag (e r) ≤ ∑ i ∈ range n, mag (lo + i)  ⊢ False -/ omega)
    unfold bnd; simp only [this, h0]; /-> ⊢ Tr (pay G) (Ix pos fuel fuel J) (fun d x => 0) (↑bu - X) -/ exact .fail (by simp [hX])
  --> z : N ≠ 0
  refine Tr.draw (F := (F <| P lo n ·)) z ((TrS.pick _ _ (mag <| lo + ·) h (fun r => ?_) fun i _ => card_window (a (lo + i)) fun r => by gr [hP r]).le ?_) hj
  --> r : ℕ  ⊢ (F (P lo n r) = fun x x_1 => 0) ∨ ∃ i < n, P lo n r = lo + i + 1
  · rw [hP]; split_ifs; /-> h✝ : lo ≤ e r ∧ e r < lo + n ∧ a (e r) ≤ r ∧ r < a (e r) + mag (e r)  ⊢ (F (e r + 1) = fun x x_1 => 0) ∨ ∃ i < n, e r + 1 = lo + i + 1 -/ exacts [.inr ⟨e r - lo, ω⟩, .inl h0]
  --> ⊢ ∑ i ∈ range n, ↑(mag (lo + i)) * (↑bu - v i) ≤ ↑N * (↑bu - X)
  simp only [mul_sub, sum_sub_distrib, ← sum_mul, ← Nat.cast_sum, ← hN, hX]; field_simp; /-> ⊢ ↑N * ↑bu - ∑ x ∈ range n, ↑(mag (lo + x)) * v x ≤ ↑N * ↑bu - ∑ x ∈ range n, ↑(mag (lo + x)) * v x -/ rfl
pace
lemma afford (h : |X| ≤ w / 1024) (g : b / 2 * w ≤ 1024 * bu) : 0 ≤ bu - Sv b * X := by
  replace g := (Nat.cast_le (α := ℝ)).2 g
  --> g : ↑(b / 2 * w) ≤ ↑(1024 * bu)
  grw [le_abs_self (_ * X), abs_mul, h, abs_Sv]; push_cast at g; /-> g : ↑(b / 2) * ↑w ≤ 1024 * ↑bu  ⊢ 0 ≤ ↑bu - ↑(b / 2) * (↑w / 1024) -/ linarith

variable [Env] {Φ : B →ₗ[ℝ] ℝ} {hint eta pend : ℕ}
structure At (S : Finset Λ) (k u0 u1 u2 u3 u4 u5 u6 y pat : ℕ) : Prop where
  has : Has 126 (S.erase (pt y)) (k - 1) u0 u1 u2 u3 u4 u5 u6
  mem : pt y ∈ S
  card : #S = k
  two : 2 ≤ k
  hk : k ≤ 28
  pat : pat = ptn S (pt y)
def mval (Φ : B →ₗ[ℝ] ℝ) (S : Finset Λ) (y : Λ) := Φ (mvs (38 + #S % 2) S y) / 4611686018427387904
structure Spec (fuel nest : ℕ) (G : Finset Λ → ℝ) (Φ : B →ₗ[ℝ] ℝ) : Prop where
  mul : ∀ {pos bu b hint eta k w0 w1 w2 w3 w4 w5 w6 n c0 c1 c2 c3 c4 c5 c6 x pend S C}, Has 126 S k w0 w1 w2 w3 w4 w5 w6 → Has 63 C n c0 c1 c2 c3 c4 c5 c6 → In 63 x → PendOk pend → b / 2 * WW nest (2 * (k + n) + eta) ≤ 1024 * bu →
    Tr (pay G) (Ix pos fuel fuel (range 3)) (fun dr sel => Walk fuel pos dr nest sel bu b hint eta k w0 w1 w2 w3 w4 w5 w6 n c0 c1 c2 c3 c4 c5 c6 x pend) (bu - Sv b * Φ (op eta S (pt x) (mon C * pendv pend)))
  src : ∀ {pos bu b hint u x}, b / 2 * WW nest 3 + 268435456 ≤ 1024 * bu →
    Tr (pay G) (Ix pos fuel fuel (range 3)) (fun dr sel => Walk fuel pos dr nest sel bu b hint 0 u 0 0 0 0 0 0 0 0 0 0 0 0 0 0 0 x 1) (bu - Sv b * Φ (pv nest u x))
def Solved := sE 36 = 0 ∧ sE 37 = 0 ∧ Avg (sE 38) = Avg (Par 0 (dg Di (GR rho)))
/-- `Φ` is the value of a state, and `g` the payoff for stopping there. -/
structure Ctx (nest : ℕ) (g : Finset Λ → ℝ) (Φ : B →ₗ[ℝ] ℝ) : Prop where
  hn : nest ≤ 16
  bd : Bd Φ nest
  hg : ∀ S, |g S| ≤ nest / 16
  eq : ∀ S, Φ (mon S) = if #S < 2 then if #S = 1 ∧ nest = 0 then 1 else 0 else (if #S % 2 = 0 then g S else 0) / 64 + Φ (MM (mon S))
structure Hyp (fuel nest : ℕ) (G : Finset Λ → ℝ) (Φ : B →ₗ[ℝ] ℝ) : Prop extends Ctx nest G Φ where
  sol : Solved
  f8 : 8 ≤ fuel
  ih : ∀ {f nest G Φ}, Ctx nest G Φ → f < fuel → Spec f nest G Φ
/-- `L a` is the value of the state if its next factor is `a`. -/
structure Fx (fuel nest eta k z0 z1 z2 z3 z4 z5 z6 x pend : ℕ) (G : Finset Λ → ℝ) (L : B →ₗ[ℝ] ℝ) : Prop where
  bd : ∀ {a}, ‖a‖ ≤ 1 → |L a| ≤ WW nest (2 * k + eta) / 1024
  run : ∀ {pos f J bu b hint C n c0 c1 c2 c3 c4 c5 c6}, Has 63 C n c0 c1 c2 c3 c4 c5 c6 → b / 2 * WW nest (2 * k + eta) ≤ 1024 * bu → fuel / 2 ≤ f ∧ f ≤ fuel →
    Tr (pay G) (Ix pos f fuel J) (fun dr sel => w_rec fuel dr (f - 1) pos nest sel bu b hint eta k z0 z1 z2 z3 z4 z5 z6 n c0 c1 c2 c3 c4 c5 c6 x (Next (pend + 1))) (bu - Sv b * L (mon C))
lemma ctx_top : Ctx 0 0 (cf ∘ₗ GR) := by
  have e (S) : (cf ∘ₗ GR) (mon S) = if #S < 2 then if #S = 1 then 1 else 0 else (cf ∘ₗ GR) (MM (mon S)) := by
    rw [cf.comp_apply, (GR_eq _).1, map_add, cf_mon]
    --> ⊢ (if #S = 1 then 1 else 0) + cf (GR (MM (mon S))) = …
    by_cases h : #S < 2 <;> simp [MM_mon, Di, h]; /-> h : ¬#S < 2  ⊢ ¬#S = 1 -/ omega
  generalize cf ∘ₗ GR = Φ at e
  --> Φ : B →ₗ[ℝ] ℝ
  --> e : ∀ (S : Finset Λ), Φ (mon S) = if #S < 2 then if #S = 1 then 1 else 0 else Φ (MM (mon S))
  --> ⊢ Ctx 0 0 Φ
  have w (i) : (0 : ℝ) < Wt i / 1024 := by have := (Wt_range i).1; /-> this : 64 ≤ Wt i -/ positivity
  refine ⟨ω, fun S => (div_le_one (w _)).1 ?_, by simp, fun S => by simp [e]⟩
  --> S : Finset Λ  ⊢ |Φ (mon S)| / (↑(Wt (2 * #S + #S % 2)) / 1024) ≤ 1
  revert S; refine max_principle fun μ h g S => ?_
  --> μ : ℝ;  h : 1 < μ;  g : ∀ (i : Finset Λ), |Φ (mon i)| / (↑(Wt (2 * #i + #i % 2)) / 1024) ≤ μ
  --> ⊢ |Φ (mon S)| / (↑(Wt (2 * #S + #S % 2)) / 1024) < μ
  have p : 0 < μ := pos!
  have b : Bd (μ⁻¹ • Φ) 0 := fun S => by simpa [WW, abs_of_pos p, inv_mul_le_iff₀ p, div_le_iff₀ (w _)] using g S
  rw [e]; split_ifs with k l
  --> k : #S < 2;  l : #S = 1  ⊢ |1| / (↑(Wt (2 * #S + #S % 2)) / 1024) < μ
  · simpa [l, f_Wt.1]
  --> k : #S < 2;  l : ¬#S = 1  ⊢ |0| / (↑(Wt (2 * #S + #S % 2)) / 1024) < μ
  · simpa
  --> k : ¬#S < 2  ⊢ |Φ (MM (mon S))| / (↑(Wt (2 * #S + #S % 2)) / 1024) < μ
  simpa [abs_of_pos p, inv_mul_lt_iff₀ p, div_lt_iff₀ (w _)] using b.step (not_lt.1 k)
def stop (g : Finset Λ → ℝ) := lin fun S => if #S < 2 then 0 else (if #S % 2 = 0 then g S else 0) / 64
lemma ctx_nest {g : Finset Λ → ℝ} (h0 : nest ≠ 0) (hn : nest ≤ 16) (hg : ∀ S, |g S| ≤ nest / 16) : Ctx nest g (stop g ∘ₗ GR) := by
  have e (S) : (stop g ∘ₗ GR) (mon S) = if #S < 2 then 0 else (if #S % 2 = 0 then g S else 0) / 64 + (stop g ∘ₗ GR) (MM (mon S)) := by
    rw [LinearMap.comp_apply, (GR_eq _).1]
    --> ⊢ (stop g) (mon S + GR (MM (mon S))) = …
    by_cases h : #S < 2 <;> simp [MM_mon, Di, h, stop, -Order.lt_two_iff]
  generalize stop g ∘ₗ GR = Φ at e
  --> Φ : B →ₗ[ℝ] ℝ
  --> e : ∀ (S : Finset Λ), Φ (mon S) = if #S < 2 then 0 else (if #S % 2 = 0 then g S else 0) / 64 + Φ (MM (mon S))
  --> ⊢ Ctx nest g Φ
  refine ⟨hn, fun S => le_trans (b := (nest / 16 : ℝ)) (?_ : _ ≤ (nest / 16 : ℝ)) (by simp [WW, h0]; linarith), hg, fun S => by simp [e, h0]⟩
  --> S : Finset Λ  ⊢ |Φ (mon S)| ≤ ↑nest / 16
  revert S; refine max_principle fun μ h b S => ?_
  --> μ : ℝ;  h : ↑nest / 16 < μ;  b : ∀ (i : Finset Λ), |Φ (mon i)| ≤ μ  ⊢ |Φ (mon S)| < μ
  have p : 0 < μ := lt_of_le_of_lt pos! h
  have n := norm_lin1 Φ b (MM (mon S))
  --> n : ‖Φ (MM (mon S))‖ ≤ μ * ‖MM (mon S)‖
  grw [norm_MM_mon, Real.norm_eq_abs] at n
  --> n : |Φ (MM (mon S))| ≤ μ * if #S % 2 = 0 then 0.984 else 0.98475
  rw [e]; /-> ⊢ |if #S < 2 then 0 else (if #S % 2 = 0 then g S else 0) / 64 + Φ (MM (mon S))| < μ -/ split_ifs at n ⊢ <;> gr [n, p, h, hg S]
pace
lemma Hyp.mul (H : Hyp fuel nest G Φ) (hS : Has 126 S k w0 w1 w2 w3 w4 w5 w6) (hC : Has 63 C n c0 c1 c2 c3 c4 c5 c6) (hx : In 63 x) (hp : PendOk pend) (hb : b / 2 * WW nest (2 * (k + n) + eta) ≤ 1024 * bu) (hf : fuel / 2 ≤ f ∧ f ≤ fuel := by om []) :
    Tr (pay G) (Ix pos f fuel J) (fun dr sel => w_rec fuel dr (f - 1) pos nest sel bu b hint eta k w0 w1 w2 w3 w4 w5 w6 n c0 c1 c2 c3 c4 c5 c6 x pend) (bu - Sv b * Φ (op eta S (pt x) (mon C * pendv pend))) := by
  have a : f - 1 < fuel := ω[H.f8, hf]
  simp only [w_rec_d, if_pos a]
  --> ⊢ Tr (pay G) (Ix pos f fuel J) (fun dr sel => Walk (f - 1) pos dr nest sel bu b hint eta k w0 w1 w2 w3 w4 w5 w6 n c0 c1 c2 c3 c4 c5 c6 x pend) …
  exact ((H.ih H.1 a).mul hS hC hx hp hb).mono (by ix [H.f8, hf]) le_rfl
lemma WW_range (h : nest ≤ 16) (i) : 64 ≤ WW nest i ∧ WW nest i ≤ 1024 := by rw [WW]; /-> ⊢ (64 ≤ if nest = 0 then Wt i else 64 * nest) ∧ (if nest = 0 then Wt i else 64 * nest) ≤ 1024 -/ oi [Wt_range i, h]
lemma Hyp.one (H : Hyp fuel nest G Φ) (hS : Has 126 S k v0 v1 v2 v3 v4 v5 v6) (hy : In 63 y) (hb : b / 2 * WW nest (2 * (k + Item (8 * it) % 16) + s) ≤ 1024 * bu) :
    Tr (pay G) (Ix pos fuel fuel J) (fun dr sel => w_one fuel pos dr nest sel bu b hint s k v0 v1 v2 v3 v4 v5 v6 y it) (bu - Sv b * Φ (op s S (pt y) (iv it))) := by
  have p : PendOk (if Item (8 * it) / 16 % 64 = 0 then 0 else Next (8 * it + 5)) ∧ mon (rset Item (8 * it)) * pendv (if Item (8 * it) / 16 % 64 = 0 then 0 else Next (8 * it + 5)) = iv it := by
    rw [iv, (Item_good it).1.mon]; split_ifs with g
    --> g : Item (8 * it) / 16 % 64 = 0
    --> ⊢ PendOk 0 ∧ mon (rset Item (8 * it)) * pendv 0 = mon (rset Item (8 * it)) * pendv (8 * it + 5)
    · simp [PendOk, pendv_expl g, pendv_zero]
    --> g : ¬Item (8 * it) / 16 % 64 = 0
    --> ⊢ PendOk (Next (8 * it + 5)) ∧ mon (rset Item (8 * it)) * pendv (Next (8 * it + 5)) = mon (rset Item (8 * it)) * pendv (8 * it + 5)
    simp only [Next_spec (a := 8 * it + 5) ω[], and_self]
  simpa only [p, w_one_d] using H.mul (f := fuel) hS (Item_good it).1.2 hy p.1 hb
def cu (row lo n : ℕ) := (km row lo n : ℝ)⁻¹ • ks row lo n
pace
lemma Hyp.item {cm} (H : Hyp fuel nest G Φ) (sp : Sp row lo cn cm) (hS : Has 126 S k v0 v1 v2 v3 v4 v5 v6) (hb : b / 2 * Aft nest k s lo cn ≤ 1024 * bu) (hy : In 63 y) (hJ : 2 ∈ J) :
    Tr (pay G) (Ix pos fuel fuel J) (fun dr sel => w_item fuel pos dr nest sel bu b hint s k v0 v1 v2 v3 v4 v5 v6 y (row * NI) lo cn cm) (bu - Sv b * Φ (op s S (pt y) (cu row lo cn))) := by
  simp only [w_item_d]
  refine .ite (fun h => .done (by simp [cu, ← sp.1, Nat.div_eq_of_lt h])) fun h => ?_
  --> h : ¬cm < 4  ⊢ (long)
  have z : km row lo cn ≠ 0 := ω[h, sp.1]
  have m (J i) (hi : i < cn) := H.one (pos := pos) (it := lo + i) (J := J) (hint := hint) (s := s) (bu := bu) (b := Times b (Kap (row * NI + (lo + i)))) hS hy (by grw [Times_half, Aft_ge hi, hb])
  --> m : ∀ (J : Finset ℕ), ∀ i < cn, Tr (pay G) (Ix pos fuel fuel J) (fun dr sel => w_one fuel pos dr nest sel bu (Times b (Kap (row * NI + (lo + i)))) hint s k v0 v1 v2 v3 v4 v5 v6 y (lo + i)) (↑bu - Sv (Times b (Kap (row * NI + (lo + i)))) * Φ ((op s S (pt y)) (iv (lo + i))))
  --> ⊢ (long)
  simp only [Sv_Times] at m
  --> m : ∀ (J : Finset ℕ), ∀ i < cn, Tr (pay G) (Ix pos fuel fuel J) … (↑bu - Sv b * sg (Kap (row * NI + (lo + i))) * Φ ((op s S (pt y)) (iv (lo + i))))
  --> ⊢ (long)
  by_cases g : cn < 2 <;> simp only [g, h, or_false, if_true, if_false]
  --> g : cn < 2
  --> ⊢ Tr (pay G) (Ix pos fuel fuel J) (fun dr sel => if row * NI + lo + 1 = 0 then 0 else w_one fuel pos dr nest sel bu (Times b cm) hint s k v0 v1 v2 v3 v4 v5 v6 y (row * NI + lo + 1 - 1 - row * NI)) …
  · obtain rfl : cn = 1 := by interval_cases cn; /-> sp : Sp row lo 0 cm;  hb : b / 2 * Aft nest k s lo 0 ≤ 1024 * bu;  z : km row lo 0 ≠ 0;  m : ∀ (J : Finset ℕ), ∀ i < 0, …;  g : 0 < 2  ⊢ 0 = 1 -/ exacts [(z rfl).elim, rfl]
    --> ⊢ Tr (pay G) (Ix pos fuel fuel J) … (↑bu - Sv b * Φ ((op s S (pt y)) (cu row lo 1)))
    simp only [Nat.add_one_ne_zero, if_false, Nat.add_sub_cancel, Nat.add_sub_cancel_left]
    --> ⊢ Tr (pay G) (Ix pos fuel fuel J) (fun dr sel => w_one fuel pos dr nest sel bu (Times b cm) hint s k v0 v1 v2 v3 v4 v5 v6 y lo) …
    specialize m J 0 ω
    --> m : Tr (pay G) (Ix pos fuel fuel J) (fun dr sel => w_one fuel pos dr nest sel bu (Times b (Kap (row * NI + (lo + 0)))) hint s k v0 v1 v2 v3 v4 v5 v6 y (lo + 0)) (↑bu - Sv b * sg (Kap (row * NI + (lo + 0))) * Φ ((op s S (pt y)) (iv (lo + 0))))
    simp only [add_zero, ← sp.2 rfl] at m
    --> m : Tr (pay G) (Ix pos fuel fuel J) (fun dr sel => w_one fuel pos dr nest sel bu (Times b cm) hint s k v0 v1 v2 v3 v4 v5 v6 y lo) (↑bu - Sv b * sg cm * Φ ((op s S (pt y)) (iv lo)))
    refine m.le ?_
    --> ⊢ ↑bu - Sv b * sg cm * Φ ((op s S (pt y)) (iv lo)) ≤ ↑bu - Sv b * Φ ((op s S (pt y)) (cu row lo 1))
    simp only [cu, ks, sum_range_one, add_zero, ← sp.2 rfl, kv, sp.1, map_smul, smul_eq_mul]; field_simp; /-> ⊢ ↑bu - Sv b * sg cm * Φ ((op s S (pt y)) (iv lo)) ≤ ↑bu - Sv b * sg cm * Φ ((op s S (pt y)) (iv lo)) -/ rfl
  --> g : ¬cn < 2
  --> ⊢ Tr (pay G) (Ix pos fuel fuel J) (fun dr sel => if KPick (row * NI + lo) cn (randint dr (4 * (pos + fuel) + 2) (cm / 4)) = 0 then 0 else w_one fuel pos dr nest sel bu (Times b (Kap (KPick (row * NI + lo) cn (randint dr (4 * (pos + fuel) + 2) (cm / 4)) - 1))) hint s k v0 v1 v2 v3 v4 v5 v6 y (KPick (row * NI + lo) cn (randint dr (4 * (pos + fuel) + 2) (cm / 4)) - 1 - row * NI)) …
  hoist KPick
  --> ⊢ Tr (pay G) (Ix pos fuel fuel J) (bnd (fun dr => …) fun r dr sel => if r = 0 then 0 else w_one fuel pos dr nest sel bu (Times b (Kap (r - 1))) hint s k v0 v1 v2 v3 v4 v5 v6 y (r - 1 - row * NI)) …
  refine KPicks.tr (fun i => Sv b * sg (Kap (row * NI + (lo + i))) * Φ (op s S (pt y) (iv (lo + i)))) sp.1 (by simp) (fun i hi => ?_) ?_ hJ
  --> i : ℕ;  hi : i < cn
  --> ⊢ Tr (pay G) (Ix pos fuel fuel (J.erase 2)) (fun dr sel => if row * NI + lo + i + 1 = 0 then 0 else w_one fuel pos dr nest sel bu (Times b (Kap (row * NI + lo + i + 1 - 1))) hint s k v0 v1 v2 v3 v4 v5 v6 y (row * NI + lo + i + 1 - 1 - row * NI)) (↑bu - Sv b * sg (Kap (row * NI + (lo + i))) * Φ ((op s S (pt y)) (iv (lo + i))))
  · simp only [Nat.add_one_ne_zero, if_false, Nat.add_sub_cancel]
    --> ⊢ Tr (pay G) (Ix pos fuel fuel (J.erase 2)) (fun dr sel => w_one fuel pos dr nest sel bu (Times b (Kap (row * NI + lo + i))) hint s k v0 v1 v2 v3 v4 v5 v6 y (row * NI + lo + i - row * NI)) …
    simpa only [add_assoc, Nat.add_sub_cancel_left] using m _ i hi
  --> ⊢ … = (∑ i ∈ range cn, ↑(KMag (row * NI + lo + i)) * (Sv b * sg (Kap (row * NI + (lo + i))) * Φ ((op s S (pt y)) (iv (lo + i))))) / ↑(cm / 4)
  simp only [cu, ks, kv, sp.1, map_smul, map_sum, smul_eq_mul, mul_sum, sum_div, KMag_d, add_assoc]
  --> ⊢ ∑ i ∈ range cn, Sv b * ((↑(km row lo cn))⁻¹ * (sg (Kap (row * NI + (lo + i))) * ↑(Kap (row * NI + (lo + i)) / 4) * Φ ((op s S (pt y)) (iv (lo + i))))) = ∑ i ∈ range cn, ↑(Kap (row * NI + (lo + i)) / 4) * … / ↑(km row lo cn)
  exact sumc fun _ _ => by ring
lemma Ctx.op (H : Ctx nest G Φ) {A y} (h : ‖A‖ ≤ 1) : |Φ (op e S y A)| ≤ 1 := by grw [H.bd.norm H.hn, norm_op, h]

end Numerics
end
end

section -- G.Fix



noncomputable section
set_option autoImplicit false set_option maxHeartbeats 400000 set_option maxRecDepth 1500 open Finset
/-! The coupled-cluster equations have a solution near the table. -/
namespace Numerics
variable [Big] [OK] {a w : B} {e p : ℕ}
def U (p : ℕ) (w : B) := us sT p 36 + Par p (dg Di w)
def FU (w : B) := FF (U 0 w) (U 1 w)
pace
lemma exists_env (ha : ‖a‖ ≤ 1.67963 * (DMass / 67108864)) (hw : ‖w‖ ≤ 1.67963 * (DMass / 67108864)) :
    ∃ _ : Env, FU (a + w) = FU a + Avg (MM w) ∧ us sE 0 39 = U 0 (a + w) ∧ ∀ t, Env.δ t = Par (t % 2) (dg Di (if t < 38 then a else w)) := by
  obtain ⟨E, h⟩ : ∃ _ : Env, ∀ t, Env.δ t = Par (t % 2) (dg Di (if t < 38 then a else w)) := by
    refine ⟨⟨_, fun t => mass_Par.trans ?_⟩, fun _ => rfl⟩
    --> t : ℕ  ⊢ mass ((dg Di) (if t < 38 then a else w)) ≤ ↑DMass / 67108864
    grw [mass, dg_dg, norm_dg (c := 1 / 1.67963) fun k => ?_]
    --> ⊢ 1 / 1.67963 * ‖if t < 38 then a else w‖ ≤ ↑DMass / 67108864
    · split_ifs <;> linarith
    --> k : ℕ  ⊢ |↑k * Di k| ≤ 1 / 1.67963
    rw [Di]; split_ifs with h
    --> h : k < 2  ⊢ |↑k * 0| ≤ 1 / 1.67963
    · norm_num
    --> h : ¬k < 2  ⊢ |↑k * (Dk k)⁻¹| ≤ 1 / 1.67963
    obtain ⟨-, a, b, -⟩ := Dk_ge (not_lt.1 h)
    --> ha : ‖a✝‖ ≤ 1.67963 * (↑DMass / 67108864);  a : 1.67963 * ↑k ≤ Dk k;  b : 0 < Dk k
    rw [abs_of_nonneg pos!, mul_inv_le_iff₀ b]; /-> ⊢ ↑k ≤ 1 / 1.67963 * Dk k -/ linarith
  --> E : Env;  h : ∀ (t : ℕ), Env.δ t = (Par (t % 2)) ((dg Di) (if t < 38 then a else w))
  have s (p n) (h : 36 ≤ n) : us sE p (n + 1) = us sE p n + if n % 2 = p then sE n else 0 := sum_range_succ ..
  have z (p) : us sE p 36 = us sT p 36 := sumc fun i h => by rw [sE, if_pos h]
  have f := FF_succ sE 39
  --> f : FF (us sE 0 (39 + 1)) (us sE 1 (39 + 1)) = FF (us sE 0 39) (us sE 1 39) + Avg ((KK sE 39) (sE 39))
  rw [FF_succ sE 38] at f
  --> f : … = FF (us sE 0 38) (us sE 1 38) + Avg ((KK sE 38) (sE 38)) + Avg ((KK sE 39) (sE 39))
  exact ⟨E, by simpa [s, z, sE, h, FU, U, MM, sum_range_succ, sum_range_zero, add_assoc] using f, by simp [s, z, sE, h, U, add_assoc], h⟩
lemma exists_fix : ∃ w, ‖w‖ ≤ 1.67963 * (DMass / 67108864) ∧ rho + NN⁻¹ • (FU w - FU 0) = w := by
  have D : (0 : ℝ) ≤ DMass := pos!
  obtain ⟨f, hf⟩ : ∃ f : B → B, ∀ w, rho + NN⁻¹ • (FU w - FU 0) = f w := ⟨_, fun _ => rfl⟩
  let K := {w : B | ‖w‖ ≤ 1.67963 * (DMass / 67108864)}
  have z : 0 ∈ K := by simp [K]; /-> ⊢ 0 ≤ 1.67963 * (↑DMass / 67108864) -/ positivity
  have l (a) (ha : a ∈ K) (b) (hb : b ∈ K) (h : ‖a - b‖ ≤ 1.67963 * (DMass / 67108864)) : ‖f a - f b‖ ≤ 0.98475 * ‖a - b‖ := by
    obtain ⟨E, h, -⟩ := exists_env (a := b) (w := a - b) hb h
    --> E : Env;  h : FU (b + (a - b)) = FU b + Avg (MM (a - b))
    have := NN_pos
    --> this : 0 < NN
    rw [add_sub_cancel] at h
    --> h : FU a = FU b + Avg (MM (a - b))
    grw [show f a - f b = NN⁻¹ • Avg (MM (a - b)) by rw [← hf, ← hf, h]; module, norm_smul, norm_Avg, norm_MM, Real.norm_of_nonneg pos!, inv_mul_cancel_left₀ pos!]
  replace l (a) (ha : a ∈ K) (b) (hb : b ∈ K) : ‖f a - f b‖ ≤ 0.98475 * ‖a - b‖ := by
    have n (c : B) : ‖(2⁻¹ : ℝ) • c‖ = 2⁻¹ * ‖c‖ := by simp [norm_smul]
    obtain ⟨c, k, e, g⟩ : ∃ c ∈ K, ‖a - c‖ = 2⁻¹ * ‖a - b‖ ∧ ‖c - b‖ = 2⁻¹ * ‖a - b‖ :=
      ⟨_, (n (a + b)).trans_le (by linarith [ha.out, hb.out, norm_add_le a b]) , by rw [← n]; exact congr_arg _ (by module) , by rw [← n]; /-> ⊢ ‖2⁻¹ • (a + b) - b‖ = ‖2⁻¹ • (a - b)‖ -/ exact congr_arg _ (by module)⟩
    have := norm_sub_le_of_le ha.out hb.out
    --> this : ‖a - b‖ ≤ 1.67963 * (↑DMass / 67108864) + 1.67963 * (↑DMass / 67108864)
    linarith [l a ha c k (by linarith), l c k b hb (by linarith), norm_sub_le_norm_sub_add_norm_sub (f a) (f c) (f b)]
  have m : K.MapsTo f K := fun a h => by
    --> a : B;  h : a ∈ K  ⊢ f a ∈ K
    obtain ⟨E, -⟩ := exists_env (a := a) (w := a) (by linarith [h.out]) (by linarith [h.out])
    --> E : Env
    have := l a h 0 z
    --> this : ‖f a - f 0‖ ≤ 0.98475 * ‖a - 0‖
    simp [← hf 0, K] at this h ⊢; /-> h : ‖a‖ ≤ 1.67963 * (↑DMass / 67108864);  this : ‖f a - rho‖ ≤ 0.98475 * ‖a‖  ⊢ ‖f a‖ ≤ 1.67963 * (↑DMass / 67108864) -/ linarith [norm_rho, norm_sub_norm_le (f a) rho]
  obtain ⟨w, h, e, -⟩ := ContractingWith.exists_fixedPoint' (K := 0.98475) (isClosed_le continuous_norm continuous_const).isComplete m
    ⟨by norm_num, .of_dist_le_mul fun a b => by simp only [Subtype.dist_eq, dist_eq_norm]; exact l _ a.2 _ b.2⟩ z (edist_ne_top _ _)
  --> w : B;  h : w ∈ K;  e : Function.IsFixedPt f w
  exact ⟨w, by linarith [h.out], (hf w).trans e⟩
lemma Par_U (p w) : Par p (U p w) = U p w := by
  rw [U, map_add, us, map_sum]
  --> ⊢ ∑ x ∈ range 36, (Par p) (if x % 2 = p then sT x else 0) + (Par p) ((Par p) ((dg Di) w)) = (∑ t ∈ range 36, if t % 2 = p then sT t else 0) + (Par p) ((dg Di) w)
  refine congr_arg₂ _ (sumc fun t ht => ?_) (by simp +contextual [Par, dg_dg])
  --> t : ℕ;  ht : t < 36  ⊢ (Par p) (if t % 2 = p then sT t else 0) = if t % 2 = p then sT t else 0
  split_ifs with h; swap
  --> h : ¬t % 2 = p  ⊢ (Par p) 0 = 0
  · exact map_zero _
  --> h : t % 2 = p  ⊢ (Par p) (sT t) = sT t
  rw [sT, map_sum]; refine sumc fun n hn => ?_
  --> n : ℕ;  hn : n < Tlo (t + 1) - Tlo t
  --> ⊢ (Par p) ((Sv (Term (5 * (Tlo t + n) + 1)) / 1152921504606846976) • mon (rset Term (5 * (Tlo t + n)))) = (Sv (Term (5 * (Tlo t + n) + 1)) / 1152921504606846976) • mon (rset Term (5 * (Tlo t + n)))
  obtain ⟨-, -, e, -, g⟩ := term_ok ht hn rfl
  --> e : Term (5 * (Tlo t + n)) % 16 % 2 = t % 2;  g : Good 31 Term (5 * (Tlo t + n))
  rw [map_smul, Par_mon, g.2.card, e, if_pos h]
pace
lemma Avg_low (a) : dg Dk (dg Di (Avg a)) = Avg a - cf a • ∑ x, zz x - co ∅ a • NN • 1 := by
  basis a S
  --> S : Finset Λ
  --> ⊢ (dg Dk) ((dg Di) (Avg (mon S))) = Avg (mon S) - cf (mon S) • ∑ x, zz x - (co ∅) (mon S) • NN • 1
  simp only [dg_Avg, dg_mon, map_smul, cf_mon, co_mon, ← card_eq_zero]
  --> ⊢ Di #S • Dk #S • Avg (mon S) = Avg (mon S) - (if #S = 1 then 1 else 0) • ∑ x, zz x - (if #S = 0 then 1 else 0) • NN • 1
  obtain h | h | h : #S = 0 ∨ #S = 1 ∨ 2 ≤ #S := ω
  · simp [card_eq_zero.1 h, Di, Avg_one]
  · obtain ⟨x, rfl⟩ := card_eq_one.1 h; simp [Di, ← Avg_zz (x := x)]; /-> x : Λ;  h : #{x} = 1  ⊢ 0 = Avg (mon {x}) - Avg (zz x) -/ rw [zz, sub_self]
  rw [Di, if_neg ω, if_neg ω, if_neg ω]; /-> ⊢ (Dk #S)⁻¹ • Dk #S • Avg (mon S) = Avg (mon S) - 0 • ∑ x, zz x - 0 • NN • 1 -/ simp [(Dk_ge h).2.2.1.ne']
theorem solve : ∃ _ : Env, Solved ∧ ∀ m, m = src Δ - Sv (Misc 1) / 1152921504606846976 + cf (GR rho) → (m < 0 → Δ ≤ low (-1) - low 1) ∧ (0 < m → low (-1) - low 1 ≤ Δ) := by
  obtain ⟨w, hw, f⟩ := exists_fix
  --> w : B;  hw : ‖w‖ ≤ 1.67963 * (↑DMass / 67108864);  f : rho + NN⁻¹ • (FU w - FU 0) = w
  obtain ⟨E, h, u, d⟩ := exists_env (a := 0) (by rw [norm_zero]; positivity) hw
  --> E : Env;  h : FU (0 + w) = FU 0 + Avg (MM w);  u : us sE 0 39 = U 0 (0 + w)
  --> d : ∀ (t : ℕ), Env.δ t = (Par (t % 2)) ((dg Di) (if t < 38 then 0 else w))
  rw [zero_add] at h u
  --> h : FU w = FU 0 + Avg (MM w);  u : us sE 0 39 = U 0 w
  apply congr_arg Avg at f
  --> f : Avg (rho + NN⁻¹ • (FU w - FU 0)) = Avg w
  rw [h, add_sub_cancel_left, map_add, map_smul, (sy_Avg _).avg, inv_smul_smul₀ NN_pos.ne'] at f
  --> f : Avg rho + Avg (MM w) = Avg w
  have g : Avg (GR rho) = Avg w := MM_inj <| by
    --> ⊢ (1 - MM) (Avg (GR rho)) = (1 - MM) (Avg w)
    have this (a) : MM (Avg a) = Avg (MM a) := by simp [MM, dg_Avg, Par_Avg, KK_Avg]
    have g := congr(Avg $((GR_eq rho).2))
    --> g : Avg (GR rho) = Avg (rho + MM (GR rho))
    simp [this] at g ⊢; /-> g : Avg (GR rho) = Avg rho + Avg (MM (GR rho))  ⊢ Avg (GR rho) - Avg (MM (GR rho)) = Avg w - Avg (MM w) -/ linear_combination f + g
  refine ⟨E, by simp [Solved, sE, d, ← Par_Avg, ← dg_Avg, g], fun m hm => ?_⟩
  --> m : ℝ;  hm : m = src Δ - Sv (Misc 1) / 1152921504606846976 + cf (GR rho)
  obtain ⟨e, k⟩ : ∃ e : ℝ, FU w = dg Dk (Avg (U 0 w) + Avg (U 1 w)) + (m - src Δ) • ∑ x, zz x + e • 1 := by
    have this (n) : FF (us sT 0 n) (us sT 1 n) = FF 0 0 + Avg (∑ t ∈ range (n), (KK sT t (sT t) - dg Dk (sT t))) + Avg (dg Dk (us sT 0 n)) + Avg (dg Dk (us sT 1 n)) := by
      induction' n with n i
      --> ⊢ FF (us sT 0 0) (us sT 1 0) = FF 0 0 + Avg (∑ t ∈ range 0, ((KK sT t) (sT t) - (dg Dk) (sT t))) + Avg ((dg Dk) (us sT 0 0)) + Avg ((dg Dk) (us sT 1 0))
      · simp [us]
      --> i : FF (us sT 0 n) (us sT 1 n) = FF 0 0 + Avg (∑ t ∈ range n, ((KK sT t) (sT t) - (dg Dk) (sT t))) + Avg ((dg Dk) (us sT 0 n)) + Avg ((dg Dk) (us sT 1 n))
      --> ⊢ FF (us sT 0 (n + 1)) (us sT 1 (n + 1)) = FF 0 0 + Avg (∑ t ∈ range (n + 1), ((KK sT t) (sT t) - (dg Dk) (sT t))) + Avg ((dg Dk) (us sT 0 (n + 1))) + Avg ((dg Dk) (us sT 1 (n + 1)))
      rw [FF_succ, i]; /-> ⊢ FF 0 0 + Avg (∑ t ∈ range n, ((KK sT t) (sT t) - (dg Dk) (sT t))) + Avg ((dg Dk) (us sT 0 n)) + Avg ((dg Dk) (us sT 1 n)) + Avg ((KK sT n) (sT n)) = … -/ obtain h | h := n.mod_two_eq_zero_or_one <;> simp only [us, sum_range_succ, sum_range_zero, h, map_add, map_sub, map_zero, Nat.reduceEqDiff, if_true, if_false] <;> ring
    have l := Avg_low (GR rho)
    --> l : (dg Dk) ((dg Di) (Avg (GR rho))) = Avg (GR rho) - cf (GR rho) • ∑ x, zz x - (co ∅) (GR rho) • NN • 1
    rw [rho, map_sub, map_add, map_smul, claims_eq, ← FF_zero] at f
    --> f : Avg (∑ t ∈ range 36, ((KK sT t) (sT t) - (dg Dk) (sT t))) + FF 0 0 - 1152921504606846976⁻¹ • -(Sv (Misc 1) • ∑ x, zz x + (Sv (Misc 2) * NN) • 1) + Avg (MM w) = Avg w
    use (co ∅ (GR rho) - Sv (Misc 2) / 1152921504606846976) * NN
    --> ⊢ FU w = … + (((co ∅) (GR rho) - Sv (Misc 2) / 1152921504606846976) * NN) • 1
    rw [h, hm]; simp only [FU, U, map_zero, add_zero, this]
    --> ⊢ FF 0 0 + Avg (∑ t ∈ range 36, ((KK sT t) (sT t) - (dg Dk) (sT t))) + Avg ((dg Dk) (us sT 0 36)) + Avg ((dg Dk) (us sT 1 36)) + Avg (MM w) = (dg Dk) (Avg (us sT 0 36 + (Par 0) ((dg Di) w)) + Avg (us sT 1 36 + (Par 1) ((dg Di) w))) + (src Δ - Sv (Misc 1) / 1152921504606846976 + cf (GR rho) - src Δ) • ∑ x, zz x + …
    simp only [g, dg_Avg, Par0, Par1, map_add, map_sub, map_smul] at l ⊢
    --> l : Avg ((dg Dk) ((dg Di) w)) = Avg w - cf (GR rho) • ∑ x, zz x - (co ∅) (GR rho) • NN • 1
    --> ⊢ … = Avg ((dg Dk) (us sT 0 36)) + 2⁻¹ • (Avg ((dg Dk) ((dg Di) w)) + Avg ((dg Dk) (par ((dg Di) w)))) + (Avg ((dg Dk) (us sT 1 36)) + 2⁻¹ • (Avg ((dg Dk) ((dg Di) w)) - Avg ((dg Dk) (par ((dg Di) w))))) + … + …
    linear_combination (norm := module) f - l
  have p0 := par_Avg (Par_U 0 w)
  --> p0 : par (Avg (U 0 w)) = (-1) ^ 0 • Avg (U 0 w)
  have p1 := par_Avg (Par_U 1 w)
  --> p1 : par (Avg (U 1 w)) = (-1) ^ 1 • Avg (U 1 w)
  have D (a) : dg Dk a = (523/256 : ℝ) • Num' a - Δ • Par 1 a := by
    basis a S; /-> S : Finset Λ  ⊢ (dg Dk) (mon S) = (523 / 256) • Num' (mon S) - Δ • (Par 1) (mon S) -/ obtain h | h := (#S).mod_two_eq_zero_or_one <;> simp [Dk, h] <;> module
  have N (a) : par (Num' a) = Num' (par a) := by rw [par_eq, par_eq, dg_comm]
  have l := congr(par $k)
  --> l : par (FU w) = par ((dg Dk) (Avg (U 0 w) + Avg (U 1 w)) + (m - src Δ) • ∑ x, zz x + e • 1)
  simp only [pow_zero, pow_one, one_smul, neg_smul] at p0 p1
  --> p0 : par (Avg (U 0 w)) = Avg (U 0 w);  p1 : par (Avg (U 1 w)) = -Avg (U 1 w)
  simp only [FU, FF, D, N, Par0, Par1, map_add, map_sub, map_smul, map_neg, map_sum, map_one, par_F0, par_GG, p0, p1, neg_neg, par_zz, sum_neg_distrib] at k l
  --> k : 2⁻¹ • (F0 (Avg (U 0 w)) + F0 (Avg (U 0 w))) + 2⁻¹ • (GG (Avg (U 0 w)) (Avg (U 1 w)) - -GG (Avg (U 0 w)) (Avg (U 1 w))) = (523 / 256) • (Num' (Avg (U 0 w)) + Num' (Avg (U 1 w))) - Δ • (2⁻¹ • (Avg (U 0 w) - Avg (U 0 w)) + 2⁻¹ • (Avg (U 1 w) - -Avg (U 1 w))) + (m - src Δ) • ∑ x, zz x + e • 1
  --> l : 2⁻¹ • (F0 (Avg (U 0 w)) + F0 (Avg (U 0 w))) + 2⁻¹ • (-GG (Avg (U 0 w)) (Avg (U 1 w)) - GG (Avg (U 0 w)) (Avg (U 1 w))) = (523 / 256) • (Num' (Avg (U 0 w)) + -Num' (Avg (U 1 w))) - Δ • (2⁻¹ • (Avg (U 0 w) - Avg (U 0 w)) + 2⁻¹ • (-Avg (U 1 w) - Avg (U 1 w))) + (m - src Δ) • -∑ x, zz x + e • 1
  have M (p) (hp : p < 2) : mass (U p w) ≤ (∑ t ∈ range (18), TMass (2 * t + p) : ℕ) / 1152921504606846976 + DMass / 67108864 := by
    rw [mass, U, map_add, us, sum_mulr _ 2 18, map_sum, Nat.cast_sum, sum_div]
    --> ⊢ ‖∑ x ∈ range 18, Num' (∑ p_1 ∈ range 2, if (2 * x + p_1) % 2 = p then sT (2 * x + p_1) else 0) + Num' ((Par p) ((dg Di) w))‖ ≤ ∑ i ∈ range 18, ↑(TMass (2 * i + p)) / 1152921504606846976 + ↑DMass / 67108864
    refine norm_add_le_of_le (norm_sum_le_of_le _ fun t h => le_trans ?_ (mass_sE _)) (le_trans ?_ (E.small (38 + p)))
    --> t : ℕ;  h : t ∈ range 18
    --> ⊢ ‖Num' (∑ p_1 ∈ range 2, if (2 * t + p_1) % 2 = p then sT (2 * t + p_1) else 0)‖ ≤ mass (sE (2 * t + p))
    · rw [sE, if_pos (c := _ < 36) ω[mem_range.1 h, hp]]; /-> ⊢ ‖Num' (∑ p_1 ∈ range 2, if (2 * t + p_1) % 2 = p then sT (2 * t + p_1) else 0)‖ ≤ mass (sT (2 * t + p)) -/ interval_cases p <;> simp [sum_range_succ, sum_range_zero, mass]
    --> ⊢ ‖Num' ((Par p) ((dg Di) w))‖ ≤ mass (Env.δ (38 + p))
    interval_cases p <;> simp [d, mass]
  refine physics (K := Kop (uv sE 39) 0) (e := e) (fun S => ?_) GapN_ok.2.2.1 GapN_ok.2.2.2 (Par_U 0 w) (Par_U 1 w) ((M 0 ω[]).trans ?_) ((M 1 ω[]).trans ?_) (Kop_Avg ω[]) (u ▸ Kop_odd rfl) ?_ ?_
  --> S : Finset Λ  ⊢ ‖(Kop (uv sE 39) 0) (mon S)‖ ≤ 1.66 * ↑(#S)
  · have := norm_Kop (S := S) (KerR_le (p := 1) ω[])
    --> this : ∑ e ∈ range 2, ‖if (38 + 1) % 2 + e < 2 then (Kop (uv sE (38 + 1)) e) (mon S) else 0‖ ≤ (if 1 = 0 then 2.010001 else 1.654001) * ↑(#S)
    simp [sum_range_succ, sum_range_zero] at this; grw [this]; gcongr; /-> this : ‖(Kop (uv sE 39) 0) (mon S)‖ ≤ 1.654001 * ↑(#S)  ⊢ 1.654001 ≤ 1.66 -/ norm_num
  --> ⊢ ↑(∑ t ∈ range 18, TMass (2 * t + 0)) / 1152921504606846976 + ↑DMass / 67108864 ≤ 0.14
  · simp only [add_zero]; grw [f_Mass.1, f_Mass.2.2.1]; /-> ⊢ ↑144115188075855872 / 1152921504606846976 + ↑262144 / 67108864 ≤ 0.14 -/ norm_num
  --> ⊢ ↑(∑ t ∈ range 18, TMass (2 * t + 1)) / 1152921504606846976 + ↑DMass / 67108864 ≤ 24e-3
  · grw [f_Mass.2.1, f_Mass.2.2.1]; /-> ⊢ ↑18014398509481984 / 1152921504606846976 + ↑262144 / 67108864 ≤ 24e-3 -/ norm_num
  --> ⊢ F0 (Avg (U 0 w)) = (523 / 256) • Num' (Avg (U 0 w)) + e • 1
  · linear_combination (norm := module) (2⁻¹ : ℝ) • (k + l)
  --> ⊢ GG (Avg (U 0 w)) (Avg (U 1 w)) = (523 / 256) • Num' (Avg (U 1 w)) - Δ • Avg (U 1 w) + (m - src Δ) • ∑ x, zz x
  linear_combination (norm := module) (2⁻¹ : ℝ) • (k - l)

end Numerics
end
end

section -- G.Move

noncomputable section
set_option autoImplicit false set_option maxHeartbeats 400000 set_option maxRecDepth 1500 open Finset
/-! Choosing a site, and a class of moves. -/
open Chance
namespace Numerics
variable [Big] [OK]
variable {a b c d e g i j k l m n o p q r s t v w x y it lo cn kd kk row pat nest w0 w1 w2 w3 w4 w5 w6 u0 u1 u2 u3 u4 u5 u6 v0 v1 v2 v3 v4 v5 v6 c0 c1 c2 c3 c4 c5 c6 d0 d1 d2 d3 d4 d5 d6 z0 z1 z2 z3 z4 z5 z6 : ℕ} {S T C : Finset Λ} {pos fuel bu hint eta sh ph qt cv ct pe z g0 g1 g2 : ℕ} {G : Finset Λ → ℝ} {J : Finset ℕ} {Φ : B →ₗ[ℝ] ℝ}
def shr (sh j : ℕ) := Share (sh / 32 ^ j)
def bcnt (t c : ℕ) := «Prop» (8192 * c + t) / 4294967296
pace
lemma Share_zero : Share 0 = 0 := by simp [Share_d, Square_d]
lemma Total_eq : (if sh = 0 then 0 else Total sh) = ∑ j ∈ range (12), shr sh j := by
  split_ifs with h; /-> h : sh = 0  ⊢ 0 = ∑ j ∈ range 12, shr sh j -/ exacts [by simp [h, shr, Share_zero], by unroll [Total_d, shr]]
lemma Mix_eq (e : m = Mix sh g0 g1 g2 pe o c) : m % 4294967296 = ∑ j ∈ range (12), shr sh j * pcnt (Tab pe o (Get g0 g1 g2 0 0 0 0 j)) c ∧ m / 4294967296 = ∑ j ∈ range (12), shr sh j * bcnt (Tab pe o (Get g0 g1 g2 0 0 0 0 j)) c ∨ ∃ j, 65536 < pcnt (Tab pe o j) c := by
  refine or_iff_not_imp_right.2 fun h => ?_
  --> h : ¬∃ j, 65536 < pcnt (Tab pe o j) c
  --> ⊢ m % 4294967296 = ∑ j ∈ range 12, shr sh j * pcnt (Tab pe o (Get g0 g1 g2 0 0 0 0 j)) c ∧ m / 4294967296 = ∑ j ∈ range 12, shr sh j * bcnt (Tab pe o (Get g0 g1 g2 0 0 0 0 j)) c
  push Not at h
  --> h : ∀ (j : ℕ), pcnt (Tab pe o j) c ≤ 65536
  have l := sum_le_card_nsmul (range 12) _ _ fun j _ => Nat.mul_le_mul (show shr sh j ≤ 1024 by rw [shr, Share_d]; om []) (h (Get g0 g1 g2 0 0 0 0 j))
  --> l : ∑ j ∈ range 12, shr sh j * pcnt (Tab pe o (Get g0 g1 g2 0 0 0 0 j)) c ≤ #(range 12) • (1024 * 65536)
  have this (sh g) : (if sh = 0 then 0 else Mix4 sh g pe o c) = Mix4 sh g pe o c := by simp +contextual [Mix4_d, Share_zero]
  replace e : m = ∑ j ∈ range (12), shr sh j * (pcnt (Tab pe o (Get g0 g1 g2 0 0 0 0 j)) c + 4294967296 * bcnt (Tab pe o (Get g0 g1 g2 0 0 0 0 j)) c) := by
    simp only [e, Mix_d, this, pcnt, bcnt, Nat.mod_add_div]
    --> ⊢ Mix4 (sh / 1) g0 pe o c + Mix4 (sh / 1048576) g1 pe o c + Mix4 (sh / 1099511627776) g2 pe o c = ∑ x ∈ range 12, shr sh x * «Prop» (8192 * c + Tab pe o (Get g0 g1 g2 0 0 0 0 x))
    simp [Mix4_d, sum_range_succ, sum_range_zero, shr, Get_d, Word_d, Dig_eq, Nat.div_div_eq_div_mul, add_assoc]
  simp only [mul_add, sum_add_distrib, mul_left_comm _ 4294967296, ← mul_sum, card_range, smul_eq_mul] at e l; /-> e : m = ∑ x ∈ range 12, shr sh x * pcnt (Tab pe o (Get g0 g1 g2 0 0 0 0 x)) c + 4294967296 * ∑ i ∈ range 12, shr sh i * bcnt (Tab pe o (Get g0 g1 g2 0 0 0 0 i)) c;  l : ∑ j ∈ range 12, shr sh j * pcnt (Tab pe o (Get g0 g1 g2 0 0 0 0 j)) c ≤ 12 * (1024 * 65536) -/ om [e, l]
pace
lemma which_sum (F : ℕ → ℝ) : ∑ u ∈ range (ph + q * ∑ j ∈ range (12), shr sh j), F (if u < ph then ct else Which sh g0 g1 g2 pe o ((u - ph) / q)) = ph * F ct + q * ∑ j ∈ range (12), shr sh j * F (Tab pe o (Get g0 g1 g2 0 0 0 0 j)) := by
  rw [sum_range_add, sumc fun _ h => by rw [if_pos h], mul_comm q, sum_mulr, sum_pre, mul_sum]
  --> ⊢ ∑ i ∈ range ph, F ct + ∑ i ∈ range 12, ∑ p ∈ range (shr sh i), ∑ p_1 ∈ range q, F (if ph + (q * (∑ j ∈ range i, shr sh j + p) + p_1) < ph then ct else Which sh g0 g1 g2 pe o ((ph + (q * (∑ j ∈ range i, shr sh j + p) + p_1) - ph) / q)) = ↑ph * F ct + ∑ i ∈ range 12, ↑q * (↑(shr sh i) * F (Tab pe o (Get g0 g1 g2 0 0 0 0 i)))
  refine congr_arg₂ _ (by simp) (sumc fun j h => (sumc fun p g => sumc (g := fun _ => F (Tab pe o (Get g0 g1 g2 0 0 0 0 j))) fun i k => ?_).trans (by simp; /-> j : ℕ;  h : j < 12  ⊢ ↑(shr sh j) * (↑q * F (Tab pe o (Get g0 g1 g2 0 0 0 0 j))) = ↑q * (↑(shr sh j) * F (Tab pe o (Get g0 g1 g2 0 0 0 0 j))) -/ ring))
  --> j : ℕ;  h : j < 12;  p : ℕ;  g : p < shr sh j;  i : ℕ;  k : i < q
  --> ⊢ F (if ph + (q * (∑ j ∈ range j, shr sh j + p) + i) < ph then ct else Which sh g0 g1 g2 pe o ((ph + (q * (∑ j ∈ range j, shr sh j + p) + i) - ph) / q)) = F (Tab pe o (Get g0 g1 g2 0 0 0 0 j))
  have := First_eq (fun j => if j < 12 then shr sh j else 0) (t := j) (p := p) ω[h] (by simpa [h])
  rw [sumc fun _ g => if_pos (g.trans h)] at this
  simp only [Nat.reduceLT, ↓reduceIte, shr.eq_1 sh 0, shr.eq_1 sh 1, shr.eq_1 sh 2, shr.eq_1 sh 3, shr.eq_1 sh 4, shr.eq_1 sh 5, shr.eq_1 sh 6, shr.eq_1 sh 7, shr.eq_1 sh 8, shr.eq_1 sh 9, shr.eq_1 sh 10, shr.eq_1 sh 11, Nat.reducePow] at this
  --> this : First (∑ i ∈ range j, shr sh i + p) (Share (sh / 1)) (Share (sh / 32)) (Share (sh / 1024)) (Share (sh / 32768)) (Share (sh / 1048576)) (Share (sh / 33554432)) (Share (sh / 1073741824)) (Share (sh / 34359738368)) (Share (sh / 1099511627776)) (Share (sh / 35184372088832)) (Share (sh / 1125899906842624)) (Share (sh / 36028797018963968)) 0 0 0 0 = 16 * p + j
  rw [if_neg ω[], Nat.add_sub_cancel_left, Nat.mul_add_div ω[k], Nat.div_eq_of_lt k, add_zero, Which_d, this, (sixteen ω[h] _).1]
lemma Draws_sum (F : ℕ → ℝ) (h : t < 8192) : ∑ r ∈ range (65536), F (Draws t r) = ∑ c ∈ range (512), pcnt t c * F c ∧ ∀ r < 65536, Draws t r < 512 := by
  have m (r) (h : r < 65536) : Draws t r < 512 := by simp only [Draws_d, Pot_d]; /-> ⊢ (if r % 128 < Dig (Alias (128 * t + r / 128 / 4)) (r / 128) % 128 then r / 128 else Dig (Alias (128 * t + r / 128 / 4)) (r / 128) / 128) < 512 -/ oi [h, Dig_lt (Alias (128 * t + r / 128 / 4)) (r / 128)]
  have l (c) (g : c < 512) : pcnt t c ≤ #{r ∈ range (512 * 128) | Draws t r = c} := by
    rw [card_filter, sum_mulr, sumc (g := fun e => (if e = c then Pot t e % 128 else 0) + if Pot t e / 128 = c then 128 - Pot t e % 128 else 0) fun e _ => ?_, sum_add_distrib, sum_ite_eq', if_pos (mem_range.2 g)]
    --> ⊢ pcnt t c ≤ Pot t c % 128 + ∑ x ∈ range 512, if Pot t x / 128 = c then 128 - Pot t x % 128 else 0
    · exact (f_Base t h c g).2.elim le_add_right id
    --> e : ℕ;  x✝ : e < 512
    --> ⊢ (∑ p ∈ range 128, if Draws t (128 * e + p) = c then 1 else 0) = (if e = c then Pot t e % 128 else 0) + if Pot t e / 128 = c then 128 - Pot t e % 128 else 0
    rw [sumc fun j h => by rw [Draws_d, show (128 * e + j) / 128 = e from ω[h], show (128 * e + j) % 128 = j from ω[h]], congr_arg range (Nat.add_sub_cancel' ((Pot t e).mod_lt (y := 128) ω[]).le).symm, sum_range_add]
    --> ⊢ ((∑ x ∈ range (Pot t e % 128), if (have e_1 := Pot t e; if x < e_1 % 128 then e else e_1 / 128) = c then 1 else 0) + ∑ x ∈ range (128 - Pot t e % 128), if (have e_1 := Pot t e; if Pot t e % 128 + x < e_1 % 128 then e else e_1 / 128) = c then 1 else 0) = …
    dsimp only; rw [sumc fun _ h => by rw [if_pos h]]; /-> ⊢ ((∑ i ∈ range (Pot t e % 128), if e = c then 1 else 0) + ∑ x ∈ range (128 - Pot t e % 128), if (if Pot t e % 128 + x < Pot t e % 128 then e else Pot t e / 128) = c then 1 else 0) = … -/ simp
  have s := (f_Prop t h).1
  --> s : ∑ c ∈ range 512, «Prop» (8192 * c + t) % 4294967296 = 65536
  rw [show 512 * 128 = 65536 from rfl] at l
  --> l : ∀ c < 512, pcnt t c ≤ #({r ∈ range 65536 | Draws t r = c})
  generalize 65536 = N, 512 = K at *
  --> N K : ℕ;  m : ∀ r < N, Draws t r < K;  l : ∀ c < K, pcnt t c ≤ #({r ∈ range N | Draws t r = c})
  --> s : ∑ c ∈ range K, «Prop» (8192 * c + t) % 4294967296 = N
  --> ⊢ ∑ r ∈ range N, F (Draws t r) = ∑ c ∈ range K, ↑(pcnt t c) * F c ∧ ∀ r < N, Draws t r < K
  have k : ∀ r ∈ range N, Draws t r ∈ range K := by simpa
  have e := (sum_eq_sum_iff_of_le fun c h => l c (mem_range.1 h)).1 (by rwa [← card_eq_sum_card_fiberwise k, card_range])
  --> e : ∀ i ∈ range K, pcnt t i = #({r ∈ range N | Draws t r = i})
  exact ⟨(sum_fiberwise_of_maps_to' k F).symm.trans (sum_congr rfl fun c h => by simp [e c h]), m⟩
lemma Budget_spec (hz : z ≤ 4 * p) (hq : q ≤ 32768) (h : 524288 + 1048576 * (cv / 2) ≤ bu) : bu - (524288 + 1048576 * (cv / 2)) ≤ Budget bu cv q z p ∧
    (p * Budget bu cv q z p : ℝ) ≤ p * (bu - 262144 - Sv cv * (65536 + q) * 8) + z * (Sv cv * 262144) := by
  rw [Budget_d, Sv_eq]; lets
  --> u : ℕ;  u_ : u = cv / 2 * z / p * 262144;  a : ℕ;  a_ : a = cv / 2 * (65536 + q) * 8
  --> ⊢ bu - (524288 + 1048576 * (cv / 2)) ≤ bu + Sel cv u a - (Sel cv a u + 524288) ∧ ↑p * ↑(bu + Sel cv u a - (Sel cv a u + 524288)) ≤ ↑p * (↑bu - 262144 - sg cv * ↑(cv / 2) * (65536 + ↑q) * 8) + ↑z * (sg cv * ↑(cv / 2) * 262144)
  generalize cv / 2 = g at *
  --> g : ℕ;  h : 524288 + 1048576 * g ≤ bu;  u_ : u = g * z / p * 262144;  a_ : a = g * (65536 + q) * 8
  --> ⊢ bu - (524288 + 1048576 * g) ≤ … ∧ … ≤ ↑p * (↑bu - 262144 - sg cv * ↑g * (65536 + ↑q) * 8) + ↑z * (sg cv * ↑g * 262144)
  rw [mul_comm] at u_; rw [add_comm _ 524288]
  --> u_ : u = 262144 * (g * z / p)
  --> ⊢ bu - (524288 + 1048576 * g) ≤ bu + Sel cv u a - (524288 + Sel cv a u) ∧ ↑p * ↑(bu + Sel cv u a - (524288 + Sel cv a u)) ≤ …
  have hu : u ≤ 1048576 * g := by grw [u_, Nat.div_le_of_le_mul (n := 4 * g) (by grw [hz]; linarith)]; /-> ⊢ 262144 * (4 * g) ≤ 1048576 * g -/ omega
  have ha : a ≤ 1048576 * g := by grw [a_, hq]; /-> ⊢ g * (65536 + 32768) * 8 ≤ 1048576 * g -/ omega
  refine ⟨by simp only [Sel_eq]; oi [hu, ha, h], ?_⟩
  --> ⊢ ↑p * ↑(bu + Sel cv u a - (524288 + Sel cv a u)) ≤ ↑p * (↑bu - 262144 - sg cv * ↑g * (65536 + ↑q) * 8) + ↑z * (sg cv * ↑g * 262144)
  have e := @Nat.sub_add_cancel (bu + Sel cv u a) (524288 + Sel cv a u) (by simp only [Sel_eq]; /-> ⊢ (524288 + if cv % 2 = 1 then u else a) ≤ bu + if cv % 2 = 1 then a else u -/ oi [hu, ha, h])
  --> e : bu + Sel cv u a - (524288 + Sel cv a u) + (524288 + Sel cv a u) = bu + Sel cv u a
  obtain rfl | p0 := eq_or_ne p 0
  --> hz : z ≤ 4 * 0;  u_ : u = 262144 * (g * z / 0)  ⊢ ↑0 * … ≤ ↑0 * … + ↑z * (sg cv * ↑g * 262144)
  · simp [show z = 0 from ω[hz]]
  --> p0 : p ≠ 0
  obtain ⟨ε, b, f⟩ := floor_err (g * z) p0
  --> ε : ℝ;  b : |ε| ≤ 1;  f : ↑(g * z / p) = ↑(g * z) / ↑p - ε
  generalize bu + _ - _ = B at e
  --> B : ℕ;  e : B + (524288 + Sel cv a u) = bu + Sel cv u a
  --> ⊢ ↑p * ↑B ≤ ↑p * (↑bu - 262144 - sg cv * ↑g * (65536 + ↑q) * 8) + ↑z * (sg cv * ↑g * 262144)
  apply congr_arg (Nat.cast (R := ℝ)) at e
  --> e : ↑(B + (524288 + Sel cv a u)) = ↑(bu + Sel cv u a)
  rw [abs_le] at b
  --> b : -1 ≤ ε ∧ ε ≤ 1
  simp only [Sel_eq, sg_eq, a_, u_] at e ⊢; push_cast at e f; field_simp at f
  --> e : ↑B + (524288 + if cv % 2 = 1 then 262144 * ↑(g * z / p) else ↑g * (65536 + ↑q) * 8) = ↑bu + if cv % 2 = 1 then ↑g * (65536 + ↑q) * 8 else 262144 * ↑(g * z / p)
  --> f : ↑(g * z / p) * ↑p = ↑g * ↑z - ↑p * ε
  --> ⊢ ↑p * ↑B ≤ ↑p * (↑bu - 262144 - (if cv % 2 = 1 then -1 else 1) * ↑g * (65536 + ↑q) * 8) + ↑z * ((if cv % 2 = 1 then -1 else 1) * ↑g * 262144)
  have : (0 : ℝ) ≤ p := pos!
  clear * - e f b this; split_ifs at e ⊢ <;> nlinarith
pace
lemma round_le {X Y : ℝ} (h : |X| ≤ 1) (g : |Y| ≤ 1) (b) : sg b * X * Y ≤ 1 := by grw [le_abs_self (_ * Y), abs_mul, abs_mul, h, g]; /-> ⊢ |sg b| * 1 * 1 ≤ 1 -/ simp
variable [Env]
lemma Hyp.go (H : Hyp fuel nest G Φ) (A : At S k u0 u1 u2 u3 u4 u5 u6 y pat) (hy : In 63 y) (hJ : 2 ∈ J) (hk : kk = k + 24 * min nest 1) (he : pe = 16 * (k % 2) + pat) (hc : c < 512)
    (hl : Load b kk pat nest ≤ ph * (a / 32768)) (p0 : ph ≠ 0) (hp : ph * pcnt ct c + q * (Mix sh g0 g1 g2 pe o c % 4294967296) = p) (ht : ct = 256 * pe + (225 + kk / 2))
    (ha : Budget bu cv qt (2 * (ph * pcnt ct c) + q * (Mix sh g0 g1 g2 pe o c / 4294967296)) p = a) :
    ∃ X, Tr (pay G) (Ix pos fuel fuel J) (fun dr sel => w_go fuel pos dr nest sel bu b hint k u0 u1 u2 u3 u4 u5 u6 y pat pe ct o g0 g1 g2 sh q qt ph cv c) X ∧ p * X ≤ p * a + p - Sv b / 2147483648 * Φ (cK (k % 2) S (pt y) c) := by
  have q := k.mod_lt two_pos
  --> hp : ph * pcnt ct c + q✝ * (Mix sh g0 g1 g2 pe o c % 4294967296) = p
  --> ha : Budget bu cv qt (2 * (ph * pcnt ct c) + q✝ * (Mix sh g0 g1 g2 pe o c / 4294967296)) p = a
  --> q : k % 2 < 2
  --> ⊢ ∃ X, Tr (pay G) (Ix pos fuel fuel J) (fun dr sel => w_go fuel pos dr nest sel bu b hint k u0 u1 u2 u3 u4 u5 u6 y pat pe ct o g0 g1 g2 sh q✝ qt ph cv c) X ∧ …
  have n := need_ok A.two A.hk (A.pat.trans_lt (ptn_lt _ _)) hc nest
  --> n : COpen (512 * (16 * (k % 2) + pat) + c) / 4 * Aft nest (Left k (cS (k % 2) c)) (k % 2 + cS (k % 2) c % 2) (cLo (k % 2) c) (cN (k % 2) c) ≤ pcnt (256 * (16 * (k % 2) + pat) + (225 + (k + 24 * min nest 1) / 2)) c * need nest k pat * 68719476736
  rw [← he, need, ← hk, ← ht] at n; rw [Load_d] at hl
  --> hl : (b / 2097152 + 1) * (Need (16 * kk + pat) * max nest 1) ≤ ph * (a / 32768)
  --> n : COpen (512 * pe + c) / 4 * … ≤ pcnt ct c * (Need (16 * kk + pat) * max nest 1) * 68719476736
  simp only [w_go_d, ← cS.eq_1, ← cLo.eq_1, ← pcnt.eq_1, hp, ha]; simp only [← cN.eq_1]
  replace hp := Nat.le.intro hp
  --> hp : ph * pcnt ct c ≤ p  ⊢ (long)
  generalize e : COpen _ = cm at n
  --> cm : ℕ;  e : COpen (512 * pe + c) = cm;  n : cm / 4 * … ≤ …  ⊢ (long)
  obtain e | ⟨z, sp, e⟩ := COpen_eq A.mem q hc (A.pat ▸ he ▸ e.symm)
  --> e : cm / 4 = 0 ∧ cK (k % 2) S (pt y) c = 0  ⊢ (long)
  · exact ⟨a, by simp only [w_item_d, if_pos (show cm < 4 from ω[e.1])]; exact .done le_rfl, by simp [e]⟩
  --> z : cm / 4 ≠ 0;  sp : Sp (Row (cS (k % 2) c) (ptn S (pt y))) (cLo (k % 2) c) (cN (k % 2) c) cm
  --> e : #(rem S (pt y) (cS (k % 2) c)) = Left (#S) (cS (k % 2) c)  ⊢ (long)
  rw [← A.pat] at sp
  --> sp : Sp (Row (cS (k % 2) c) pat) (cLo (k % 2) c) (cN (k % 2) c) cm  ⊢ (long)
  refine ⟨_, H.item (S := rem S (pt y) (cS (k % 2) c)) sp ?_ ?_ hy hJ, ?_⟩
  · have D := (A.has.partner (s := cS (k % 2) c) hy.mono rfl (.mk rfl rfl rfl rfl rfl rfl rfl rfl)).2
    rwa [← D.card, e, A.card] at D
  --> ⊢ Odds b (cm / 4) p / 2 * Aft nest (Left k (cS (k % 2) c)) (k % 2 + cS (k % 2) c % 2) (cLo (k % 2) c) (cN (k % 2) c) ≤ 1024 * a
  · rw [Odds_eq, show ∀ a, (2 * a + b % 2) / 2 = a from ω[], mul_comm]
    --> ⊢ … * (b / 2 * (cm / 4) / (2147483648 * p)) ≤ 1024 * a
    refine (Nat.mul_div_le_mul_div_assoc _ _ _).trans (Nat.div_le_of_le_mul ?_)
    --> ⊢ … * (b / 2 * (cm / 4)) ≤ 2147483648 * p * (1024 * a)
    grw [← hp, ← a.mul_div_le 32768, show b / 2 ≤ (b / 2097152 + 1) * 1048576 from ω[]]
    --> ⊢ … * ((b / 2097152 + 1) * 1048576 * (cm / 4)) ≤ 2147483648 * (ph * pcnt ct c) * (1024 * (32768 * (a / 32768)))
    linear_combination n * ((b / 2097152 + 1) * 1048576) + hl * pcnt ct c * 72057594037927936
  --> ⊢ ↑p * (↑a - Sv (Odds b (cm / 4) p) * Φ ((op (k % 2 + cS (k % 2) c % 2) (rem S (pt y) (cS (k % 2) c)) (pt y)) (cu (Row (cS (k % 2) c) pat) (cLo (k % 2) c) (cN (k % 2) c)))) ≤ …
  rw [cK, ← A.pat, ← (unit_of norm_ks).2, ← cu, map_smul, map_smul, ← sp.1]
  --> ⊢ … ≤ ↑p * ↑a + ↑p - Sv b / 2147483648 * ↑(cm / 4) • Φ ((op (k % 2 + cS (k % 2) c % 2) (rem S (pt y) (cS (k % 2) c)) (pt y)) (cu (Row (cS (k % 2) c) pat) (cLo (k % 2) c) (cN (k % 2) c)))
  replace z : p ≠ 0 := by rintro rfl; simp [p0] at hp; grw [hp, Aft, ← (WW_range H.hn _).1, zero_mul] at n; /-> n : cm / 4 * 64 ≤ 0 * 68719476736;  ha : Budget bu cv qt (2 * (ph * pcnt ct c) + q✝ * (Mix sh g0 g1 g2 pe o c / 4294967296)) 0 = a;  hp : pcnt ct c = 0  ⊢ False -/ om [n, z]
  obtain ⟨ε, e, f⟩ := floor_err (b / 2 * (cm / 4)) (p := 2147483648 * p) ω[z]
  --> ε : ℝ;  e : |ε| ≤ 1
  --> f : ↑(b / 2 * (cm / 4) / (2147483648 * p)) = ↑(b / 2 * (cm / 4)) / ↑(2147483648 * p) - ε
  generalize hv : Φ _ = v
  --> v : ℝ
  --> hv : Φ ((op (k % 2 + cS (k % 2) c % 2) (rem S (pt y) (cS (k % 2) c)) (pt y)) (cu (Row (cS (k % 2) c) pat) (cLo (k % 2) c) (cN (k % 2) c))) = v
  --> ⊢ ↑p * (↑a - Sv (Odds b (cm / 4) p) * v) ≤ ↑p * ↑a + ↑p - Sv b / 2147483648 * ↑(cm / 4) • v
  have := round_le e (hv ▸ H.op (unit_of norm_ks).1) b
  --> this : sg b * ε * v ≤ 1
  rw [Sv_of Odds_eq, f, Sv_eq, smul_eq_mul]; push_cast; field_simp
  --> ⊢ ↑p * ↑a * 2147483648 - sg b * (↑(b / 2) * ↑(cm / 4) - ↑p * 2147483648 * ε) * v ≤ ↑p * 2147483648 * (↑a + 1) - sg b * ↑(b / 2) * ↑(cm / 4) * v
  linear_combination this * (p : ℝ) * 2147483648
lemma Hyp.move (H : Hyp fuel nest G Φ) (A : At S k u0 u1 u2 u3 u4 u5 u6 y pat) (hb : 0 ≤ bu - Sv b * mval Φ S (pt y)) (hJ : 2 ∈ J := by decide) :
    TrS G (Ix pos fuel fuel J) 2147483648 (fun r => (fun dr sel => w_move fuel pos dr nest sel bu b hint k u0 u1 u2 u3 u4 u5 u6 y pat r)) ((2147483648 : ℕ) * (bu - Sv b * mval Φ S (pt y))) := by
  simp -zeta only [w_move_d]; lets
  --> kk : ℕ;  kk_ : kk = k + 24 * min nest 1;  pe : ℕ;  pe_ : pe = 16 * (k % 2) + pat;  ne : ℕ
  --> ne_ : ne = Load b kk pat nest;  ct : ℕ;  ct_ : ct = 256 * pe + (225 + kk / 2);  lv : ℕ
  --> lv_ : lv = hint % 4294967296;  o : ℕ;  o_ : o = 65536 - y;  g0 : ℕ;  g0_ : g0 = u0;  g1 : ℕ
  --> g1_ : g1 = if 4 < k then u1 else u0 + 4611756388245323776;  g2 : ℕ
  --> g2_ : g2 = if 8 < k then u2 else (y - 16384) * 281479271743489 + 844433520132096;  sh : ℕ
  --> sh_ : sh = (if lv = 0 then 0 else if k < 12 then Haf k u0 u1 u2 y pe lv 0 else Rough u0 u1 u2 y) % 1152921504606846976
  --> ts : ℕ;  ts_ : ts = if sh = 0 then 0 else Total sh;  spare : ℕ
  --> spare_ : spare = if sh = 0 then 0 else min (min (1099511627776 - 1) (b / 2147483648 * lv) * 2048) ((bu - ne) / 4)
  --> nd : ℕ;  nd_ : nd = ne / ((bu - (spare + 524288)) / 32768) + 1;  q : ℕ
  --> q_ : q = (32768 - max (min (nd * 287 / 256) (nd / 2 + 16384 + 1)) 279) / ts;  qt : ℕ
  --> qt_ : qt = q * ts;  ph : ℕ;  ph_ : ph = if 0 < qt then 32768 - qt else min 32768 (nd * 287 / 256 + 1)
  --> cv : ℕ
  --> cv_ : cv = 2 * min (spare / 1048576) (b / 2147483648 * lv / 65536 * PerSite (k % 32) / q) + (b + k + 1) % 2
  --> ⊢ (long)
  by_cases u : ph + qt ≤ 32768 ∧ ne ≤ ph * ((bu - (524288 + cv / 2 * 1048576)) / 32768) ∧ Far y 63 = 0; swap
  --> u : ¬(ph + qt ≤ 32768 ∧ ne ≤ ph * ((bu - (524288 + cv / 2 * 1048576)) / 32768) ∧ Far y 63 = 0)
  --> ⊢ (long)
  · simp only [if_neg u]; /-> ⊢ TrS G (Ix pos fuel fuel J) 2147483648 (fun r dr sel => 0) (↑2147483648 * (↑bu - Sv b * mval Φ S (pt y))) -/ exact .const (.fail hb)
  --> u : ph + qt ≤ 32768 ∧ ne ≤ ph * ((bu - (524288 + cv / 2 * 1048576)) / 32768) ∧ Far y 63 = 0  ⊢ (long)
  simp only [if_pos u]
  --> ⊢ TrS G (Ix pos fuel fuel J) 2147483648 (fun r dr sel => if r / 65536 < ph + qt then w_go fuel pos dr nest sel bu b hint k u0 u1 u2 u3 u4 u5 u6 y pat pe ct o g0 g1 g2 sh q qt ph cv (Draws (if r / 65536 < ph then ct else Which sh g0 g1 g2 pe o ((r / 65536 - ph) / q)) (r % 65536)) else if sel = 0 then Budget bu cv qt 2 1 else 0) …
  rw [ts_, Total_eq] at qt_; rw [Far_eq, ne_, mul_comm _ 1048576] at u
  --> qt_ : qt = q * ∑ j ∈ range 12, shr sh j
  --> u : ph + qt ≤ 32768 ∧ Load b kk pat nest ≤ ph * ((bu - (524288 + 1048576 * (cv / 2))) / 32768) ∧ In 63 y
  obtain ⟨p, l, hy⟩ := u
  --> p : ph + qt ≤ 32768;  l : Load b kk pat nest ≤ ph * ((bu - (524288 + 1048576 * (cv / 2))) / 32768)
  --> hy : In 63 y
  clear lv_ o_ g0_ g1_ g2_ sh_ ts_ spare_ nd_ q_ ph_ cv_
  have p16 := A.pat.trans_lt (ptn_lt _ _)
  --> p16 : pat < 16
  have t0 : ct < 8192 := ω[p16, ct_, kk_, pe_, A.hk]
  have t1 (j) : Tab pe o j < 8192 := by rw [Tab_d]; /-> ⊢ 256 * pe + TabOf (o + j) % 256 < 8192 -/ om [p16, pe_]
  have z : 0 < Load b kk pat nest := by have := (f_Top (16 * kk + pat) ω[kk_, A.hk, p16]).1; rw [Load_d]; /-> this : 16384 ≤ Need (16 * kk + pat)  ⊢ 0 < (b / 2097152 + 1) * (Need (16 * kk + pat) * max nest 1) -/ exact Nat.mul_pos (Nat.add_one_pos _) (Nat.mul_pos ω[this] ω[])
  obtain ⟨p0, b0⟩ := mul_ne_zero_iff.1 (z.trans_le l).ne'
  --> p0 : ph ≠ 0;  b0 : (bu - (524288 + 1048576 * (cv / 2))) / 32768 ≠ 0
  have B {z p'} (h) := Budget_spec (z := z) (p := p') (q := qt) (cv := cv) (bu := bu) h ω[p] ω[b0]
  --> B : ∀ {z p' : ℕ}, z ≤ 4 * p' → bu - (524288 + 1048576 * (cv / 2)) ≤ Budget bu cv qt z p' ∧ ↑p' * ↑(Budget bu cv qt z p') ≤ ↑p' * (↑bu - 262144 - Sv cv * (65536 + ↑qt) * 8) + ↑z * (Sv cv * 262144)
  have M (c) (h : c < 512) := (Mix_eq (.refl (Mix sh g0 g1 g2 pe o c))).resolve_right fun ⟨j, g⟩ => g.not_ge ((le_sumr _ h).trans (f_Prop _ (t1 j)).1.le)
  --> M : ∀ c < 512, Mix sh g0 g1 g2 pe o c % 4294967296 = ∑ j ∈ range 12, shr sh j * pcnt (Tab pe o (Get g0 g1 g2 0 0 0 0 j)) c ∧ Mix sh g0 g1 g2 pe o c / 4294967296 = ∑ j ∈ range 12, shr sh j * bcnt (Tab pe o (Get g0 g1 g2 0 0 0 0 j)) c
  have C (c) (h : c < 512) := @B (2 * (ph * pcnt ct c) + q * (Mix sh g0 g1 g2 pe o c / 4294967296)) (ph * pcnt ct c + q * (Mix sh g0 g1 g2 pe o c % 4294967296)) (by
    --> c : ℕ;  h : c < 512
    --> ⊢ 2 * (ph * pcnt ct c) + q * (Mix sh g0 g1 g2 pe o c / 4294967296) ≤ 4 * (ph * pcnt ct c + q * (Mix sh g0 g1 g2 pe o c % 4294967296))
    simp only [M c h, mul_add, mul_left_comm 4, mul_sum _ _ 4, mul_left_comm 2]; gcongr; /-> ⊢ 2 ≤ 4 -/ exacts [ω[], (f_Base _ (t1 _) c h).1])
  choose! X X1 X2 using fun c hc => H.go (pos := pos) (hint := hint) A hy hJ kk_ pe_ hc (l.trans (Nat.mul_le_mul_left _ (Nat.div_le_div_right (C c hc).1))) p0 rfl ct_ rfl
  --> X : ℕ → ℝ
  --> X1 : ∀ c < 512, Tr (pay G) (Ix pos fuel fuel J) (fun dr sel => w_go fuel pos dr nest sel bu b hint k u0 u1 u2 u3 u4 u5 u6 y pat pe ct o g0 g1 g2 sh q qt ph cv c) (X c)
  --> X2 : ∀ c < 512, ↑(ph * pcnt ct c + q * (Mix sh g0 g1 g2 pe o c % 4294967296)) * X c ≤ ↑(ph * pcnt ct c + q * (Mix sh g0 g1 g2 pe o c % 4294967296)) * ↑(Budget bu cv qt (2 * (ph * pcnt ct c) + q * (Mix sh g0 g1 g2 pe o c / 4294967296)) (ph * pcnt ct c + q * (Mix sh g0 g1 g2 pe o c % 4294967296))) + ↑(ph * pcnt ct c + q * (Mix sh g0 g1 g2 pe o c % 4294967296)) - Sv b / 2147483648 * Φ (cK (k % 2) S (pt y) c)
  obtain ⟨m, hm⟩ : ∃ m, 2147483648 = 65536 * (ph + qt) + m := exists_add_of_le ω[p]
  nth_rw 1 [hm]
  --> ⊢ TrS G (Ix pos fuel fuel J) (65536 * (ph + qt) + m) … …
  have D (u) := Draws_sum (t := if u < ph then ct else Which sh g0 g1 g2 pe o ((u - ph) / q)) X (by rw [Which_d]; split_ifs; /-> u : ℕ;  h✝ : u < ph  ⊢ ct < 8192 -/ exacts [t0, t1 _])
  --> D : ∀ (u : ℕ), ∑ r ∈ range 65536, X (Draws (if u < ph then ct else Which sh g0 g1 g2 pe o ((u - ph) / q)) r) = ∑ c ∈ range 512, ↑(pcnt (if u < ph then ct else Which sh g0 g1 g2 pe o ((u - ph) / q)) c) * X c ∧ ∀ r < 65536, Draws (if u < ph then ct else Which sh g0 g1 g2 pe o ((u - ph) / q)) r < 512
  refine .le (.add (X := ∑ c ∈ range (512), (ph * pcnt ct c + q * (Mix sh g0 g1 g2 pe o c % 4294967296) : ℕ) * X c) (.congr ⟨_, fun r _ => X1 _ ((D (r / 65536)).2 (r % 65536) ω[]), le_of_eq ?_⟩ fun r h => ?_)
    ((TrS.const (.done (bu := Budget bu cv qt 2 1) le_rfl)).congr fun r _ => ?_)) ?_
  --> ⊢ ∑ r ∈ range (65536 * (ph + qt)), X … = ∑ c ∈ range 512, ↑(ph * pcnt ct c + q * (Mix sh g0 g1 g2 pe o c % 4294967296)) * X c
  · rw [mul_comm, sum_mulr, sumc fun u _ => .trans (sumc fun r h => by rw [show (65536 * u + r) / 65536 = u from ω[h], show _ % 65536 = r from ω[h]]) (D u).1, sum_comm]
    --> ⊢ ∑ y ∈ range 512, ∑ x ∈ range (ph + qt), ↑(pcnt (if x < ph then ct else Which sh g0 g1 g2 pe o ((x - ph) / q)) y) * X y = …
    exact sumc fun c h => by rw [← sum_mul, qt_, which_sum (pcnt · c), (M c h).1]; /-> c : ℕ;  h : c < 512  ⊢ (↑ph * ↑(pcnt ct c) + ↑q * ∑ j ∈ range 12, ↑(shr sh j) * ↑(pcnt (Tab pe o (Get g0 g1 g2 0 0 0 0 j)) c)) * X c = ↑(ph * pcnt ct c + q * ∑ j ∈ range 12, shr sh j * pcnt (Tab pe o (Get g0 g1 g2 0 0 0 0 j)) c) * X c -/ simp only [Nat.cast_add, Nat.cast_mul, Nat.cast_sum]
  --> r : ℕ;  h : r < 65536 * (ph + qt)
  --> ⊢ (fun dr sel => …) = fun dr sel => w_go fuel pos dr nest sel bu b hint k u0 u1 u2 u3 u4 u5 u6 y pat pe ct o g0 g1 g2 sh q qt ph cv (Draws (if r / 65536 < ph then ct else Which sh g0 g1 g2 pe o ((r / 65536 - ph) / q)) (r % 65536))
  · ext; /-> x✝¹ : Draw  ⊢ (if r / 65536 < ph + qt then w_go fuel pos x✝¹ nest x✝ bu b hint k u0 u1 u2 u3 u4 u5 u6 y pat pe ct o g0 g1 g2 sh q qt ph cv … else if x✝ = 0 then Budget bu cv qt 2 1 else 0) = w_go fuel pos x✝¹ nest x✝ bu b hint k u0 u1 u2 u3 u4 u5 u6 y pat pe ct o g0 g1 g2 sh q qt ph cv … -/ exact if_pos ω[h]
  --> r : ℕ;  x✝ : r < m
  --> ⊢ (fun dr sel => if (65536 * (ph + qt) + r) / 65536 < ph + qt then w_go fuel pos dr nest sel bu b hint k u0 u1 u2 u3 u4 u5 u6 y pat pe ct o g0 g1 g2 sh q qt ph cv (Draws (if (65536 * (ph + qt) + r) / 65536 < ph then ct else Which sh g0 g1 g2 pe o (((65536 * (ph + qt) + r) / 65536 - ph) / q)) ((65536 * (ph + qt) + r) % 65536)) else …) = fun x s => if s = 0 then Budget bu cv qt 2 1 else 0
  · ext; /-> x✝¹ : Draw  ⊢ (if … then w_go fuel pos x✝¹ nest x✝ bu b hint k u0 u1 u2 u3 u4 u5 u6 y pat pe ct o g0 g1 g2 sh q qt ph cv … else if x✝ = 0 then Budget bu cv qt 2 1 else 0) = if x✝ = 0 then Budget bu cv qt 2 1 else 0 -/ exact if_neg ω[]
  --> ⊢ ∑ c ∈ range 512, ↑(ph * pcnt ct c + q * (Mix sh g0 g1 g2 pe o c % 4294967296)) * X c + ↑m * ↑(Budget bu cv qt 2 1) ≤ ↑2147483648 * (↑bu - Sv b * mval Φ S (pt y))
  replace B := (@B 2 1 ω[]).2
  --> B : ↑1 * ↑(Budget bu cv qt 2 1) ≤ ↑1 * (↑bu - 262144 - Sv cv * (65536 + ↑qt) * 8) + ↑2 * (Sv cv * 262144)
  grw [suml X2, sum_sub_distrib, sum_add_distrib, suml (C · · |>.2)]
  --> ⊢ ∑ i ∈ range 512, (↑(ph * pcnt ct i + q * (Mix sh g0 g1 g2 pe o i % 4294967296)) * (↑bu - 262144 - Sv cv * (65536 + ↑qt) * 8) + ↑(2 * (ph * pcnt ct i) + q * (Mix sh g0 g1 g2 pe o i / 4294967296)) * (Sv cv * 262144)) + ∑ x ∈ range 512, ↑(ph * pcnt ct x + q * (Mix sh g0 g1 g2 pe o x % 4294967296)) - ∑ x ∈ range 512, Sv b / 2147483648 * Φ (cK (k % 2) S (pt y) x) + ↑m * ↑(Budget bu cv qt 2 1) ≤ …
  simp only [sum_add_distrib, ← sum_mul, ← mul_sum, ← Nat.cast_sum, sumc (M · · |>.1), sumc (M · · |>.2), sum_comm (s := range 512), pcnt, bcnt, f_Prop _ t0, f_Prop _ (t1 _), ← map_sum, ← mvs_class (k.mod_lt two_pos), mval, A.card]
  --> ⊢ ↑(ph * 65536 + q * ((∑ i ∈ range 12, shr sh i) * 65536)) * … + ↑(2 * (ph * 65536) + q * ((∑ i ∈ range 12, shr sh i) * 196608)) * (Sv cv * 262144) + ↑(ph * 65536 + q * ((∑ i ∈ range 12, shr sh i) * 65536)) - Sv b / 2147483648 * Φ (mvs (38 + k % 2) S (pt y)) + ↑m * ↑(Budget bu cv qt 2 1) ≤ ↑2147483648 * (↑bu - Sv b * (Φ (mvs (38 + k % 2) S (pt y)) / 4611686018427387904))
  apply congr_arg (Nat.cast (R := ℝ)) at hm
  --> hm : ↑2147483648 = ↑(65536 * (ph + qt) + m)
  replace qt_ := congr_arg (Nat.cast (R := ℝ)) qt_
  --> qt_ : ↑qt = ↑(q * ∑ j ∈ range 12, shr sh j)
  rw [Nat.cast_add, Nat.cast_mul] at hm; clear * - hm B qt_
  --> hm : ↑2147483648 = ↑65536 * ↑(ph + qt) + ↑m
  push_cast at hm B qt_ ⊢
  --> hm : 2147483648 = 65536 * (↑ph + ↑qt) + ↑m
  --> B : 1 * ↑(Budget bu cv qt 2 1) ≤ 1 * (↑bu - 262144 - Sv cv * (65536 + ↑qt) * 8) + 2 * (Sv cv * 262144)
  --> qt_ : ↑qt = ↑q * ∑ x ∈ range 12, ↑(shr sh x)
  --> ⊢ (↑ph * 65536 + ↑q * ((∑ x ∈ range 12, ↑(shr sh x)) * 65536)) * … + (2 * (↑ph * 65536) + ↑q * ((∑ x ∈ range 12, ↑(shr sh x)) * 196608)) * (Sv cv * 262144) + (↑ph * 65536 + ↑q * ((∑ x ∈ range 12, ↑(shr sh x)) * 65536)) - … + ↑m * ↑(Budget bu cv qt 2 1) ≤ 2147483648 * …
  grw [one_mul] at B; grw [B, eq_sub_of_add_eq' hm.symm, qt_]; /-> B : ↑(Budget bu cv qt 2 1) ≤ 1 * (↑bu - 262144 - Sv cv * (65536 + ↑qt) * 8) + 2 * (Sv cv * 262144)  ⊢ … * (↑bu - 262144 - Sv cv * (65536 + ↑q * ∑ x ∈ range 12, ↑(shr sh x)) * 8) + … + … - … + (2147483648 - 65536 * (↑ph + ↑q * ∑ x ∈ range 12, ↑(shr sh x))) * (1 * (↑bu - 262144 - Sv cv * (65536 + ↑q * ∑ x ∈ range 12, ↑(shr sh x)) * 8) + 2 * (Sv cv * 262144)) ≤ … -/ linarith

pace
lemma Locate_eq (hi : i < k) (hp : p < SiteNeed k w0 w1 w2 w3 w4 w5 w6 kk i) : Locate k k w0 w1 w2 w3 w4 w5 w6 kk (∑ j ∈ range (i), SiteNeed k w0 w1 w2 w3 w4 w5 w6 kk j + p) = i := by
  have s (i p) (h : i < k) : Locate (k - i) k w0 w1 w2 w3 w4 w5 w6 kk p = if p < SiteNeed k w0 w1 w2 w3 w4 w5 w6 kk i then i else Locate (k - (i + 1)) k w0 w1 w2 w3 w4 w5 w6 kk (p - SiteNeed k w0 w1 w2 w3 w4 w5 w6 kk i) := by
    rw [Locate_d]; /-> ⊢ (have z := SiteNeed k w0 w1 w2 w3 w4 w5 w6 kk (k - (k - i)); if k - i = 0 then 0 else if p < z then k - (k - i) else Locate (k - i - 1) k w0 w1 w2 w3 w4 w5 w6 kk (p - z)) = … -/ simp only [Nat.sub_sub_self h.le, Nat.sub_ne_zero_of_lt h, if_false, Nat.sub_sub]
  have this (i p) (h : i < k) : Locate k k w0 w1 w2 w3 w4 w5 w6 kk (∑ j ∈ range (i), SiteNeed k w0 w1 w2 w3 w4 w5 w6 kk j + p) = Locate (k - i) k w0 w1 w2 w3 w4 w5 w6 kk p := by
    induction' i with t i generalizing p
    --> hi : i < k;  hp : p✝ < SiteNeed k w0 w1 w2 w3 w4 w5 w6 kk i;  h : 0 < k
    --> ⊢ Locate k k w0 w1 w2 w3 w4 w5 w6 kk (∑ j ∈ range 0, … + p) = Locate (k - 0) k w0 w1 w2 w3 w4 w5 w6 kk p
    · simp
    --> t : ℕ
    --> i : ∀ (p : ℕ), t < k → Locate k k w0 w1 w2 w3 w4 w5 w6 kk (∑ j ∈ range t, SiteNeed k w0 w1 w2 w3 w4 w5 w6 kk j + p) = Locate (k - t) k w0 w1 w2 w3 w4 w5 w6 kk p
    --> h : t + 1 < k
    --> ⊢ Locate k k w0 w1 w2 w3 w4 w5 w6 kk (∑ j ∈ range (t + 1), … + p) = Locate (k - (t + 1)) k w0 w1 w2 w3 w4 w5 w6 kk p
    rw [sum_range_succ, add_assoc, i _ ω, s _ _ ω]; /-> ⊢ (if SiteNeed k w0 w1 w2 w3 w4 w5 w6 kk t + p < SiteNeed k w0 w1 w2 w3 w4 w5 w6 kk t then t else Locate (k - (t + 1)) k w0 w1 w2 w3 w4 w5 w6 kk (SiteNeed k w0 w1 w2 w3 w4 w5 w6 kk t + p - SiteNeed k w0 w1 w2 w3 w4 w5 w6 kk t)) = … -/ simp
  rw [this i p hi, s i p hi, if_pos hp]
lemma sum_rot (f : ℕ → ℝ) : ∑ i ∈ range (k), f (if i + 1 < k then i + 1 else 0) = ∑ i ∈ range (k), f i := by
  rcases k with _ | k
  --> ⊢ ∑ i ∈ range 0, f (if i + 1 < 0 then i + 1 else 0) = ∑ i ∈ range 0, f i
  · rfl
  --> ⊢ ∑ i ∈ range (k + 1), f (if i + 1 < k + 1 then i + 1 else 0) = ∑ i ∈ range (k + 1), f i
  rw [sum_range_succ, sum_range_succ', if_neg ω, sumc fun _ _ => by rw [if_pos ω]]
set_option maxHeartbeats 800000 in
lemma Hyp.site (H : Hyp fuel nest G Φ) (hS : Has 126 S k z0 z1 z2 z3 z4 z5 z6) (h2 : 2 ≤ k) (hu : 1099511627776 ≤ bu ∧ bu < 72057594037927936) (hb : (if nest = 0 then 64 else 63) * (b / 2 * WW nest (2 * k + k % 2)) ≤ 65536 * bu)
    (hJ : 0 ∈ J ∧ 2 ∈ J.erase 0 := by decide) : Tr (pay G) (Ix pos fuel fuel J) (fun dr sel => w_site fuel pos dr nest sel bu hint b o g q k z0 z1 z2 z3 z4 z5 z6) (bu - Sv b * Φ (MM (mon S)) - 2) := by
  simp -zeta only [w_site_d]; lets
  --> kk : ℕ;  kk_ : kk = k + 24 * min nest 1;  bd : ℕ;  bd_ : bd = Mulhi (b / 2) (InvD k);  top : ℕ
  --> top_ : top = Top kk * max nest 1;  most : ℕ;  most_ : most = (bd * k / 1048576 + 1) * top;  gp : ℕ
  --> gp_ : gp = q / 67108864;  cp : ℕ;  cp_ : cp = most / (bu / 17203);  live : ℕ
  --> live_ : live = min 1024 (max gp (cp + min (cp * (Rate k / 65536)) (gp * 22) / 16) / 16 + 1);  ga : ℕ
  --> ga_ : ga = min (g / 16) ((bu / 1024 * live - most) / 4096) / live;  gc : ℕ
  --> gc_ : gc = if k < 12 then ga else 0;  sc : ℕ;  sc_ : sc = gc * 2;  ga1 : ℕ
  --> ga1_ : ga1 = gc * (1024 - live);  ga0 : ℕ;  ga0_ : ga0 = gc * live;  bk : ℕ
  --> bk_ : bk = (bu - 262144) / 1024;  sg : ℕ;  sg_ : sg = b + k;  ba : ℕ
  --> ba_ : ba = bk + 2 * ga1 * (sg % 2) - ga1;  bz : ℕ;  bz_ : bz = bk + ga0 - 2 * ga0 * (sg % 2);  gr : ℕ
  --> gr_ : gr = q / live;  h : ℕ
  --> h_ : h = if 0 < hint % 8 ∧ 5 < k then (hint - 1) * 4294967296 else hint / 8 * 34359738368 + if 48318382 < gr then o % 16777216 else if 10737418 < gr then 0 else if 2684355 < gr then 4294967296 else if 0 < gr then 8589934592 else 17179869184
  --> b1 : ℕ;  b1_ : b1 = bd * k / live * 1024;  heavy : ℕ
  --> heavy_ : heavy = if 0 < live ∧ live ≤ 1024 ∧ (b1 / 1048576 + 1) * top + 1048576 * sc + 16777216 ≤ 1024 * ba ∧ live * ba + (1024 - live) * bz + 262144 ≤ bu then 0 else 1
  --> tot : ℕ;  tot_ : tot = if heavy = 0 then 1024 * k else Needs k z0 z1 z2 z3 z4 z5 z6 kk
  --> ⊢ Tr (pay G) (Ix pos fuel fuel J) (fun dr sel => have r := randint dr (4 * (pos + fuel) + 0) (tot * 2147483648); if heavy = 0 ∧ live ≤ r / 2147483648 % 1024 then if sel = 0 then 1024 * bz else 0 else w_at fuel pos dr nest sel bu b o k z0 z1 z2 z3 z4 z5 z6 kk bd sc ba h b1 heavy tot r (if heavy = 0 then r / 2147483648 / 1024 else Locate k k z0 z1 z2 z3 z4 z5 z6 kk (r / 2147483648))) (↑bu - Sv b * Φ (MM (mon S)) - 2)
  clear most_ gp_ cp_ live_ ga_ gc_ sc_ ga1_ ga0_ bk_ sg_ ba_ bz_ gr_ h_ sg; rename' h => h1
  --> h1 : ℕ
  --> ⊢ Tr (pay G) (Ix pos fuel fuel J) (fun dr sel => have r := …; if … then if sel = 0 then 1024 * bz else 0 else w_at fuel pos dr nest sel bu b o k z0 z1 z2 z3 z4 z5 z6 kk bd sc ba h1 b1 heavy tot r …) (↑bu - Sv b * Φ (MM (mon S)) - 2)
  obtain ⟨v, v_⟩ : ∃ v : ℕ → ℝ, ∀ i, mval Φ S (pt (Get z0 z1 z2 z3 z4 z5 z6 i)) = v i := ⟨_, fun _ => rfl⟩
  have nd (i) (h : i < k) : need nest k (ptn S (pt (Get z0 z1 z2 z3 z4 z5 z6 i))) = SiteNeed k z0 z1 z2 z3 z4 z5 z6 kk i * max nest 1 ∧ 0 < SiteNeed k z0 z1 z2 z3 z4 z5 z6 kk i ∧ SiteNeed k z0 z1 z2 z3 z4 z5 z6 kk i ≤ Top kk ∧ Top kk ≤ 4194304 := by
    rw [need, SiteNeed_d, hS.pattern (hS.get h).1, ← kk_]
    --> ⊢ Need (16 * kk + ptn S (pt (Get z0 z1 z2 z3 z4 z5 z6 i))) * max nest 1 = Need (16 * kk + ptn S (pt (Get z0 z1 z2 z3 z4 z5 z6 i))) * max nest 1 ∧ 0 < Need (16 * kk + ptn S (pt (Get z0 z1 z2 z3 z4 z5 z6 i))) ∧ Need (16 * kk + ptn S (pt (Get z0 z1 z2 z3 z4 z5 z6 i))) ≤ Top kk ∧ Top kk ≤ 4194304
    have p := ptn_lt S (pt (Get z0 z1 z2 z3 z4 z5 z6 i))
    --> p : ptn S (pt (Get z0 z1 z2 z3 z4 z5 z6 i)) < 16
    generalize ptn _ _ = e at *
    --> e : ℕ;  p : e < 16
    --> ⊢ Need (16 * kk + e) * max nest 1 = Need (16 * kk + e) * max nest 1 ∧ 0 < Need (16 * kk + e) ∧ Need (16 * kk + e) ≤ Top kk ∧ Top kk ≤ 4194304
    have := f_Top (16 * kk + e) ω[p, kk_, hS.hk]
    --> this : 16384 ≤ Need (16 * kk + e) ∧ Top ((16 * kk + e) / 16) ≤ 4194304 ∧ Need (16 * kk + e) + Lack ((16 * kk + e) / 16) 0 * (2 - Bit ((16 * kk + e) % 16) 0 - Bit ((16 * kk + e) % 16) 2) + Lack ((16 * kk + e) / 16) 1 * (2 - Bit ((16 * kk + e) % 16) 1 - Bit ((16 * kk + e) % 16) 3) ≤ Top ((16 * kk + e) / 16)
    rw [show _ / 16 = kk from ω[p]] at this; have t := (Nat.le_add_right _ _).trans ((Nat.le_add_right _ _).trans this.2.2)
    --> this : 16384 ≤ Need (16 * kk + e) ∧ Top kk ≤ 4194304 ∧ Need (16 * kk + e) + Lack kk 0 * … + Lack kk 1 * … ≤ Top kk
    --> t : Need (16 * kk + e) ≤ Top kk
    exact ⟨rfl, ω[this.1], t, this.2.1⟩
  have vb (i) (h : i < k) : |v i| ≤ SiteNeed k z0 z1 z2 z3 z4 z5 z6 kk i * (max nest 1 : ℕ) / 1048576 := by
    grw [← v_, mval, abs_div, H.bd.mvs (hS.card ▸ h2) (hS.card ▸ hS.hk) (hS.get h).2, hS.card, (nd i h).1, Nat.abs_ofNat, Nat.cast_mul]; /-> ⊢ … * 4398046511104 / 4611686018427387904 ≤ ↑(SiteNeed k z0 z1 z2 z3 z4 z5 z6 kk i) * ↑(max nest 1) / 1048576 -/ linarith
  have v64 (i) (h : i < k) : |v i| ≤ 64 := by grw [vb i h, (nd i h).2.2.1, (nd i h).2.2.2, H.hn]; /-> ⊢ ↑4194304 * ↑(max 16 1) / 1048576 ≤ 64 -/ norm_num
  obtain ⟨-, D1, D0, D3⟩ := Dk_ge h2
  --> D1 : 1.67963 * ↑k ≤ Dk k;  D0 : 0 < Dk k;  D3 : Dk k ≤ 3 * ↑k
  have k28 := hS.hk
  --> k28 : k ≤ 28
  have W := WW_range H.hn (2 * k + k % 2)
  --> W : 64 ≤ WW nest (2 * k + k % 2) ∧ WW nest (2 * k + k % 2) ≤ 1024
  have B : b / 2 ≤ 2305843009213693952 := by grw [← W.1] at hb; /-> hb : (if nest = 0 then 64 else 63) * (b / 2 * 64) ≤ 65536 * bu -/ oi [hb, hu]
  obtain ⟨ε, ε2, εe⟩ : ∃ ε : ℝ, |ε| ≤ 2 ∧ (b / 2 : ℕ) / Dk k = bd + ε := by
    obtain ⟨ε, e, f⟩ := floor_err (b / 2 * InvD k) (p := 4611686018427387904) ω[]
    --> ε : ℝ;  e : |ε| ≤ 1
    --> f : ↑(b / 2 * InvD k / 4611686018427387904) = ↑(b / 2 * InvD k) / ↑4611686018427387904 - ε
    have i := f_InvD (k - 2) ω[k28]
    --> i : |↑(InvD (k - 2 + 2)) - 4611686018427387904 / (523 / 256 * ↑(k - 2 + 2) - ↑((k - 2) % 2 * GapN) / 144115188075855872)| ≤ 1
    rw [Nat.sub_add_cancel h2, show (k - 2) % 2 = k % 2 from ω[h2], Nat.cast_mul, mul_div_assoc, ← Δ, ← Dk] at i
    --> i : |↑(InvD k) - 4611686018427387904 / Dk k| ≤ 1
    refine ⟨ε - (b / 2 : ℕ) / 4611686018427387904 * (InvD k - 4611686018427387904 / Dk k), ?_, by rw [bd_, Mulhi_eq, f]; push_cast; /-> ⊢ ↑(b / 2) / Dk k = ↑(b / 2) * ↑(InvD k) / 4611686018427387904 - ε + (ε - ↑(b / 2) / 4611686018427387904 * (↑(InvD k) - 4611686018427387904 / Dk k)) -/ ring⟩
    --> ⊢ |ε - ↑(b / 2) / 4611686018427387904 * (↑(InvD k) - 4611686018427387904 / Dk k)| ≤ 2
    grw [abs_sub, abs_mul, e, i, abs_div, Nat.abs_cast, B]; /-> ⊢ 1 + ↑2305843009213693952 / |4611686018427387904| * 1 ≤ 2 -/ norm_num
  have key : Sv b * Φ (MM (mon S)) ≤ sg b * bd * ∑ i ∈ range (k), v i + 131072 := by
    have e := H.bd.err H.hn S
    --> e : |Φ ((KK sE (38 + #S % 2)) (mon S)) - (∑ y ∈ S, Φ (mvs (38 + #S % 2) S y)) / 4611686018427387904| ≤ ↑(#S) / 35184372088832
    simp only [sum_div, ← mval.eq_1] at e; simp only [hS.sum, v_, hS.card] at e
    --> e : |Φ ((KK sE (38 + k % 2)) (mon S)) - ∑ x ∈ range k, v x| ≤ ↑k / 35184372088832
    rw [MM_mon, hS.card, Di, if_neg ω[h2], map_smul, smul_eq_mul, Sv_eq]
    --> ⊢ sg b * ↑(b / 2) * ((Dk k)⁻¹ * Φ ((KK sE (38 + k % 2)) (mon S))) ≤ sg b * ↑bd * ∑ i ∈ range k, v i + 131072
    generalize Φ _ = X at e
    --> X : ℝ;  e : |X - ∑ x ∈ range k, v x| ≤ ↑k / 35184372088832
    --> ⊢ sg b * ↑(b / 2) * ((Dk k)⁻¹ * X) ≤ sg b * ↑bd * ∑ i ∈ range k, v i + 131072
    have : sg b * ((b / 2 : ℕ) / Dk k * (X - ∑ i ∈ range (k), v i) + ε * ∑ i ∈ range (k), v i) ≤ 131072 := by
      grw [le_abs_self (sg b * _), abs_mul, abs_add_le, abs_mul, abs_mul, e, ε2, abs_sum_le_sum_abs, suml v64, sum_const, card_range, abs_div, Nat.abs_cast, B, abs_of_pos D0, ← D1, nsmul_le_nsmul_left pos! k28]
      --> ⊢ |sg b| * (↑2305843009213693952 / (1.67963 * ↑k) * (↑k / 35184372088832) + 2 * 28 • 64) ≤ 131072
      field_simp; /-> ⊢ |sg b| * (↑2305843009213693952 + 1.67963 * 35184372088832 * 2 * 28 • 64) ≤ 1.67963 * 35184372088832 * 131072 -/ norm_num
    linear_combination this + εe * sg b * ∑ i ∈ range (k), v i
  have main (i) (hi : i < k) (bv B : ℕ) (h : B * |v i| ≤ bv) (e : ℕ → ℕ) (he : ∀ r, e r % 2147483648 = r % 2147483648)
      (e1 : (if heavy = 0 then 1024 * ba + sc * (SiteH o k b i % 1048576) - sc * (SiteH o k b (if i + 1 < k then i + 1 else 0) % 1048576) else bu - 262144) = bv)
      (e2 : (if heavy = 0 then b1 else LongDiv bd tot (SiteNeed k z0 z1 z2 z3 z4 z5 z6 kk i)) = B) :
      TrS G (Ix pos fuel fuel (J.erase 0)) 2147483648 (fun r => (fun dr sel => w_at fuel pos dr nest sel bu b o k z0 z1 z2 z3 z4 z5 z6 kk bd sc ba h1 b1 heavy tot (e r) i)) ((2147483648 : ℕ) * (bv - Sv (2 * B + b % 2) * v i)) := by
    have D := hS.del (.mk rfl rfl rfl rfl rfl rfl rfl rfl) hi
    have y := hS.get hi
    --> y : In 126 (Get z0 z1 z2 z3 z4 z5 z6 i) ∧ pt (Get z0 z1 z2 z3 z4 z5 z6 i) ∈ S
    simp only [w_at_d, he, e1, e2, D.pattern y.1, ptn_erase, ← v_]
    refine (H.move (hint := h1) ⟨D, y.2, hS.card, h2, k28, rfl⟩ ?_ hJ.2).congr fun r h => by rw [Nat.mod_eq_of_lt h]
    --> ⊢ 0 ≤ ↑bv - Sv (2 * B + b % 2) * mval Φ S (pt (Get z0 z1 z2 z3 z4 z5 z6 i))
    grw [Sv_of rfl, v_, le_abs_self (_ * _), ← h]; /-> ⊢ 0 ≤ ↑B * |v i| - |sg b * ↑B * v i| -/ simp
  have rnd (i) (hi : i < k) (a z : ℕ) (z0 : z ≠ 0) : sg b * a * v i ≤ z * sg b * (a / z : ℕ) * v i + z * 64 := by
    obtain ⟨ε, l, f⟩ := floor_err a z0
    --> ε2 : |ε✝| ≤ 2;  εe : ↑(b / 2) / Dk k = ↑bd + ε✝;  l : |ε| ≤ 1;  f : ↑(a / z) = ↑a / ↑z - ε
    have := round_le (Y := v i / 64) l (by grw [abs_div, v64 i hi]; simp) b
    --> this : sg b * ε * (v i / 64) ≤ 1
    rw [f]; field_simp; /-> ⊢ sg b * ↑a * v i ≤ sg b * v i * (↑a - ↑z * ε) + ↑z * 64 -/ linear_combination this * (z : ℝ) * 64
  hoist randint
  --> ⊢ Tr (pay G) (Ix pos fuel fuel J) (bnd (fun dr => …) fun r dr sel => have r := r; …) (↑bu - Sv b * Φ (MM (mon S)) - 2)
  by_cases hv : heavy = 0 <;> [have e := eq_true hv; have e := eq_false hv] <;> simp only [e, if_true, if_false, true_and, false_and] at tot_ ⊢
  --> hv : heavy = 0;  e : (heavy = 0) = True;  tot_ : tot = 1024 * k
  --> ⊢ Tr (pay G) (Ix pos fuel fuel J) (bnd … fun r dr sel => if live ≤ r / 2147483648 % 1024 then if sel = 0 then 1024 * bz else 0 else w_at fuel pos dr nest sel bu b o k z0 z1 z2 z3 z4 z5 z6 kk bd sc ba h1 b1 heavy tot r (r / 2147483648 / 1024)) (↑bu - Sv b * Φ (MM (mon S)) - 2)
  · obtain ⟨l0, l1, l2, l3⟩ := ((ite_eq_iff.1 (heavy_.symm.trans hv)).resolve_right (by simp)).1
    --> l0 : 0 < live;  l1 : live ≤ 1024;  l2 : (b1 / 1048576 + 1) * top + 1048576 * sc + 16777216 ≤ 1024 * ba
    --> l3 : live * ba + (1024 - live) * bz + 262144 ≤ bu
    obtain ⟨m, hm⟩ := exists_add_of_le l1
    --> m : ℕ;  hm : 1024 = live + m
    rw [show 1024 - live = m from ω[hm], ← Nat.cast_le (α := ℝ)] at l3
    --> l3 : ↑(live * ba + m * bz + 262144) ≤ ↑bu
    have s (i) : sc * (SiteH o k b i % 1048576) ≤ 1048576 * sc := by rw [mul_comm]; gcongr; /-> ⊢ SiteH o k b i % 1048576 ≤ 1048576 -/ om []
    refine .draw ω[tot_, h2] ?_ hJ.1
    --> ⊢ TrS G (Ix pos fuel fuel (J.erase 0)) (tot * 2147483648) (fun r dr sel => …) (↑(tot * 2147483648) * (↑bu - Sv b * Φ (MM (mon S)) - 2))
    nth_rw 1 [show tot = ∑ i ∈ range (k * 1024), 1 by simp [tot_, mul_comm]]
    --> ⊢ TrS G (Ix pos fuel fuel (J.erase 0)) ((∑ i ∈ range (k * 1024), 1) * 2147483648) … …
    refine .le (.split (c := fun r => if live ≤ r % 1024 then (1024 * bz : ℕ) else (1024 * ba + sc * (SiteH o k b (r / 1024) % 1048576) -
      sc * (SiteH o k b (if r / 1024 + 1 < k then r / 1024 + 1 else 0) % 1048576) : ℕ) - Sv (2 * b1 + b % 2) * v (r / 1024)) ω[] fun r hr p hp e he => ?_) ?_
    --> r : ℕ;  hr : r < k * 1024;  p : ℕ;  hp : p < 1;  e : ℕ → ℕ
    --> he : ∀ (r_1 : ℕ), e r_1 / 2147483648 = ∑ j ∈ range r, 1 + p ∧ e r_1 % 2147483648 = r_1 % 2147483648
    --> ⊢ (long)
    · simp only [(he _).1, show ∑ j ∈ range (r), 1 + p = r by simpa using hp]
      by_cases g : live ≤ r % 1024 <;> simp only [g, if_true, if_false]
      --> g : live ≤ r % 1024
      --> ⊢ TrS G (Ix pos fuel fuel (J.erase 0)) 2147483648 (fun x dr sel => if sel = 0 then 1024 * bz else 0) (↑2147483648 * ↑(1024 * bz))
      · exact .const (.done le_rfl)
      --> g : ¬live ≤ r % 1024
      --> ⊢ TrS G (Ix pos fuel fuel (J.erase 0)) 2147483648 (fun x dr sel => w_at fuel pos dr nest sel bu b o k z0 z1 z2 z3 z4 z5 z6 kk bd sc ba h1 b1 heavy tot (e x) (r / 1024)) (↑2147483648 * (↑(1024 * ba + sc * (SiteH o k b (r / 1024) % 1048576) - sc * (SiteH o k b (if r / 1024 + 1 < k then r / 1024 + 1 else 0) % 1048576)) - Sv (2 * b1 + b % 2) * v (r / 1024)))
      have h : r / 1024 < k := ω[hr]
      refine main _ h _ _ ?_ e (he · |>.2) (if_pos hv) (if_pos hv)
      --> ⊢ ↑b1 * |v (r / 1024)| ≤ …
      grw [vb _ h, (nd _ h).2.2.1, ← show (b1 / 1048576 + 1) * top ≤ _ - _ from ω[l2, s (if r / 1024 + 1 < k then r / 1024 + 1 else 0)], top_]
      --> ⊢ ↑b1 * (↑(Top kk) * ↑(max nest 1) / 1048576) ≤ ↑((b1 / 1048576 + 1) * (Top kk * max nest 1))
      nth_grw 1 [show b1 ≤ 1048576 * (b1 / 1048576 + 1) from ω[]]; push_cast; /-> ⊢ 1048576 * (↑(b1 / 1048576) + 1) * (↑(Top kk) * max (↑nest) 1 / 1048576) ≤ (↑(b1 / 1048576) + 1) * (↑(Top kk) * max (↑nest) 1) -/ linarith only
    --> ⊢ (↑2147483648 * ∑ i ∈ range (k * 1024), ↑1 * if live ≤ i % 1024 then ↑(1024 * bz) else ↑(1024 * ba + sc * (SiteH o k b (i / 1024) % 1048576) - sc * (SiteH o k b (if i / 1024 + 1 < k then i / 1024 + 1 else 0) % 1048576)) - Sv (2 * b1 + b % 2) * v (i / 1024)) ≤ ↑(tot * 2147483648) * (↑bu - Sv b * Φ (MM (mon S)) - 2)
    rw [sum_mulr]
    --> ⊢ (↑2147483648 * ∑ i ∈ range k, ∑ p ∈ range 1024, ↑1 * if live ≤ (1024 * i + p) % 1024 then ↑(1024 * bz) else ↑(1024 * ba + sc * (SiteH o k b ((1024 * i + p) / 1024) % 1048576) - sc * (SiteH o k b (if (1024 * i + p) / 1024 + 1 < k then (1024 * i + p) / 1024 + 1 else 0) % 1048576)) - Sv (2 * b1 + b % 2) * v ((1024 * i + p) / 1024)) ≤ …
    grw [suml (g := fun i => live * sc * ((SiteH o k b i % 1048576 : ℕ) - (SiteH o k b (if i + 1 < k then i + 1 else 0) % 1048576 : ℕ)) + 1024 * (bu - 131072 - 2 - sg b * bd * k * v i)) fun i hi => ?_]
    --> ⊢ ↑2147483648 * ∑ i ∈ range k, (↑live * ↑sc * (↑(SiteH o k b i % 1048576) - ↑(SiteH o k b (if i + 1 < k then i + 1 else 0) % 1048576)) + 1024 * (↑bu - 131072 - 2 - sg b * ↑bd * ↑k * v i)) ≤ …
    · simp only [sum_add_distrib, sum_sub_distrib, ← mul_sum, sum_rot fun i => (SiteH o k b i % 1048576 : ℕ), sum_const, card_range, nsmul_eq_mul]
      --> ⊢ ↑2147483648 * (↑live * ↑sc * (∑ x ∈ range k, ↑(SiteH o k b x % 1048576) - ∑ x ∈ range k, ↑(SiteH o k b x % 1048576)) + 1024 * (↑k * ↑bu - ↑k * 131072 - ↑k * 2 - sg b * ↑bd * ↑k * ∑ i ∈ range k, v i)) ≤ …
      grw [key, tot_]; push_cast; /-> ⊢ 2147483648 * … ≤ 1024 * ↑k * 2147483648 * (↑bu - (sg b * ↑bd * ∑ i ∈ range k, v i + 131072) - 2) -/ linarith only
    --> i : ℕ;  hi : i < k
    --> ⊢ (∑ p ∈ range 1024, …) ≤ ↑live * ↑sc * (↑(SiteH o k b i % 1048576) - ↑(SiteH o k b (if i + 1 < k then i + 1 else 0) % 1048576)) + 1024 * (↑bu - 131072 - 2 - sg b * ↑bd * ↑k * v i)
    rw [sumc fun j h => by rw [show (1024 * i + j) / 1024 = i from ω[h], show _ % 1024 = j from ω[h]], congr_arg range hm, sum_range_add, sumc fun _ h => by rw [if_neg h.not_ge]]
    simp only [Nat.le_add_right, if_true, sum_const, card_range, nsmul_eq_mul]
    --> ⊢ ↑live * (↑1 * (↑(1024 * ba + sc * (SiteH o k b i % 1048576) - sc * …) - Sv (2 * b1 + b % 2) * v i)) + ↑m * (↑1 * ↑(1024 * bz)) ≤ ↑live * ↑sc * (↑(SiteH o k b i % 1048576) - ↑(SiteH o k b (if i + 1 < k then i + 1 else 0) % 1048576)) + …
    rw [Nat.cast_sub ((s _).trans ω[l2]), Sv_of rfl, b1_]
    --> ⊢ ↑live * (↑1 * (↑(1024 * ba + sc * (SiteH o k b i % 1048576)) - ↑(sc * …) - sg b * ↑(bd * k / live * 1024) * v i)) + ↑m * (↑1 * ↑(1024 * bz)) ≤ …
    specialize rnd i hi (bd * k) live l0.ne'
    --> rnd : sg b * ↑(bd * k) * v i ≤ ↑live * sg b * ↑(bd * k / live) * v i + ↑live * 64
    rify at l1; simp only [Nat.cast_add, Nat.cast_mul, Nat.cast_ofNat] at l3 rnd ⊢; /-> l1 : ↑live ≤ 1024;  l3 : ↑live * ↑ba + ↑m * ↑bz + 262144 ≤ ↑bu;  rnd : sg b * (↑bd * ↑k) * v i ≤ ↑live * sg b * ↑(bd * k / live) * v i + ↑live * 64  ⊢ ↑live * (↑1 * (1024 * ↑ba + ↑sc * ↑(SiteH o k b i % 1048576) - ↑sc * … - sg b * (↑(bd * k / live) * 1024) * v i)) + ↑m * (↑1 * (1024 * ↑bz)) ≤ ↑live * ↑sc * (↑(SiteH o k b i % 1048576) - ↑(SiteH o k b (if i + 1 < k then i + 1 else 0) % 1048576)) + … -/ linarith only [l1, l3, rnd]
  --> hv : ¬heavy = 0;  e : (heavy = 0) = False;  tot_ : tot = Needs k z0 z1 z2 z3 z4 z5 z6 kk
  --> ⊢ Tr (pay G) (Ix pos fuel fuel J) (bnd … fun r dr sel => w_at fuel pos dr nest sel bu b o k z0 z1 z2 z3 z4 z5 z6 kk bd sc ba h1 b1 heavy tot r (Locate k k z0 z1 z2 z3 z4 z5 z6 kk (r / 2147483648))) (↑bu - Sv b * Φ (MM (mon S)) - 2)
  have hn := tot_.trans (Needs_d ..)
  --> hn : tot = ∑ i ∈ range k, SiteNeed k z0 z1 z2 z3 z4 z5 z6 kk i
  refine .draw ω[hn, le_sumr (SiteNeed k z0 z1 z2 z3 z4 z5 z6 kk ·) (i := 0) (n := k) ω[h2], (nd 0 ω[h2]).2.1] ?_ hJ.1
  --> ⊢ TrS G (Ix pos fuel fuel (J.erase 0)) (tot * 2147483648) (fun r dr sel => …) (↑(tot * 2147483648) * (↑bu - Sv b * Φ (MM (mon S)) - 2))
  nth_rw 1 [hn]
  --> ⊢ TrS G (Ix pos fuel fuel (J.erase 0)) ((∑ i ∈ range k, SiteNeed k z0 z1 z2 z3 z4 z5 z6 kk i) * 2147483648) … …
  refine .le (.split ω[] fun i h p hp e he => (main i h _ _ ?_ e (he · |>.2) (if_neg hv) (if_neg hv)).congr (by simp only [(he _).1, Locate_eq h hp, implies_true])) ?_; swap
  --> ⊢ ↑2147483648 * ∑ i ∈ range k, ↑(SiteNeed k z0 z1 z2 z3 z4 z5 z6 kk i) * (↑(bu - 262144) - Sv (2 * LongDiv bd tot (SiteNeed k z0 z1 z2 z3 z4 z5 z6 kk i) + b % 2) * v i) ≤ ↑(tot * 2147483648) * (↑bu - Sv b * Φ (MM (mon S)) - 2)
  · grw [suml (g := fun i => SiteNeed k z0 z1 z2 z3 z4 z5 z6 kk i * (bu - 131072 - 2) - sg b * bd * tot * v i) fun i hi => ?_]
    --> ⊢ ↑2147483648 * ∑ i ∈ range k, (… * (↑bu - 131072 - 2) - sg b * ↑bd * ↑tot * v i) ≤ …
    · simp only [sum_sub_distrib, ← mul_sum, ← sum_mul, ← Nat.cast_sum, ← hn]
      --> ⊢ ↑2147483648 * (↑tot * (↑bu - 131072 - 2) - sg b * ↑bd * ↑tot * ∑ i ∈ range k, v i) ≤ …
      grw [key]; push_cast; /-> ⊢ 2147483648 * … ≤ ↑tot * 2147483648 * (↑bu - (sg b * ↑bd * ∑ i ∈ range k, v i + 131072) - 2) -/ linarith only
    --> i : ℕ;  hi : i < k
    --> ⊢ … ≤ ↑(SiteNeed k z0 z1 z2 z3 z4 z5 z6 kk i) * (↑bu - 131072 - 2) - sg b * ↑bd * ↑tot * v i
    specialize rnd i hi (bd * tot) _ (nd i hi).2.1.ne'
    --> rnd : sg b * ↑(bd * tot) * v i ≤ ↑(SiteNeed k z0 z1 z2 z3 z4 z5 z6 kk i) * sg b * ↑(bd * tot / SiteNeed k z0 z1 z2 z3 z4 z5 z6 kk i) * v i + ↑(SiteNeed k z0 z1 z2 z3 z4 z5 z6 kk i) * 64
    rw [Sv_of rfl, LongDiv_eq, Nat.cast_sub ω[hu]]; push_cast at rnd ⊢; /-> rnd : sg b * (↑bd * ↑tot) * v i ≤ …  ⊢ … * (↑bu - 262144 - sg b * ↑(bd * tot / SiteNeed k z0 z1 z2 z3 z4 z5 z6 kk i) * v i) ≤ … -/ linarith only [rnd, (SiteNeed k z0 z1 z2 z3 z4 z5 z6 kk i).cast_nonneg (α := ℝ)]
  --> i : ℕ;  h : i < k;  p : ℕ;  hp : p < SiteNeed k z0 z1 z2 z3 z4 z5 z6 kk i;  e : ℕ → ℕ
  --> he : ∀ (r : ℕ), e r / 2147483648 = ∑ j ∈ range i, SiteNeed k z0 z1 z2 z3 z4 z5 z6 kk j + p ∧ e r % 2147483648 = r % 2147483648
  --> ⊢ ↑(LongDiv bd tot (SiteNeed k z0 z1 z2 z3 z4 z5 z6 kk i)) * |v i| ≤ ↑(bu - 262144)
  subst tot_
  --> main : ∀ i < k, ∀ (bv B : ℕ), ↑B * |v i| ≤ ↑bv → ∀ (e : ℕ → ℕ), … → … → (if heavy = 0 then b1 else LongDiv bd (Needs k z0 z1 z2 z3 z4 z5 z6 kk) …) = B → TrS G (Ix pos fuel fuel (J.erase 0)) 2147483648 (fun r dr sel => w_at fuel pos dr nest sel bu b o k z0 z1 z2 z3 z4 z5 z6 kk bd sc ba h1 b1 heavy (Needs k z0 z1 z2 z3 z4 z5 z6 kk) (e r) i) …
  --> hn : Needs k z0 z1 z2 z3 z4 z5 z6 kk = ∑ i ∈ range k, SiteNeed k z0 z1 z2 z3 z4 z5 z6 kk i
  --> ⊢ ↑(LongDiv bd (Needs k z0 z1 z2 z3 z4 z5 z6 kk) …) * |v i| ≤ ↑(bu - 262144)
  have n := need_sum (hS.card ▸ h2) (hS.card ▸ k28) nest
  --> n : ∑ y ∈ S, ↑(need nest (#S) (ptn S y)) ≤ (if nest = 0 then 1020 else 1000) * ↑(WW nest (2 * #S + #S % 2)) * Dk #S
  rw [← Nat.cast_sum, hS.sum, hS.card, sumc (nd · · |>.1), ← sum_mul, ← Needs_d, Nat.cast_mul] at n
  --> n : ↑(Needs k z0 z1 z2 z3 z4 z5 z6 kk) * ↑(max nest 1) ≤ (if nest = 0 then 1020 else 1000) * ↑(WW nest (2 * k + k % 2)) * Dk k
  have := (nd i h).2.1
  --> this : 0 < SiteNeed k z0 z1 z2 z3 z4 z5 z6 kk i
  grw [vb i h, LongDiv_eq, Nat.cast_div_le, Nat.cast_sub ω[hu], Nat.cast_mul]
  --> ⊢ ↑bd * ↑(Needs k z0 z1 z2 z3 z4 z5 z6 kk) / ↑… * (↑(SiteNeed k z0 z1 z2 z3 z4 z5 z6 kk i) * ↑(max nest 1) / 1048576) ≤ ↑bu - ↑262144
  trans bd * (Needs k z0 z1 z2 z3 z4 z5 z6 kk * (max nest 1 : ℕ)) / 1048576
  --> ⊢ … ≤ ↑bd * (↑(Needs k z0 z1 z2 z3 z4 z5 z6 kk) * ↑(max nest 1)) / 1048576
  · field_simp; /-> ⊢ ↑bd * ↑(Needs k z0 z1 z2 z3 z4 z5 z6 kk) ≤ ↑bd * ↑(Needs k z0 z1 z2 z3 z4 z5 z6 kk) -/ rfl
  --> ⊢ ↑bd * (↑(Needs k z0 z1 z2 z3 z4 z5 z6 kk) * ↑(max nest 1)) / 1048576 ≤ ↑bu - ↑262144
  have e : bd * Dk k ≤ (b / 2 : ℕ) + 168 := by
    clear * - k28 D3 D0 εe ε2
    grw [k28] at D3; rw [div_eq_iff D0.ne'] at εe; grw [εe, ← (abs_le.1 ε2).1]; push_cast at D3; /-> D3 : Dk k ≤ 3 * 28;  εe : ↑(b / 2) = (↑bd + ε) * Dk k  ⊢ ↑bd * Dk k ≤ (↑bd + -2) * Dk k + 168 -/ linarith
  grw [n]
  --> ⊢ ↑bd * ((if nest = 0 then 1020 else 1000) * ↑(WW nest (2 * k + k % 2)) * Dk k) / 1048576 ≤ ↑bu - ↑262144
  generalize b / 2 = B, WW _ _ = w at hb W e
  --> B w : ℕ;  hb : (if nest = 0 then 64 else 63) * (B * w) ≤ 65536 * bu;  W : 64 ≤ w ∧ w ≤ 1024
  --> e : ↑bd * Dk k ≤ ↑B + 168
  --> ⊢ ↑bd * ((if nest = 0 then 1020 else 1000) * ↑w * Dk k) / 1048576 ≤ ↑bu - ↑262144
  replace e := mul_le_mul_of_nonneg_right e w.cast_nonneg
  --> e : ↑bd * Dk k * ↑w ≤ (↑B + 168) * ↑w
  clear * - hb W e hu
  split_ifs at hb ⊢ <;> rify at hb W hu ⊢ <;> linarith
lemma Hyp.copies {cp} (H : Hyp fuel 0 G Φ) (hS : Has 126 S k z0 z1 z2 z3 z4 z5 z6) (h : 1 < cp) (cp_ : cp < 8) (hb : b / 2 * WW 0 (2 * k + k % 2) ≤ 1024 * bu) : Tr (pay G) (Ix pos fuel fuel J)
    (fun dr sel => ∑ t ∈ range (cp), w_rec fuel dr (fuel / cp - 1) (pos + t * (fuel / cp)) 0 sel bu b ((hint + 8) * cp - 8) (k % 2) k z0 z1 z2 z3 z4 z5 z6 0 0 0 0 0 0 0 0 32896 0 / cp) (bu - Sv b * Φ (mon S)) := by
  have e (o) : pay G o = o 0 := by simp [pay, show ∀ S, G S = 0 by simpa using H.hg]
  have m0 : 0 < fuel / cp := Nat.div_pos ω[H.f8, cp_] ω[h]
  have m1 := fuel.div_mul_le_self cp
  --> m1 : fuel / cp * cp ≤ fuel
  have m2 : fuel / cp - 1 < fuel := ω[m0, fuel.div_le_self cp]
  generalize fuel / cp = m at *
  --> m : ℕ;  m0 : 0 < m;  m1 : m * cp ≤ fuel;  m2 : m - 1 < fuel
  --> ⊢ Tr (pay G) (Ix pos fuel fuel J) (fun dr sel => ∑ t ∈ range cp, w_rec fuel dr (m - 1) (pos + t * m) 0 sel bu b ((hint + 8) * cp - 8) (k % 2) k z0 z1 z2 z3 z4 z5 z6 0 0 0 0 0 0 0 0 32896 0 / cp) (↑bu - Sv b * Φ (mon S))
  simp only [w_rec_d, if_pos m2]
  --> ⊢ Tr (pay G) (Ix pos fuel fuel J) (fun dr sel => ∑ x ∈ range cp, Walk (m - 1) (pos + x * m) dr 0 sel bu b ((hint + 8) * cp - 8) (k % 2) k z0 z1 z2 z3 z4 z5 z6 0 0 0 0 0 0 0 0 32896 0 / cp) (↑bu - Sv b * Φ (mon S))
  refine .mono ?_ (I := .Ico (4 * (pos + 0 * m)) (4 * (pos + cp * m))) (fun i h => .inl (by rw [mul_comm] at m1; om [h.1, h.2, m1])) le_rfl
  --> ⊢ Tr (pay G) (Set.Ico (4 * (pos + 0 * m)) (4 * (pos + cp * m))) … (↑bu - Sv b * Φ (mon S))
  convert (Tr.fold (n := cp) (fun t (a : ℕ → ℕ) => a 0 - t * ((bu - Sv b * Φ (mon S)) / cp))
    (fun t dr sel => Walk (m - 1) (pos + t * m) dr 0 sel bu b ((hint + 8) * cp - 8) (k % 2) k z0 z1 z2 z3 z4 z5 z6 0 0 0 0 0 0 0 0 32896 0 / cp) (fun t => 4 * (pos + t * m)) (fun _ _ _ => by dsimp; gcongr) fun t _ a => ?_).map id zero_le_one fun a => ?_
  --> x✝¹ : Draw
  --> ⊢ ∑ x ∈ range cp, Walk (m - 1) (pos + x * m) x✝¹ 0 x✝ bu b ((hint + 8) * cp - 8) (k % 2) k z0 z1 z2 z3 z4 z5 z6 0 0 0 0 0 0 0 0 32896 0 / cp = id (∑ t ∈ range cp, fun sel => Walk (m - 1) (pos + t * m) x✝¹ 0 sel bu b ((hint + 8) * cp - 8) (k % 2) k z0 z1 z2 z3 z4 z5 z6 0 0 0 0 0 0 0 0 32896 0 / cp) x✝
  · simp only [id, Finset.sum_apply]
  --> t : ℕ;  x✝ : t < cp;  a : ℕ → ℕ
  --> ⊢ Tr (fun a => ↑(a 0) - ↑(t + 1) * ((↑bu - Sv b * Φ (mon S)) / ↑cp)) (Set.Ico (4 * (pos + t * m)) (4 * (pos + (t + 1) * m))) (fun x => a + fun sel => Walk (m - 1) (pos + t * m) x 0 sel bu b ((hint + 8) * cp - 8) (k % 2) k z0 z1 z2 z3 z4 z5 z6 0 0 0 0 0 0 0 0 32896 0 / cp) (↑(a 0) - ↑t * ((↑bu - Sv b * Φ (mon S)) / ↑cp))
  · refine (((H.ih H.1 m2).mul hS .nil (x := 32896) (by simp [In]) (.inl rfl) hb).map (fun o => a + (o · / cp)) (u := 1 / cp) pos! fun o => ?_).mono (by ix [m0]) le_rfl
    --> o : ℕ → ℕ
    --> ⊢ ↑((a + fun x => o x / cp) 0) - … ≤ 1 / ↑cp * (pay G o - (↑bu - Sv b * Φ ((op (k % 2) S (pt 32896)) (mon ∅ * pendv 0)))) + …
    rw [op_ap, pendv_zero rfl, mon_eq ∅, prod_empty, mul_one, map_one, mul_one, Par_mon, hS.card, if_pos rfl]
    --> ⊢ … ≤ 1 / ↑cp * (pay G o - (↑bu - Sv b * Φ (mon S))) + …
    grw [e, Pi.add_apply, Nat.cast_add, Nat.cast_div_le]; push_cast; ring_nf; /-> ⊢ ↑(a 0) + ↑(o 0) * (↑cp)⁻¹ - (↑cp)⁻¹ * ↑t * ↑bu + (↑cp)⁻¹ * ↑t * Sv b * Φ (mon S) - (↑cp)⁻¹ * ↑bu + (↑cp)⁻¹ * Sv b * Φ (mon S) ≤ ↑(a 0) + ↑(o 0) * (↑cp)⁻¹ - (↑cp)⁻¹ * ↑t * ↑bu + (↑cp)⁻¹ * ↑t * Sv b * Φ (mon S) - (↑cp)⁻¹ * ↑bu + (↑cp)⁻¹ * Sv b * Φ (mon S) -/ rfl
  --> a : ℕ → ℕ
  --> ⊢ pay G (id a) ≤ 1 * (↑(a 0) - ↑cp * ((↑bu - Sv b * Φ (mon S)) / ↑cp) - (↑(0 0) - ↑0 * ((↑bu - Sv b * Φ (mon S)) / ↑cp))) + (↑bu - Sv b * Φ (mon S))
  simp [e, mul_div_cancel₀, show cp ≠ 0 from ω[h]]
pace
lemma Hyp.state (H : Hyp fuel nest G Φ) (hS : Has 126 S k z0 z1 z2 z3 z4 z5 z6) (hu : 1099511627776 ≤ bu ∧ bu < 72057594037927936) (hb : b / 2 * WW nest (2 * k + eta) ≤ 1024 * bu) :
    Tr (pay G) (Ix pos fuel fuel (range 3)) (fun dr sel => w_state fuel pos dr nest sel bu b hint eta k z0 z1 z2 z3 z4 z5 z6) (bu - Sv b * Φ (Par eta (mon S))) := by
  simp only [w_state_d, Par_mon, hS.card]
  refine .ite (fun h => .fail (by simp [h.symm])) fun h => ?_
  --> h : ¬eta ≠ k % 2  ⊢ (long)
  obtain rfl := not_not.1 h
  --> hb : b / 2 * WW nest (2 * k + k % 2) ≤ 1024 * bu;  h : ¬k % 2 ≠ k % 2  ⊢ (long)
  have e := H.eq S
  --> e : Φ (mon S) = if #S < 2 then if #S = 1 ∧ nest = 0 then 1 else 0 else (if #S % 2 = 0 then G S else 0) / 64 + Φ (MM (mon S))
  --> ⊢ (long)
  rw [if_pos rfl]; rw [hS.card] at e
  --> e : Φ (mon S) = if k < 2 then if k = 1 ∧ nest = 0 then 1 else 0 else (if k % 2 = 0 then G S else 0) / 64 + Φ (MM (mon S))
  --> ⊢ (long)
  refine .ite (fun h => ?_) fun h => ?_ <;> simp only [h, if_true, if_false] at e <;> rw [e]
  --> h : k < 2;  e : Φ (mon S) = if k = 1 ∧ nest = 0 then 1 else 0
  --> ⊢ Tr (pay G) (Ix pos fuel fuel (range 3)) (fun dr sel => if k = 1 ∧ nest = 0 then Sel b (bu - b / 2) (bu + b / 2) else if sel = 0 then bu else 0) (↑bu - Sv b * if k = 1 ∧ nest = 0 then 1 else 0)
  · refine .ite (fun h => .pure ?_) fun h => .done (by simp [h])
    --> h : k = 1 ∧ nest = 0
    --> ⊢ (pay G fun sel => Sel b (bu - b / 2) (bu + b / 2)) ≤ ↑bu - Sv b * if k = 1 ∧ nest = 0 then 1 else 0
    obtain ⟨rfl, rfl⟩ := h
    --> hS : Has 126 S 1 z0 z1 z2 z3 z4 z5 z6;  h✝ : ¬1 % 2 ≠ 1 % 2;  h : 1 < 2;  H : Hyp fuel 0 G Φ
    --> hb : b / 2 * WW 0 (2 * 1 + 1 % 2) ≤ 1024 * bu;  e : Φ (mon S) = if 1 = 1 ∧ 0 = 0 then 1 else 0
    --> ⊢ (pay G fun sel => Sel b (bu - b / 2) (bu + b / 2)) ≤ ↑bu - Sv b * if 1 = 1 ∧ 0 = 0 then 1 else 0
    simp [WW, f_Wt.1] at hb
    --> hb : b / 2 * 1024 ≤ 1024 * bu
    simp [pay, show ∀ S, G S = 0 by simpa using H.hg]
    --> ⊢ ↑(Sel b (bu - b / 2) (bu + b / 2)) ≤ ↑bu - Sv b
    rw [Sel_eq, Sv_d]; /-> ⊢ ↑(if b % 2 = 1 then bu + b / 2 else bu - b / 2) ≤ ↑bu - if b % 2 = 1 then -↑(b / 2) else ↑(b / 2) -/ split_ifs <;> simp [show b / 2 ≤ bu from ω[hb]]
  --> h : ¬k < 2;  e : Φ (mon S) = (if k % 2 = 0 then G S else 0) / 64 + Φ (MM (mon S))
  --> ⊢ Tr (pay G) (Ix pos fuel fuel (range 3)) (fun dr sel => if nest ≠ 0 ∧ randint dr (4 * (pos + fuel) + 1) 64 = 0 then if k % 2 = 1 then if sel = 0 then bu else 0 else if sel = 0 then bu else if sel = 1 then b else if sel = 2 then k else Word z0 z1 z2 z3 z4 z5 z6 (sel - 3) else w_look fuel pos dr nest sel bu b hint (k % 2) k z0 z1 z2 z3 z4 z5 z6) (↑bu - Sv b * ((if k % 2 = 0 then G S else 0) / 64 + Φ (MM (mon S))))
  by_cases n : nest = 0
  --> n : nest = 0
  · subst n
    --> H : Hyp fuel 0 G Φ;  hb : b / 2 * WW 0 (2 * k + k % 2) ≤ 1024 * bu
    --> ⊢ Tr (pay G) (Ix pos fuel fuel (range 3)) (fun dr sel => if 0 ≠ 0 ∧ … then … else w_look fuel pos dr 0 sel bu b hint (k % 2) k z0 z1 z2 z3 z4 z5 z6) …
    simp only [ne_eq, not_true, false_and, if_true, if_false]
    --> ⊢ Tr (pay G) (Ix pos fuel fuel (range 3)) (fun dr sel => …) …
    simp -zeta only [w_look_d]; lets
    --> hw : ℕ;  hw_ : hw = if (if k < 6 then 0 else hint % 8) + 0 = 0 then Worth k z0 z1 z2 z3 else 0;  g : ℕ
    --> g_ : g = b / 2147483648 * (hw % 16777216);  gq : ℕ
    --> gq_ : gq = g / 256 * (Rate k % 65536) / (hint / 8 + 1);  cp : ℕ
    --> cp_ : cp = (if hint < 400 then min 7 (gq / 262144 * 102 / 1073741824 + 1) else 1) % 8
    --> ⊢ Tr (pay G) (Ix pos fuel fuel (range 3)) (fun dr sel => if 1 < cp ∧ True then ∑ t ∈ range cp, w_rec fuel dr (fuel / cp - 1) (pos + t * (fuel / cp)) 0 sel bu b ((hint + 8) * cp - 8) (k % 2) k z0 z1 z2 z3 z4 z5 z6 0 0 0 0 0 0 0 0 32896 0 / cp else w_site fuel pos dr 0 sel bu hint (if True then b else b + b / 126 * 2) hw g gq k z0 z1 z2 z3 z4 z5 z6) …
    refine .ite (fun h => H.copies hS h.1 ω[cp_] hb |>.le (by rw [e])) fun _ => ?_
    --> x✝ : ¬(1 < cp ∧ True)  ⊢ Tr (pay G) (Ix pos fuel fuel (range 3)) (fun dr sel => …) …
    simp only [if_true]
    --> ⊢ Tr (pay G) (Ix pos fuel fuel (range 3)) (fun dr sel => w_site fuel pos dr 0 sel bu hint b hw g gq k z0 z1 z2 z3 z4 z5 z6) …
    exact (H.site hS ω[h] hu (by rw [if_pos rfl]; om [hb])).le (by simp [show G S = 0 by simpa using H.hg S])
  --> n : ¬nest = 0
  simp only [ne_eq, n, not_false_iff, true_and, if_false, w_look_d, and_false]
  generalize (if _ + nest = 0 then _ else 0) = o; generalize b / 2147483648 * _ = g; generalize _ / (hint / 8 + 1) = q
  --> o g q : ℕ
  --> ⊢ Tr (pay G) (Ix pos fuel fuel (range 3)) (fun dr sel => if … then … else w_site fuel pos dr nest sel bu hint (b + b / 126 * 2) o g q k z0 z1 z2 z3 z4 z5 z6) …
  hoist randint
  --> ⊢ Tr (pay G) (Ix pos fuel fuel (range 3)) (bnd (fun dr => …) fun r dr sel => if r = 0 then … else …) …
  refine .draw ω[] (.le (TrS.add (n := 1) (m := 63) (X := bu - Sv b * if k % 2 = 0 then G S else 0) ⟨fun _ => _, fun r h => ?_, (sum_range_one _).le⟩
    ((TrS.const (H.site (b := b + b / 126 * 2) (hint := hint) (o := o) (g := g) (q := q) hS ω[h] hu ?_)).congr fun r _ => by simp)) ?_)
  --> r : ℕ;  h : r < 1
  --> ⊢ Tr (pay G) (Ix pos fuel fuel ((range 3).erase 1)) ((fun r dr sel => …) r) ((fun x => ↑bu - Sv b * if k % 2 = 0 then G S else 0) r)
  · simp only [show r = 0 from ω[h], if_true]
    --> ⊢ Tr (pay G) … (fun dr sel => …) (↑bu - Sv b * if k % 2 = 0 then G S else 0)
    obtain g | g := k.mod_two_eq_zero_or_one <;> refine .pure ?_ <;> simp [pay, g, Word_d, hS.set, -sub_nonneg]
    --> g : k % 2 = 0  ⊢ 0 ≤ ↑bu - Sv b * G S
    exact afford ((H.hg S).trans (by simp [WW, n]; linarith)) hb
  --> ⊢ (if nest = 0 then 64 else 63) * ((b + b / 126 * 2) / 2 * WW nest (2 * k + k % 2)) ≤ 65536 * bu
  · grw [if_neg n, ← mul_assoc, show 63 * _ ≤ 64 * (b / 2) from ω[], mul_assoc, hb]; /-> ⊢ 64 * (1024 * bu) ≤ 65536 * bu -/ om []
  --> ⊢ (↑bu - Sv b * if k % 2 = 0 then G S else 0) + ↑63 * (↑bu - Sv (b + b / 126 * 2) * Φ (MM (mon S)) - 2) ≤ ↑64 * …
  obtain ⟨ε, l, f⟩ := floor_err (b / 2) (p := 63) ω[]
  --> ε : ℝ;  l : |ε| ≤ 1;  f : ↑(b / 2 / 63) = ↑(b / 2) / ↑63 - ε
  have := round_le (Y := Φ (MM (mon S))) l (by grw [H.bd.norm H.hn, norm_MM]; norm_num) b
  --> this : sg b * ε * Φ (MM (mon S)) ≤ 1
  rw [Sv_of (a := b + _) (b := b) (n := b / 2 + b / 2 / 63) ω[], Nat.cast_add, f, Sv_eq]; push_cast; /-> ⊢ (↑bu - sg b * ↑(b / 2) * if k % 2 = 0 then G S else 0) + 63 * (↑bu - sg b * (↑(b / 2) + (↑(b / 2) / 63 - ε)) * Φ (MM (mon S)) - 2) ≤ 64 * (↑bu - sg b * ↑(b / 2) * …) -/ linarith

end Numerics
end
end

section -- G.Walk

noncomputable section
set_option autoImplicit false set_option maxHeartbeats 400000 set_option maxRecDepth 1500 open Finset
/-! Lazy factors, the start of a walk, and the induction. -/
open Chance
namespace Numerics
variable [Big] [OK] [Env]
variable {a b c d e g i j k l m n o p q r s t v w x y it lo cn kd kk row pat nest w0 w1 w2 w3 w4 w5 w6 u0 u1 u2 u3 u4 u5 u6 v0 v1 v2 v3 v4 v5 v6 c0 c1 c2 c3 c4 c5 c6 d0 d1 d2 d3 d4 d5 d6 z0 z1 z2 z3 z4 z5 z6 : ℕ} {S T C : Finset Λ} {pos fuel bu hint eta pend : ℕ} {G : Finset Λ → ℝ} {J : Finset ℕ} {Φ L : B →ₗ[ℝ] ℝ}
def ra (l : ℕ) (T : Finset Λ) := (#T : ℝ)⁻¹ • fac (l / 4 % 4) (l % 4) (mon T)
pace
lemma ra_ok : ‖ra l T‖ ≤ 1 ∧ (#T : ℝ) • ra l T = fac (l / 4 % 4) (l % 4) (mon T) := unit_of (norm_fac.trans (by simp [mass, norm_smul]))
lemma spread (z : ℕ → ℕ) (F : ℕ → ℕ → B) (n) : ∃ U : ℕ → B, ∀ u < n, ∀ p < z u, U (∑ i ∈ range (u), z i + p) = F u p := by
  induction' n with n i
  --> ⊢ ∃ U, ∀ u < 0, ∀ p < z u, U (∑ i ∈ range u, z i + p) = F u p
  · simp
  --> i : ∃ U, ∀ u < n, ∀ p < z u, U (∑ i ∈ range u, z i + p) = F u p
  --> ⊢ ∃ U, ∀ u < n + 1, ∀ p < z u, U (∑ i ∈ range u, z i + p) = F u p
  obtain ⟨U, h⟩ := i
  --> U : ℕ → B;  h : ∀ u < n, ∀ p < z u, U (∑ i ∈ range u, z i + p) = F u p
  refine ⟨fun r => if r < ∑ i ∈ range (n), z i then U r else F n (r - ∑ i ∈ range (n), z i), fun u g p k => ?_⟩
  --> u : ℕ;  g : u < n + 1;  p : ℕ;  k : p < z u
  --> ⊢ (fun r => if r < ∑ i ∈ range n, z i then U r else F n (r - ∑ i ∈ range n, z i)) (∑ i ∈ range u, z i + p) = F u p
  obtain g | rfl := Nat.lt_succ_iff_lt_or_eq.1 g
  --> g : u < n
  exacts [(if_pos ω[pre_lt z g, k]).trans (h u g p k), by simp]
lemma Unit_eq {u} (hp : p < UnitSize 1 u) (h : GCum (2 * g + 1) ≤ ∑ i ∈ range (u), UnitSize 1 i + p ∧ ∑ i ∈ range (u), UnitSize 1 i + p < GCum (2 * (g + 1) + 1)) :
    16 * g + Unit g (∑ i ∈ range (u), UnitSize 1 i + p - GCum (2 * g + 1)) % 16 = u ∧ Unit g (∑ i ∈ range (u), UnitSize 1 i + p - GCum (2 * g + 1)) / 16 = p := by
  simp only [GCum_eq one_lt_two] at h ⊢
  --> h : ∑ u ∈ range (16 * g), UnitSize 1 u ≤ ∑ i ∈ range u, UnitSize 1 i + p ∧ ∑ i ∈ range u, UnitSize 1 i + p < ∑ u ∈ range (16 * (g + 1)), UnitSize 1 u
  --> ⊢ 16 * g + Unit g (∑ i ∈ range u, UnitSize 1 i + p - ∑ u ∈ range (16 * g), UnitSize 1 u) % 16 = u ∧ Unit g (∑ i ∈ range u, UnitSize 1 i + p - ∑ u ∈ range (16 * g), UnitSize 1 u) / 16 = p
  obtain ⟨t, ht, rfl⟩ : ∃ t < 16, u = 16 * g + t := ⟨u - 16 * g, ω[h, hp, @pre_lt u (16 * g) (UnitSize 1), @pre_le (16 * (g + 1)) u (UnitSize 1)]⟩
  --> ⊢ 16 * g + Unit g (∑ i ∈ range (16 * g + t), UnitSize 1 i + p - ∑ u ∈ range (16 * g), UnitSize 1 u) % 16 = 16 * g + t ∧ Unit g (∑ i ∈ range (16 * g + t), UnitSize 1 i + p - ∑ u ∈ range (16 * g), UnitSize 1 u) / 16 = p
  rw [sum_range_add, add_assoc, Nat.add_sub_cancel_left, Unit_d, First_eq (UnitSize 1 <| 16 * g + ·) ht hp]; /-> ⊢ 16 * g + (16 * p + t) % 16 = 16 * g + t ∧ (16 * p + t) / 16 = p -/ om [ht]
section
variable (F : Fx fuel nest eta k z0 z1 z2 z3 z4 z5 z6 x pend G L) (hl : l / 4 % 4 < 3) (hb : b / 2 * WW nest (2 * k + eta) ≤ 1024 * bu)
include F hl hb
pace
lemma Fx.root (hT : Has 31 T m d0 d1 d2 d3 d4 d5 d6) (hm : m ≠ 0) (hJ : 2 ∈ J := by decide) :
    Tr (pay G) (Ix pos (fuel / 2) fuel J) (fun dr sel => w_root fuel pos dr nest sel hint eta x pend l bu b k z0 z1 z2 z3 z4 z5 z6 m d0 d1 d2 d3 d4 d5 d6) (bu - Sv b * L (ra l T)) := by
  simp only [w_root_d, w_fw_d]
  hoist randint
  refine .draw ω[hm] ⟨fun r => bu - Sv b * L (facm (l / 4 % 4) (l % 4) T (pt (Get d0 d1 d2 d3 d4 d5 d6 (r / 4))) (r % 4)), fun r h => ?_, ?_⟩ hJ
  --> r : ℕ;  h : r < m * 4  ⊢ (long)
  · obtain ⟨a, e⟩ | ⟨a, -, C, hC, e⟩ := hT.fac (i := r / 4) ω[h] (r.mod_lt four_pos) hl (l.mod_lt four_pos) rfl <;> simp only [a, e, if_true, if_false]
    --> a : Fac m d0 d1 d2 d3 d4 d5 d6 (r / 4) (r % 4) (l / 4 % 4) (l % 4) 7 = 0
    --> e : facm (l / 4 % 4) (l % 4) T (pt (Get d0 d1 d2 d3 d4 d5 d6 (r / 4))) (r % 4) = 0
    --> ⊢ Tr (pay G) (Ix pos (fuel / 2) fuel (J.erase 2)) (fun dr sel => if sel = 0 then bu else 0) (↑bu - Sv b * L 0)
    · exact .done (by simp)
    --> a : Fac m d0 d1 d2 d3 d4 d5 d6 (r / 4) (r % 4) (l / 4 % 4) (l % 4) 7 ≠ 0;  C : Finset Λ
    --> e : facm (l / 4 % 4) (l % 4) T (pt (Get d0 d1 d2 d3 d4 d5 d6 (r / 4))) (r % 4) = mon C  ⊢ (long)
    exact F.run (hC.trim (if_congr ω[] rfl rfl) (if_congr ω[] rfl rfl) (if_congr ω[] rfl rfl) (if_congr ω[] rfl rfl) (if_congr ω[] rfl rfl) (if_congr ω[] rfl rfl) (if_congr ω[] rfl rfl)) hb ω[]
  --> ⊢ ∑ r ∈ range (m * 4), (fun r => ↑bu - Sv b * L (facm (l / 4 % 4) (l % 4) T (pt (Get d0 d1 d2 d3 d4 d5 d6 (r / 4))) (r % 4))) r ≤ ↑(m * 4) * (↑bu - Sv b * L (ra l T))
  simp only [ra, hT.fac_mon, hT.card, sum_sub_distrib, ← mul_sum, map_smul, map_sum, smul_eq_mul, sum_const, card_range, nsmul_eq_mul]
  --> ⊢ ↑(m * 4) * ↑bu - Sv b * ∑ i ∈ range (m * 4), L (facm (l / 4 % 4) (l % 4) T (pt (Get d0 d1 d2 d3 d4 d5 d6 (i / 4))) (i % 4)) ≤ ↑(m * 4) * (↑bu - Sv b * ((↑m)⁻¹ * (4⁻¹ * ∑ i ∈ range (m * 4), L (facm (l / 4 % 4) (l % 4) T (pt (Get d0 d1 d2 d3 d4 d5 d6 (i / 4))) (i % 4)))))
  push_cast; field_simp; /-> ⊢ ↑m * 4 * ↑bu - … ≤ ↑m * 4 * ↑bu - Sv b * … -/ rfl
lemma Fx.term (ht : t < 36) : Tr (pay G) (Ix pos fuel fuel ((range 3).erase 0))
    (fun dr sel => w_term fuel pos dr nest sel bu hint eta x pend l b k z0 z1 z2 z3 z4 z5 z6 (TPick (Tlo t) (Tlo (t + 1) - Tlo t) (randint dr (4 * (pos + fuel) + 1) (TMass t)))) (bu - Sv b * L (lazyF t l)) := by
  hoist TPick
  --> ⊢ Tr (pay G) … (bnd (fun dr => TPick (Tlo t) (Tlo (t + 1) - Tlo t) …) fun r dr sel => w_term fuel pos dr nest sel bu hint eta x pend l b k z0 z1 z2 z3 z4 z5 z6 r) (↑bu - Sv b * L (lazyF t l))
  simp only [w_term_d]
  --> ⊢ Tr (pay G) … (bnd … fun r dr sel => if r = 0 then 0 else w_root fuel pos dr nest sel hint eta x pend l bu (Times b (Term (5 * (r - 1) + 1))) k z0 z1 z2 z3 z4 z5 z6 (Term (5 * (r - 1)) % 16) (Term (5 * (r - 1) + 2)) (if 4 < Term (5 * (r - 1)) % 16 then Term (5 * (r - 1) + 3) else 0) (if 8 < Term (5 * (r - 1)) % 16 then Term (5 * (r - 1) + 4) else 0) 0 0 0 0) (↑bu - Sv b * L (lazyF t l))
  refine TPicks.tr (fun i => Sv (Times b (Term (5 * (Tlo t + i) + 1))) * L (ra l (rset Term (5 * (Tlo t + i))))) (by rw [TMass_d, if_pos ht]) (by simp) (fun i hi => ?_) ?_
  --> i : ℕ;  hi : i < Tlo (t + 1) - Tlo t  ⊢ (long)
  · obtain ⟨-, -, -, a, g⟩ := term_ok ht hi rfl
    --> a : 2 ≤ Term (5 * (Tlo t + i)) % 16;  g : Good 31 Term (5 * (Tlo t + i))  ⊢ (long)
    simp only [Nat.add_one_ne_zero, if_false, Nat.add_sub_cancel]
    exact (F.root (J := {2}) hl (by rwa [Times_half]) g.2 ω[a]).mono (by ix []) le_rfl
  --> ⊢ Sv b * L (lazyF t l) = (∑ i ∈ range (Tlo (t + 1) - Tlo t), ↑(TMag (Tlo t + i)) * (Sv (Times b (Term (5 * (Tlo t + i) + 1))) * L (ra l (rset Term (5 * (Tlo t + i)))))) / ↑(TMass t)
  simp only [lazyF, sE, if_pos ht, sT, map_sum, map_smul, smul_eq_mul, mul_sum, sum_div, ← ra_ok.2]
  --> ⊢ ∑ i ∈ range (Tlo (t + 1) - Tlo t), Sv b * ((↑(TMass t) / 1152921504606846976)⁻¹ * (Sv (Term (5 * (Tlo t + i) + 1)) / 1152921504606846976 * (↑(#(rset Term (5 * (Tlo t + i)))) * …))) = ∑ i ∈ range (Tlo (t + 1) - Tlo t), ↑(TMag (Tlo t + i)) * (Sv (Times b (Term (5 * (Tlo t + i) + 1))) * L (ra l (rset Term (5 * (Tlo t + i))))) / ↑(TMass t)
  refine sumc fun i hi => ?_
  --> i : ℕ;  hi : i < Tlo (t + 1) - Tlo t
  --> ⊢ Sv b * ((↑(TMass t) / 1152921504606846976)⁻¹ * (Sv (Term (5 * (Tlo t + i) + 1)) / 1152921504606846976 * (↑(#(rset Term (5 * (Tlo t + i)))) * L (ra l (rset Term (5 * (Tlo t + i))))))) = ↑(TMag (Tlo t + i)) * (Sv (Times b (Term (5 * (Tlo t + i) + 1))) * L (ra l (rset Term (5 * (Tlo t + i))))) / ↑(TMass t)
  rw [Sv_Times, TMag_d, (term_ok ht hi rfl).2.2.2.2.2.card, @Sv_eq (Term _), inv_div]; push_cast; /-> ⊢ Sv b * (1152921504606846976 / ↑(TMass t) * (sg (Term (5 * (Tlo t + i) + 1)) * ↑(Term (5 * (Tlo t + i) + 1) / 2) / 1152921504606846976 * (↑(Term (5 * (Tlo t + i)) % 16) * …))) = ↑(Term (5 * (Tlo t + i)) % 16) * ↑(Term (5 * (Tlo t + i) + 1) / 2) * (Sv b * sg (Term (5 * (Tlo t + i) + 1)) * …) / ↑(TMass t) -/ ring
lemma Fx.inner (H : Hyp fuel nest G Φ) : Tr (pay G) (Ix pos fuel fuel ((range 3).erase 0))
    (fun dr sel => w_inner fuel pos dr nest sel bu hint eta x pend l b k z0 z1 z2 z3 z4 z5 z6 (randint dr (4 * (pos + fuel) + 1) Range)) (bu - Sv b * L (lazyF 38 l)) ∨ bu < 1099511627776 := by
  refine or_iff_not_imp_right.2 fun hu => ?_
  --> hu : ¬bu < 1099511627776
  --> ⊢ Tr (pay G) (Ix pos fuel fuel ((range 3).erase 0)) (fun dr sel => w_inner fuel pos dr nest sel bu hint eta x pend l b k z0 z1 z2 z3 z4 z5 z6 (randint dr (4 * (pos + fuel) + 1) Range)) (↑bu - Sv b * L (lazyF 38 l))
  have W := WW_range H.hn (2 * k + eta)
  --> W : 64 ≤ WW nest (2 * k + eta) ∧ WW nest (2 * k + eta) ≤ 1024
  obtain ⟨n, n_, n1, n2⟩ : ∃ n, (if nest = 0 then (Wt (2 * k + eta) + 63) / 64 else nest) = n ∧ WW nest (2 * k + eta) ≤ 64 * n ∧ 64 * n ≤ WW nest (2 * k + eta) + 63 := ⟨_, rfl, by rw [WW]; /-> ⊢ ((if nest = 0 then Wt (2 * k + eta) else 64 * nest) ≤ 64 * if nest = 0 then (Wt (2 * k + eta) + 63) / 64 else nest) ∧ (64 * if nest = 0 then (Wt (2 * k + eta) + 63) / 64 else nest) ≤ (if nest = 0 then Wt (2 * k + eta) else 64 * nest) + 63 -/ oi []⟩
  obtain ⟨n0, n16⟩ : n ≠ 0 ∧ n ≤ 16 := ω[W, n1, n2]
  have C := ctx_nest (g := fun T => L (ra l T)) n0 n16 fun T => by grw [F.bd ra_ok.1, n1]; push_cast; /-> T : Finset Λ  ⊢ 64 * ↑n / 1024 ≤ ↑n / 16 -/ linarith
  --> C : Ctx n (fun T => L (ra l T)) ((stop fun T => L (ra l T)) ∘ₗ GR)
  have b1 : b / 256 * n * 4608 ≤ 1024 * bu := by
    have : 36 * n ≤ WW nest (2 * k + eta) := by rw [WW] at *; /-> hb : (b / 2 * if nest = 0 then Wt (2 * k + eta) else 64 * nest) ≤ 1024 * bu;  W : (64 ≤ if nest = 0 then Wt (2 * k + eta) else 64 * nest) ∧ (if nest = 0 then Wt (2 * k + eta) else 64 * nest) ≤ 1024;  n1 : (if nest = 0 then Wt (2 * k + eta) else 64 * nest) ≤ 64 * n;  n2 : 64 * n ≤ (if nest = 0 then Wt (2 * k + eta) else 64 * nest) + 63  ⊢ 36 * n ≤ if nest = 0 then Wt (2 * k + eta) else 64 * nest -/ oi [n1, n2, Wt_d (2 * k + eta)]
    grw [← hb, ← this, ← show b / 256 * 128 ≤ b / 2 from ω[]]; /-> ⊢ b / 256 * n * 4608 ≤ b / 256 * 128 * (36 * n) -/ linarith
  obtain ⟨-, -, -, d0⟩ := f_Mass
  --> d0 : 0 < DMass
  have f : fuel / 2 - 1 < fuel := ω[H.f8]
  obtain ⟨U, hU⟩ := spread (UnitSize 1) (fun u p => pv n u (Aim 1 u p)) (16 * (16384 * NQ))
  --> U : ℕ → B
  --> hU : ∀ u < 16 * (16384 * NQ), ∀ p < UnitSize 1 u, U (∑ i ∈ range u, UnitSize 1 i + p) = pv n u (Aim 1 u p)
  have t := Crude_eq
  --> t : Crude = ∑ u ∈ range (16 * (16384 * NQ)), UnitSize 1 u
  have b2 : (b / 256 * 142 + b % 2) / 2 * WW n 3 + 268435456 ≤ 1024 * (bu - (bu / 1073741824 + 1)) := by rw [WW, if_neg n0, show _ / 2 = 71 * (b / 256) from ω[], mul_left_comm, mul_assoc]; /-> ⊢ 64 * (71 * (b / 256 * n)) + 268435456 ≤ 1024 * (bu - (bu / 1073741824 + 1)) -/ om [b1, hu]
  have src (u x) := (H.ih C f).src (pos := pos + fuel / 2) (hint := 0) (u := u) (x := x) b2
  --> src : ∀ (u x : ℕ), Tr (pay fun T => L (ra l T)) (Ix (pos + fuel / 2) (fuel / 2 - 1) (fuel / 2 - 1) (range 3)) (fun dr sel => Walk (fuel / 2 - 1) (pos + fuel / 2) dr n sel (bu - (bu / 1073741824 + 1)) (b / 256 * 142 + b % 2) 0 0 u 0 0 0 0 0 0 0 0 0 0 0 0 0 0 0 x 1) (↑(bu - (bu / 1073741824 + 1)) - Sv (b / 256 * 142 + b % 2) * ((stop fun T => L (ra l T)) ∘ₗ GR) (pv n u x))
  hoist randint
  --> ⊢ Tr (pay G) … (bnd (fun dr => randint dr (4 * (pos + fuel) + 1) Range) fun r dr sel => w_inner fuel pos dr nest sel bu hint eta x pend l b k z0 z1 z2 z3 z4 z5 z6 r) (↑bu - Sv b * L (lazyF 38 l))
  refine .draw (by rw [Range_d]; positivity) ⟨fun r => (bu - (bu / 1073741824 + 1) : ℕ) - Sv (b / 256 * 142 + b % 2) * (stop (fun T => L (ra l T)) ∘ₗ GR) (if r < Crude then U r else 0), fun r _ => ?_, ?_⟩
  --> r : ℕ;  x✝ : r < Range
  --> ⊢ Tr (pay G) (Ix pos fuel fuel (((range 3).erase 0).erase 1)) ((fun r dr sel => …) r) ((fun r => ↑(bu - (bu / 1073741824 + 1)) - Sv (b / 256 * 142 + b % 2) * ((stop fun T => L (ra l T)) ∘ₗ GR) (if r < Crude then U r else 0)) r)
  · by_cases h : r < Crude <;> simp only [w_inner_d, w_back_d, w_use_d, w_out_d, w_rec_d, if_pos f, n_, ← WW.eq_1, h, if_true, if_false]; swap
    --> h : ¬r < Crude
    --> ⊢ Tr (pay G) … (fun dr sel => if sel = 0 then bu - (bu / 1073741824 + 1) else 0) (↑(bu - (bu / 1073741824 + 1)) - Sv (b / 256 * 142 + b % 2) * ((stop fun T => L (ra l T)) ∘ₗ GR) 0)
    · exact .done (by rw [map_zero, mul_zero, sub_zero])
    --> h : r < Crude  ⊢ (long)
    obtain ⟨u, hu, p, hp, rfl⟩ := ex_pre (t ▸ h)
    --> u : ℕ;  hu : u < 16 * (16384 * NQ);  p : ℕ;  hp : p < UnitSize 1 u
    --> x✝ : ∑ j ∈ range u, UnitSize 1 j + p < Range;  h : ∑ j ∈ range u, UnitSize 1 j + p < Crude  ⊢ (long)
    rw [hU u hu p hp]
    refine .ite (fun g => ?_) fun _ => .fail (src _ _).nn
    --> g : GCum (2 * GFind (∑ j ∈ range u, UnitSize 1 j + p) + 1) ≤ ∑ j ∈ range u, UnitSize 1 j + p ∧ ∑ j ∈ range u, UnitSize 1 j + p < GCum (2 * (GFind (∑ j ∈ range u, UnitSize 1 j + p) + 1) + 1)
    --> ⊢ (long)
    simp only [Unit_eq hp g]
    refine (src _ _).seq (J := Ix pos (fuel / 2) fuel {2}) (fun o dr sel => if o 1 = 0 then if sel = 0 then o 0 else 0 else
      if o 0 < (o 1 / 2048 + 1) * WW nest (2 * k + eta) ∨ o 2 = 0 ∨ 28 < o 2 ∨ Dups (o 2) (o 3) (o 4) (o 5) (o 6) (o 7) (o 8) (o 9) ≠ 0 ∨ Bad (o 2) (o 3) (o 4) (o 5) (o 6) (o 7) (o 8) (o 9) 31 ≠ 0 then 0 else
      w_root fuel pos dr nest sel hint eta x pend l (o 0) (o 1) k z0 z1 z2 z3 z4 z5 z6 (o 2) (o 3) (o 4) (o 5) (o 6) (o 7) (o 8) (o 9)) (fun o => ?_) (by ix [H.f8])
    --> o : ℕ → ℕ  ⊢ (long)
    refine .ite (fun h => .done (by simp [pay, h])) fun _ => .ite (fun _ => .fail (le_max_left _ _)) fun h => ?_
    --> x✝ : ¬o 1 = 0
    --> h : ¬(o 0 < (o 1 / 2048 + 1) * WW nest (2 * k + eta) ∨ o 2 = 0 ∨ 28 < o 2 ∨ Dups (o 2) (o 3) (o 4) (o 5) (o 6) (o 7) (o 8) (o 9) ≠ 0 ∨ Bad (o 2) (o 3) (o 4) (o 5) (o 6) (o 7) (o 8) (o 9) 31 ≠ 0)
    --> ⊢ Tr (pay G) (Ix pos (fuel / 2) fuel {2}) (fun dr sel => w_root fuel pos dr nest sel hint eta x pend l (o 0) (o 1) k z0 z1 z2 z3 z4 z5 z6 (o 2) (o 3) (o 4) (o 5) (o 6) (o 7) (o 8) (o 9)) (pay (fun T => L (ra l T)) o)
    push Not at h
    --> h : … ≤ o 0 ∧ o 2 ≠ 0 ∧ o 2 ≤ 28 ∧ … = 0 ∧ … = 0
    obtain ⟨a, m0, m, d, e⟩ := h
    --> h : ∑ j ∈ range u, UnitSize 1 j + p < Crude;  a : (o 1 / 2048 + 1) * WW nest (2 * k + eta) ≤ o 0
    --> m0 : o 2 ≠ 0;  m : o 2 ≤ 28;  d : Dups (o 2) (o 3) (o 4) (o 5) (o 6) (o 7) (o 8) (o 9) = 0
    --> e : Bad (o 2) (o 3) (o 4) (o 5) (o 6) (o 7) (o 8) (o 9) 31 = 0
    exact (F.root hl (by grw [← a, ← mul_assoc]; gcongr; om []) ((if_pos d).mp (of_ok e m ω[])) m0).le (le_max_right _ _)
  --> ⊢ ∑ r ∈ range Range, (fun r => ↑(bu - (bu / 1073741824 + 1)) - Sv (b / 256 * 142 + b % 2) * ((stop fun T => L (ra l T)) ∘ₗ GR) (if r < Crude then U r else 0)) r ≤ ↑Range * (↑bu - Sv b * L (lazyF 38 l))
  have e : stop (fun T => L (ra l T)) (GR rho) = 523 * DMass / 1099511627776 * L (lazyF 38 l) := by
    have this (a) : stop (fun T => L (ra l T)) a = (523 / 16384 : ℝ) • L (fac (l / 4 % 4) (l % 4) (Par 0 (dg Di a))) := by
      basis a T
      --> T : Finset Λ
      --> ⊢ (stop fun T => L (ra l T)) (mon T) = (523 / 16384) • L ((fac (l / 4 % 4) (l % 4)) ((Par 0) ((dg Di) (mon T))))
      by_cases h : #T < 2 <;> by_cases g : #T % 2 = 0 <;> simp only [stop, lin_mon, dg_mon, map_smul, Par_mon, Di, Dk, ra, h, g] <;> simp; /-> h : ¬#T < 2;  g : #T % 2 = 0  ⊢ (↑(#T))⁻¹ * L ((fac (l / 4 % 4) (l % 4)) (mon T)) / 64 = 523 / 16384 * ((↑(#T))⁻¹ * (256 / 523) * L ((fac (l / 4 % 4) (l % 4)) (mon T))) -/ ring
    simp only [this, lazyF, fac, LinearMap.comp_apply, H.sol.2.2]
    --> ⊢ (523 / 16384) • L ((_root_.part (l / 4 % 4) 0 (dir (l % 4))) (Avg ((Par 0) ((dg Di) (GR rho))))) = 523 * ↑DMass / 1099511627776 * L ((↑(TMass 38) / 1152921504606846976)⁻¹ • (_root_.part (l / 4 % 4) 0 (dir (l % 4))) (Avg ((Par 0) ((dg Di) (GR rho)))))
    rw [TMass_d, if_neg ω[], Nat.cast_mul]; simp only [map_smul, smul_eq_mul, Nat.cast_ofNat]; field_simp; /-> ⊢ … * 1099511627776 * 17179869184 = 16384 * L (… (Avg ((Par 0) ((dg Di) (GR rho))))) * 1152921504606846976 -/ ring
  have r := norm_lin1 (stop (L <| ra l ·) ∘ₗ GR) (fun S => (C.bd S).trans (show _ ≤ (n / 16 : ℝ) by simp [WW, n0]; linarith)) (rho - rests n)
  --> r : ‖((stop fun x => L (ra l x)) ∘ₗ GR) (rho - rests n)‖ ≤ ↑n / 16 * ‖rho - rests n‖
  have v := F.bd (lazyF_spec (t := 38) (l := l)).1
  --> v : |L (lazyF 38 l)| ≤ ↑(WW nest (2 * k + eta)) / 1024
  grw [W.2] at v
  --> v : |L (lazyF 38 l)| ≤ ↑1024 / 1024
  grw [rho_err, (le_div_iff₀ pos!).2 f_Crude.2, map_sub, LinearMap.comp_apply, e] at r
  --> r : ‖523 * ↑DMass / 1099511627776 * L (lazyF 38 l) - ((stop fun x => L (ra l x)) ∘ₗ GR) (rests n)‖ ≤ ↑n / 16 * (↑DMass / 9223372036854775808)
  have s : ∑ r ∈ range (Range), (if r < Crude then U r else 0) = (576460752303423488 : ℝ) • rests n := by
    rw [sum_cut (m := Crude) ω[Crude_le] fun _ _ h => if_neg h.not_gt, sumc fun _ h => if_pos h, t, sum_pre, rests, smul_inv_smul₀ pos!, (nest_one n0).1, (nest_one n0).2]
    --> ⊢ ∑ i ∈ range (16 * (16384 * NQ)), ∑ p ∈ range (UnitSize 1 i), U (∑ j ∈ range i, UnitSize 1 j + p) = ∑ u ∈ range (16 * (16384 * NQ)), ∑ p ∈ range (UnitSize 1 u), pv n u (Aim 1 u p)
    exact sumc fun u h => sumc (hU u h)
  rw [sum_sub_distrib, ← mul_sum, ← map_sum, s, map_smul, sum_const, card_range, Range_d, Sv_of (n := 71 * (b / 256)) (b := b) ω[], Sv_eq]
  --> ⊢ (523 * 71 * 4096 * DMass) • ↑(bu - (bu / 1073741824 + 1)) - sg b * ↑(71 * (b / 256)) * 576460752303423488 • ((stop fun T => L (ra l T)) ∘ₗ GR) (rests n) ≤ ↑(523 * 71 * 4096 * DMass) * (↑bu - sg b * ↑(b / 2) * L (lazyF 38 l))
  generalize L (lazyF 38 l) = V, (stop (fun T => L (ra l T)) ∘ₗ GR) (rests n) = A at v r
  --> V A : ℝ;  v : |V| ≤ ↑1024 / 1024
  --> r : ‖523 * ↑DMass / 1099511627776 * V - A‖ ≤ ↑n / 16 * (↑DMass / 9223372036854775808)
  --> ⊢ … - sg b * ↑(71 * (b / 256)) * 576460752303423488 • A ≤ ↑(523 * 71 * 4096 * DMass) * (↑bu - sg b * ↑(b / 2) * V)
  obtain ⟨ε, rfl⟩ : ∃ ε : ℝ, A = 523 * DMass / 1099511627776 * V - ε * (n / 16 * (DMass / 9223372036854775808)) := ⟨_ / _, by rw [div_mul_cancel₀ _ pos!, sub_sub_cancel]⟩
  --> ⊢ … - sg b * ↑(71 * (b / 256)) * 576460752303423488 • (523 * ↑DMass / 1099511627776 * V - ε * (↑n / 16 * (↑DMass / 9223372036854775808))) ≤ …
  rw [sub_sub_cancel, norm_mul, Real.norm_of_nonneg (r := _ * _) pos!, mul_le_iff_le_one_left pos!] at r
  --> r : ‖ε‖ ≤ 1
  have h1 := round_le r abs_one.le b
  --> h1 : sg b * ε * 1 ≤ 1
  have h2 := round_le (X := (b / 2 % 128 : ℕ) / 128) (Y := V) (by grw [abs_div, Nat.abs_cast, (Nat.mod_lt _ ω[]).le]; simp) (by simpa using v) b
  --> h2 : sg b * (↑(b / 2 % 128) / 128) * V ≤ 1
  have h3 : 523 * 1048576 * (bu - (bu / 1073741824 + 1) + 128) + b / 256 * n ≤ 523 * 1048576 * bu := ω[b1, hu]
  replace h3 := (Nat.cast_le (α := ℝ)).2 h3
  --> h3 : ↑(523 * 1048576 * (bu - (bu / 1073741824 + 1) + 128) + b / 256 * n) ≤ ↑(523 * 1048576 * bu)
  rw [show b / 2 = 128 * (b / 256) + b / 2 % 128 from ω[], nsmul_eq_mul, smul_eq_mul]; push_cast at h3 ⊢
  --> h3 : 548405248 * (↑(bu - (bu / 1073741824 + 1)) + 128) + ↑(b / 256) * ↑n ≤ 548405248 * ↑bu
  --> ⊢ 152096768 * ↑DMass * ↑(bu - (bu / 1073741824 + 1)) - sg b * (71 * ↑(b / 256)) * (576460752303423488 * …) ≤ 152096768 * ↑DMass * (↑bu - sg b * (128 * ↑(b / 256) + ↑(b / 2 % 128)) * V)
  linear_combination (h3 + h2 * 523 * 134217728 + h1 * ((b / 256 : ℕ) * n : ℝ)) * (DMass * 71 / 256 : ℝ)
end
pace
lemma Fx.factor (F : Fx fuel nest eta k z0 z1 z2 z3 z4 z5 z6 x pend G L) (H : Hyp fuel nest G Φ) (hb : b / 2 * WW nest (2 * k + eta) ≤ 1024 * bu) (hu : ¬ bu < 1099511627776) (R : Rng (Item pend)) :
    Tr (pay G) (Ix pos fuel fuel (range 3)) (fun dr sel => w_factor fuel pos dr nest sel bu b hint eta x pend k z0 z1 z2 z3 z4 z5 z6) (bu - Sv b * L (lz (Item pend))) := by
  simp only [w_factor_d]
  generalize Item pend = p at R
  --> p : ℕ;  R : Rng p  ⊢ (long)
  obtain ⟨m, l, u⟩ := R.mass
  --> m : RMass p = rmass p;  l : p % 16777216 < p / 16777216;  u : p / 16777216 ≤ Ftn  ⊢ (long)
  have this (a) : (if p / 16777216 = p % 16777216 + 1 then p / 16777216 else a) = id (if p / 16777216 = p % 16777216 + 1 then p % 16777216 + 1 else a) := ite_congr rfl id fun _ => rfl
  simp only [this]
  hoist id
  generalize hE : (fun (_ : ℕ) (_ : Draw) (_ : ℕ) => _) = E
  --> E : ℕ → Draw → ℕ → ℕ
  --> ⊢ Tr (pay G) (Ix pos fuel fuel (range 3)) (bnd (fun dr => id (if p / 16777216 = p % 16777216 + 1 then p % 16777216 + 1 else FPick (p % 16777216) (p / 16777216 - p % 16777216) (randint dr (4 * (pos + fuel) + 0) (RMass p)))) E) (↑bu - Sv b * L (lz p))
  have h (e) (h : e < Ftn) : Tr (pay G) (Ix pos fuel fuel ((range 3).erase 0)) (E (e + 1)) (bu - Sv (Times b (FEnt (5 * e + 1))) * L (fu FEnt (5 * e))) := by
    subst hE
    simp only [Nat.add_one_ne_zero, if_false, Nat.add_sub_cancel, fu]
    obtain ⟨g, hl⟩ := FEnt_good h
    --> g : Good 63 FEnt (5 * e);  hl : FEnt (5 * e) / 16 % 64 ≠ 0 → FEnt (5 * e) / 1024 % 4096 / 4 % 4 < 3
    --> ⊢ (long)
    rw [← Times_half (c := FEnt (5 * e + 1))] at hb
    --> hb : Times b (FEnt (5 * e + 1)) / 2 * WW nest (2 * k + eta) ≤ 1024 * bu  ⊢ (long)
    generalize FEnt (5 * e) / 16 % 64 = t at hl
    --> t : ℕ;  hl : t ≠ 0 → FEnt (5 * e) / 1024 % 4096 / 4 % 4 < 3  ⊢ (long)
    rcases t with _ | t <;> simp only [Nat.add_one_ne_zero, if_true, if_false, Nat.add_sub_cancel]
    --> hl : 0 ≠ 0 → FEnt (5 * e) / 1024 % 4096 / 4 % 4 < 3
    --> ⊢ Tr (pay G) … (fun x_1 x_2 => w_rec fuel x_1 (fuel - 1) pos nest x_2 bu (Times b (FEnt (5 * e + 1))) hint eta k z0 z1 z2 z3 z4 z5 z6 (FEnt (5 * e) % 16) (FEnt (5 * e + 2)) (if 4 < FEnt (5 * e) % 16 then FEnt (5 * e + 3) else 0) (if 8 < FEnt (5 * e) % 16 then FEnt (5 * e + 4) else 0) 0 0 0 0 x (Next (pend + 1))) (↑bu - Sv (Times b (FEnt (5 * e + 1))) * L (rmon FEnt (5 * e)))
    · exact g.mon ▸ F.run g.2 hb ω[]
    --> hl : t + 1 ≠ 0 → FEnt (5 * e) / 1024 % 4096 / 4 % 4 < 3  ⊢ (long)
    refine .ite (F.term (hl ω[]) hb) fun a => .ite (fun h => ?_) fun _ => .ite (fun h => .done ?_) fun _ => .fail (afford (F.bd lazyF_spec.1) hb)
    --> a : ¬t + 1 ≤ 36;  h : t + 1 = 39
    --> ⊢ Tr (pay G) … (fun x_1 x_2 => w_inner fuel pos x_1 nest x_2 bu hint eta x pend (FEnt (5 * e) / 1024 % 4096) (Times b (FEnt (5 * e + 1))) k z0 z1 z2 z3 z4 z5 z6 (randint x_1 (4 * (pos + fuel) + 1) Range)) (↑bu - Sv (Times b (FEnt (5 * e + 1))) * L (lazyF t (FEnt (5 * e) / 1024 % 4096)))
    · rw [show t = 38 from ω[h]]; /-> ⊢ Tr (pay G) … … (↑bu - Sv (Times b (FEnt (5 * e + 1))) * L (lazyF 38 (FEnt (5 * e) / 1024 % 4096))) -/ exact (F.inner (hl ω[]) hb H).resolve_right hu
    --> a : ¬t + 1 ≤ 36;  x✝ : ¬t + 1 = 39;  h : t + 1 < 39
    --> ⊢ ↑bu ≤ ↑bu - Sv (Times b (FEnt (5 * e + 1))) * L (lazyF t (FEnt (5 * e) / 1024 % 4096))
    obtain rfl | rfl : t = 36 ∨ t = 37 := ω[a, h]
    --> ⊢ ↑bu ≤ ↑bu - Sv (Times b (FEnt (5 * e + 1))) * L (lazyF 36 (FEnt (5 * e) / 1024 % 4096))
    all_goals simp [lazyF, H.sol.1, H.sol.2.1]
  rw [lz, if_neg (c := p = 0) ω[l]]
  --> ⊢ Tr (pay G) (Ix pos fuel fuel (range 3)) … (↑bu - Sv b * L (if p / 16777216 = p % 16777216 + 1 then sg (FEnt (5 * (p % 16777216) + 1)) • fu FEnt (5 * (p % 16777216)) else (↑(rmass p))⁻¹ • rng p))
  by_cases g : p / 16777216 = p % 16777216 + 1
  --> g : p / 16777216 = p % 16777216 + 1
  · simp only [if_pos g, id]
    --> ⊢ Tr (pay G) (Ix pos fuel fuel (range 3)) (bnd (fun dr => p % 16777216 + 1) E) (↑bu - Sv b * L (sg (FEnt (5 * (p % 16777216) + 1)) • fu FEnt (5 * (p % 16777216))))
    exact (h _ (l.trans_le u)).mono (by ix []) (by simp [Sv_Times, mul_assoc])
  --> g : ¬p / 16777216 = p % 16777216 + 1
  simp only [if_neg g, id]
  --> ⊢ Tr (pay G) (Ix pos fuel fuel (range 3)) (bnd (fun dr => …) E) (↑bu - Sv b * L ((↑(rmass p))⁻¹ • rng p))
  refine FPicks.tr _ m (by simp [← hE]) (fun i k => h _ ω[k, u]) ?_
  --> ⊢ Sv b * L ((↑(rmass p))⁻¹ • rng p) = (∑ i ∈ range (p / 16777216 - p % 16777216), ↑(FMag (p % 16777216 + i)) * (Sv (Times b (FEnt (5 * (p % 16777216 + i) + 1))) * L (fu FEnt (5 * (p % 16777216 + i))))) / ↑(RMass p)
  simp only [rng, fs, map_sum, map_smul, smul_eq_mul, mul_sum, sum_div, m, Sv_Times, FMag_d, @Sv_eq (FEnt _), Nat.cast_mul]
  --> ⊢ ∑ i ∈ range (p / 16777216 - p % 16777216), Sv b * ((↑(rmass p))⁻¹ * (sg (FEnt (5 * (p % 16777216 + i) + 1)) * ↑(FEnt (5 * (p % 16777216 + i) + 1) / 2) * …)) = ∑ i ∈ range (p / 16777216 - p % 16777216), ↑(FEnt (5 * (p % 16777216 + i) + 1) / 2) * (Sv b * sg (FEnt (5 * (p % 16777216 + i) + 1)) * L (fu FEnt (5 * (p % 16777216 + i)))) / ↑(rmass p)
  exact sumc fun _ _ => by ring

variable {ds u z : ℕ} {ρ : ℝ}
lemma src_coef (h : |ρ| * cW nest ds ≤ 1024) : |ρ| * WW nest (2 * b_k0 ds + (b_kj ds % 2 + b_s ds % 2)) ≤ WW nest 3 := by
  unfold WW; rw [cW] at h; split_ifs at h ⊢
  --> h✝ : nest = 0;  h : |ρ| * ↑(Wt (2 * b_k0 ds + (b_kj ds % 2 + b_s ds % 2))) ≤ 1024
  --> ⊢ |ρ| * ↑(Wt (2 * b_k0 ds + (b_kj ds % 2 + b_s ds % 2))) ≤ ↑(Wt 3)
  · simpa [f_Wt.1]
  --> h✝ : ¬nest = 0;  h : |ρ| * ↑1024 ≤ 1024  ⊢ |ρ| * ↑(64 * nest) ≤ ↑(64 * nest)
  exact mul_le_of_le_one_left pos! (by simpa using h)
lemma Ctx.pv (H : Ctx nest G Φ) : |Φ (pv nest u x)| ≤ WW nest 3 / 1024 := pv_ind (|Φ ·| ≤ _) (by simp; positivity) fun v h g => by
  --> ⊢ |Φ (c✝ • (bop ds✝) A✝)| ≤ ↑(WW nest 3) / 1024
  grw [map_smul, abs_smul, bop, H.bd.op1 h, v.ok.2.2.2.card, ← src_coef g]; /-> ⊢ |c✝| • (↑(WW nest (2 * b_k0 ds✝ + (b_kj ds✝ % 2 + b_s ds✝ % 2))) / 1024) ≤ |c✝| * ↑(WW nest (2 * b_k0 ds✝ + (b_kj ds✝ % 2 + b_s ds✝ % 2))) / 1024 -/ simp [mul_div]
pace
lemma Hyp.launch (H : Hyp fuel nest G Φ) (hb : b / 2 * WW nest 3 + 268435456 ≤ 1024 * bu) (hu : bu < 70931694131085312) (C : Ck ds) (f : |ρ| * cW nest ds ≤ 1024)
    (h : a ≤ (b / 2 : ℕ) * ρ ∧ (b / 2 : ℕ) * ρ ≤ a + (b / 2 : ℕ) / 274877906944 + 300) :
    Tr (pay G) (Ix pos fuel fuel J) (fun dr sel => w_launch fuel pos dr nest sel bu b ds it a r) (bu - Sv b * (sg r * ρ * sg (b_v ds) * Φ (bop ds (su ds it)))) := by
  obtain ⟨-, y, -, D⟩ := C.ok
  --> y : In 31 (b_y ds);  D : Has 31 (bS ds) (b_k0 ds) (b_v0 ds) (b_v1 ds) (b_v2 ds) 0 0 0 0
  simp only [w_launch_d]
  --> ⊢ Tr (pay G) (Ix pos fuel fuel J) (fun dr sel => w_one fuel pos dr nest sel (bu - 262144) (2 * a + (b % 2 + r % 2 + b_v ds % 2 + Kap (b_row ds * NI + it) % 2) % 2) 0 (b_kj ds % 2 + b_s ds % 2) (b_k0 ds) (b_v0 ds) (b_v1 ds) (b_v2 ds) 0 0 0 0 (b_y ds) it) …
  refine (H.one D.mono y.mono ?_).le ?_
  --> ⊢ … / 2 * WW nest (2 * (b_k0 ds + Item (8 * it) % 16) + (b_kj ds % 2 + b_s ds % 2)) ≤ 1024 * (bu - 262144)
  · grw [← show b / 2 * WW nest 3 ≤ 1024 * (bu - 262144) from ω[hb], WW_anti (Nat.le_add_right _ _), ← Nat.cast_le (α := ℝ), Nat.cast_mul, Nat.cast_mul, ← src_coef f, show ∀ a b, (2 * a + b % 2) / 2 = a from ω[], h.1, ← le_abs_self, mul_assoc]
  --> ⊢ ↑(bu - 262144) - Sv … * Φ ((op (b_kj ds % 2 + b_s ds % 2) (bS ds) (pt (b_y ds))) (iv it)) ≤ ↑bu - …
  rw [su, map_smul, map_smul, bop, Sv_of rfl, Nat.cast_sub ω[hb]]
  --> ⊢ ↑bu - ↑262144 - sg … * ↑a * … ≤ ↑bu - Sv b * (sg r * ρ * sg (b_v ds) * sg (Kap (b_row ds * NI + it)) • Φ ((op (b_kj ds % 2 + b_s ds % 2) (bS ds) (pt (b_y ds))) (iv it)))
  generalize hv : Φ _ = v
  --> v : ℝ;  hv : Φ ((op (b_kj ds % 2 + b_s ds % 2) (bS ds) (pt (b_y ds))) (iv it)) = v
  --> ⊢ ↑bu - ↑262144 - … * v ≤ ↑bu - Sv b * (sg r * ρ * sg (b_v ds) * sg (Kap (b_row ds * NI + it)) • v)
  replace hv : |v| ≤ WW nest 3 / 1024 := by grw [← hv, H.bd.op1 norm_iv]; gcongr; simp only [WW, f_Wt.1]; split_ifs; /-> h✝ : nest = 0  ⊢ Wt (2 * #(bS ds) + (b_kj ds % 2 + b_s ds % 2)) ≤ 1024 -/ exacts [Wt_le _, le_rfl]
  have : sg b * sg r * sg (b_v ds) * sg (Kap (b_row ds * NI + it)) * v * ((b / 2 : ℕ) * ρ - a) ≤ 262144 := by
    grw [le_abs_self (_ * _)]
    --> ⊢ |sg b * sg r * sg (b_v ds) * sg (Kap (b_row ds * NI + it)) * v * (↑(b / 2) * ρ - ↑a)| ≤ 262144
    simp only [abs_mul, abs_sg]
    --> ⊢ 1 * 1 * 1 * 1 * |v| * |↑(b / 2) * ρ - ↑a| ≤ 262144
    grw [hv, abs_of_nonneg (sub_nonneg.2 h.1), h.2]
    --> ⊢ 1 * 1 * 1 * 1 * (↑(WW nest 3) / 1024) * (↑a + ↑(b / 2) / 274877906944 + 300 - ↑a) ≤ 262144
    have w := (WW_range H.hn 3).2
    --> w : WW nest 3 ≤ 1024
    grw [hu] at hb; generalize b / 2 = B at hb; rify at hb w; /-> B : ℕ;  hb : ↑B * ↑(WW nest 3) + 268435456 < 1024 * 70931694131085312;  w : ↑(WW nest 3) ≤ 1024  ⊢ 1 * 1 * 1 * 1 * (↑(WW nest 3) / 1024) * (↑a + ↑B / 274877906944 + 300 - ↑a) ≤ 262144 -/ linarith only [hb, w]
  simp only [sg_add, sg_mod, Sv_eq, smul_eq_mul]; push_cast; /-> ⊢ ↑bu - 262144 - sg b * sg r * sg (b_v ds) * sg (Kap (b_row ds * NI + it)) * ↑a * v ≤ ↑bu - sg b * ↑(b / 2) * (sg r * ρ * sg (b_v ds) * (sg (Kap (b_row ds * NI + it)) * v)) -/ linear_combination this
lemma div_near (a n : ℕ) : ((a / n : ℕ) : ℝ) ≤ a / n ∧ (a / n : ℝ) ≤ (a / n : ℕ) + 1 := ⟨Nat.cast_div_le, Nat.floor_div_eq_div (K := ℝ) a n ▸ (Nat.lt_floor_add_one _).le⟩
lemma Ratio_ok (b) (h : r / 2 * w < 34359738368 * z) : ∃ ρ ≥ 0, Sv r / 33554432 / z = sg r * ρ ∧ |ρ| * w ≤ 1024 ∧ Ratio b r z ≤ (b / 2 : ℕ) * ρ ∧ (b / 2 : ℕ) * ρ ≤ Ratio b r z + (b / 2 : ℕ) / 274877906944 + 1 := by
  refine ⟨(r / 2 : ℕ) / 33554432 / z, pos!, by rw [Sv_eq]; ring, by simpa [abs_div, abs_Sv] using fit (v := 0) h, ?_⟩
  --> ⊢ ↑(Ratio b r z) ≤ ↑(b / 2) * (↑(r / 2) / 33554432 / ↑z) ∧ ↑(b / 2) * (↑(r / 2) / 33554432 / ↑z) ≤ …
  rw [Ratio_d, Mulhi_eq, LongDiv_eq]
  --> ⊢ ↑(b / 2 * 16 * (r / 2 * 8192 / z * 1048576) / 4611686018427387904) ≤ … ∧ … ≤ ↑(b / 2 * 16 * (r / 2 * 8192 / z * 1048576) / 4611686018427387904) + ↑(b / 2) / 274877906944 + 1
  obtain ⟨a1, a2⟩ := div_near (r / 2 * 8192) z
  --> a1 : ↑(r / 2 * 8192 / z) ≤ ↑(r / 2 * 8192) / ↑z;  a2 : ↑(r / 2 * 8192) / ↑z ≤ ↑(r / 2 * 8192 / z) + 1
  generalize _ / z = q at a1 a2 ⊢
  --> q : ℕ;  a1 : ↑q ≤ ↑(r / 2 * 8192) / ↑z;  a2 : ↑(r / 2 * 8192) / ↑z ≤ ↑q + 1
  --> ⊢ ↑(b / 2 * 16 * (q * 1048576) / 4611686018427387904) ≤ … ∧ … ≤ ↑(b / 2 * 16 * (q * 1048576) / 4611686018427387904) + ↑(b / 2) / 274877906944 + 1
  obtain ⟨b1, b2⟩ := div_near (b / 2 * 16 * (q * 1048576)) 4611686018427387904
  --> b1 : ↑(b / 2 * 16 * (q * 1048576) / 4611686018427387904) ≤ ↑(b / 2 * 16 * (q * 1048576)) / ↑4611686018427387904
  --> b2 : ↑(b / 2 * 16 * (q * 1048576)) / ↑4611686018427387904 ≤ ↑(b / 2 * 16 * (q * 1048576) / 4611686018427387904) + 1
  push_cast at *
  --> a1 : ↑q ≤ ↑(r / 2) * 8192 / ↑z;  a2 : ↑(r / 2) * 8192 / ↑z ≤ ↑q + 1
  --> b1 : ↑(b / 2 * 16 * (q * 1048576) / 4611686018427387904) ≤ ↑(b / 2) * 16 * (↑q * 1048576) / 4611686018427387904
  --> b2 : ↑(b / 2) * 16 * (↑q * 1048576) / 4611686018427387904 ≤ ↑(b / 2 * 16 * (q * 1048576) / 4611686018427387904) + 1
  exact ⟨by linear_combination b1 + a1 * ((b / 2 : ℕ) / 274877906944 : ℝ), by linear_combination b2 + a2 * ((b / 2 : ℕ) / 274877906944 : ℝ)⟩
pace
lemma Hyp.direct (H : Hyp fuel nest G Φ) (hb : b / 2 * WW nest 3 + 268435456 ≤ 1024 * bu) (hu : bu < 70931694131085312) (C : Ck ds) (f : r / 2 * cW nest ds < 34359738368 * z) :
    Tr (pay G) (Ix pos fuel fuel J) (fun dr sel => w_launch fuel pos dr nest sel bu b ds it (Ratio b r z) r) (bu - Sv b * Φ (sv ds r z (su ds it))) := by
  obtain ⟨ρ, -, e, f, a, c⟩ := Ratio_ok b f
  --> ρ : ℝ;  e : Sv r / 33554432 / ↑z = sg r * ρ;  f : |ρ| * ↑(cW nest ds) ≤ 1024
  --> a : ↑(Ratio b r z) ≤ ↑(b / 2) * ρ;  c : ↑(b / 2) * ρ ≤ ↑(Ratio b r z) + ↑(b / 2) / 274877906944 + 1
  rw [sv, e, map_smul]; /-> ⊢ Tr (pay G) (Ix pos fuel fuel J) … (↑bu - Sv b * (sg r * ρ * sg (b_v ds)) • Φ ((bop ds) (su ds it))) -/ exact H.launch hb hu C f ⟨a, by linarith⟩
lemma Hyp.tail (H : Hyp fuel nest G Φ) (hb : b / 2 * WW nest 3 + 268435456 ≤ 1024 * bu) (hu : bu < 70931694131085312) (C : Ck ds) :
    Tr (pay G) (Ix pos fuel fuel (range 3)) (fun dr sel => w_tail fuel pos dr nest sel bu b ds) (bu - Sv b * Φ (tv nest ds)) := by
  simp only [w_tail_d, tv, tu]
  generalize TailRest nest ds = r
  --> r : ℕ  ⊢ (long)
  have f := tail_fit nest ds r
  --> f : r / 2 * cW nest ds < 34359738368 * TailSize nest ds r  ⊢ (long)
  generalize TailSize _ _ _ = z at f
  --> z : ℕ;  f : r / 2 * cW nest ds < 34359738368 * z  ⊢ (long)
  refine .ite (fun h => by rw [if_pos h]; exact H.direct hb hu C f) fun h => .ite (fun g => .done (by rw [if_neg h, g, sv, Nat.cast_zero, mul_zero, inv_zero, zero_smul, map_zero, smul_zero, map_zero, mul_zero, sub_zero]; exact Nat.cast_le.2 (Nat.sub_le _ _))) fun g => ?_
  --> h : ¬b_s ds = 10;  g : ¬TailMass nest (b_m ds) (b_s ds) (b_hd ds) = 0  ⊢ (long)
  obtain ⟨ρ, p, e, f, a, c⟩ := Ratio_ok b f
  --> ρ : ℝ;  p : ρ ≥ 0;  e : Sv r / 33554432 / ↑z = sg r * ρ;  f : |ρ| * ↑(cW nest ds) ≤ 1024
  --> a : ↑(Ratio b r z) ≤ ↑(b / 2) * ρ;  c : ↑(b / 2) * ρ ≤ ↑(Ratio b r z) + ↑(b / 2) / 274877906944 + 1
  --> ⊢ (long)
  obtain ⟨m, l⟩ := C.tail h nest
  --> m : TailMass nest (b_m ds) (b_s ds) (b_hd ds) = ∑ i ∈ range (cE ds - tL ds), UMag (min nest 1 * NI + tL ds + i)
  --> l : ∀ i < cE ds - tL ds, KMag (b_row ds * NI + tL ds + i) ≤ 16 * UMag (min nest 1 * NI + tL ds + i) ∧ UMag (min nest 1 * NI + tL ds + i) ∣ 315 * 1125899906842624
  --> ⊢ (long)
  rw [← cB, ← cE, ← tL]
  --> ⊢ Tr (pay G) (Ix pos fuel fuel (range 3)) (fun dr sel => w_got fuel pos dr nest sel bu b ds r (min nest 1 * NI) (Ratio b r z) (UPick (min nest 1 * NI + tL ds) (cE ds - tL ds) (randint dr (4 * (pos + fuel) + 0) (TailMass nest (b_m ds) (b_s ds) (b_hd ds))))) (↑bu - Sv b * Φ (sv ds r z (if b_s ds = 10 then su ds Rtn else (16 * ↑(TailMass nest (b_m ds) (b_s ds) (b_hd ds)))⁻¹ • ks (b_row ds) (tL ds) (cE ds - tL ds))))
  hoist UPick
  --> ⊢ Tr (pay G) (Ix pos fuel fuel (range 3)) (bnd (fun dr => UPick (min nest 1 * NI + tL ds) (cE ds - tL ds) …) fun r_1 dr sel => w_got fuel pos dr nest sel bu b ds r (min nest 1 * NI) (Ratio b r z) r_1) …
  simp only [w_got_d]
  --> ⊢ Tr (pay G) (Ix pos fuel fuel (range 3)) (bnd … fun r_1 dr sel => if r_1 = 0 then 0 else w_launch fuel pos dr nest sel bu b ds (r_1 - 1 - min nest 1 * NI) (Thin (Ratio b r z) (KMag (b_row ds * NI + (r_1 - 1 - min nest 1 * NI))) (UMag (r_1 - 1))) r) …
  refine UPicks.tr (fun i => Sv b * (sg r * (ρ * (KMag (b_row ds * NI + tL ds + i) / (16 * UMag (min nest 1 * NI + tL ds + i)))) * sg (b_v ds) * Φ (bop ds (su ds (tL ds + i))))) m (by simp) (fun i hi => ?_) ?_
  --> i : ℕ;  hi : i < cE ds - tL ds  ⊢ (long)
  · obtain ⟨l, q, d⟩ := l i hi
    --> l : KMag (b_row ds * NI + tL ds + i) ≤ 16 * UMag (min nest 1 * NI + tL ds + i);  q : ℕ
    --> d : 315 * 1125899906842624 = UMag (min nest 1 * NI + tL ds + i) * q  ⊢ (long)
    simp only [Nat.add_one_ne_zero, if_false, Nat.add_sub_cancel]
    simp only [add_assoc, Nat.add_sub_cancel_left] at l d ⊢
    --> l : KMag (b_row ds * NI + (tL ds + i)) ≤ 16 * UMag (min nest 1 * NI + (tL ds + i))
    --> d : 315 * 1125899906842624 = UMag (min nest 1 * NI + (tL ds + i)) * q
    --> ⊢ Tr (pay G) (Ix pos fuel fuel ((range 3).erase 0)) (fun dr sel => w_launch fuel pos dr nest sel bu b ds (tL ds + i) (Thin (Ratio b r z) (KMag (b_row ds * NI + (tL ds + i))) (UMag (min nest 1 * NI + (tL ds + i)))) r) (↑bu - Sv b * (sg r * (ρ * (↑(KMag (b_row ds * NI + (tL ds + i))) / (16 * ↑(UMag (min nest 1 * NI + (tL ds + i)))))) * sg (b_v ds) * Φ ((bop ds) (su ds (tL ds + i)))))
    generalize KMag _ = K, UMag _ = U, Ratio b r z = R at l d a c ⊢
    --> K U R : ℕ;  l : K ≤ 16 * U;  d : 315 * 1125899906842624 = U * q;  a : ↑R ≤ ↑(b / 2) * ρ
    --> c : ↑(b / 2) * ρ ≤ ↑R + ↑(b / 2) / 274877906944 + 1
    --> ⊢ Tr (pay G) … (fun dr sel => w_launch fuel pos dr nest sel bu b ds (tL ds + i) (Thin R K U) r) (↑bu - Sv b * (sg r * (ρ * (↑K / (16 * ↑U))) * sg (b_v ds) * Φ ((bop ds) (su ds (tL ds + i)))))
    obtain ⟨u0, q0⟩ := mul_ne_zero_iff.1 (d ▸ ω[] : U * q ≠ 0)
    --> u0 : U ≠ 0;  q0 : q ≠ 0
    have t : Thin R K U = 256 * (R * K / (4096 * U)) := by
      rw [Thin_d, Mulhi_eq, d, Nat.mul_div_cancel_left _ ω[u0], Nat.div_div_eq_div_mul, mul_comm, ← Nat.mul_div_mul_right (R * K) _ (m := q) ω[q0], mul_assoc _ U, ← d, mul_assoc]; /-> ⊢ 256 * (R * (K * q) / (4611686018427387904 * 315)) = 256 * (R * (K * q) / (4096 * (315 * 1125899906842624))) -/ simp only [Nat.reduceMul]
    have k : (K / (16 * U) : ℝ) ≤ 1 := div_le_one_of_le₀ (mod_cast l) pos!
    obtain ⟨d1, d2⟩ := div_near (R * K) (4096 * U)
    --> d1 : ↑(R * K / (4096 * U)) ≤ ↑(R * K) / ↑(4096 * U)
    --> d2 : ↑(R * K) / ↑(4096 * U) ≤ ↑(R * K / (4096 * U)) + 1
    refine H.launch hb hu C (by grw [abs_mul, abs_of_nonneg (a := _ / _) pos!, k, mul_one, f]) ?_
    --> ⊢ ↑(Thin R K U) ≤ ↑(b / 2) * (ρ * (↑K / (16 * ↑U))) ∧ ↑(b / 2) * (ρ * (↑K / (16 * ↑U))) ≤ ↑(Thin R K U) + ↑(b / 2) / 274877906944 + 300
    push_cast [t] at d1 d2 ⊢
    --> d1 : ↑(R * K / (4096 * U)) ≤ ↑R * ↑K / (4096 * ↑U)
    --> d2 : ↑R * ↑K / (4096 * ↑U) ≤ ↑(R * K / (4096 * U)) + 1
    --> ⊢ 256 * ↑(R * K / (4096 * U)) ≤ ↑(b / 2) * (ρ * (↑K / (16 * ↑U))) ∧ ↑(b / 2) * (ρ * (↑K / (16 * ↑U))) ≤ 256 * ↑(R * K / (4096 * U)) + ↑(b / 2) / 274877906944 + 300
    exact ⟨by linear_combination 256 * d1 + a * (K / (16 * U) : ℝ), by linear_combination 256 * d2 + c * (K / (16 * U) : ℝ) + k * ((b / 2 : ℕ) / 274877906944 + 1 : ℝ)⟩
  --> ⊢ … = (∑ i ∈ range (cE ds - tL ds), ↑(UMag (min nest 1 * NI + tL ds + i)) * (Sv b * (sg r * (ρ * (↑(KMag (b_row ds * NI + tL ds + i)) / (16 * ↑(UMag (min nest 1 * NI + tL ds + i))))) * sg (b_v ds) * Φ ((bop ds) (su ds (tL ds + i)))))) / ↑(TailMass nest (b_m ds) (b_s ds) (b_hd ds))
  simp only [sv, e, if_neg h, ks, su, kv, map_smul, map_sum, smul_eq_mul, mul_sum, sum_div, ← KMag_d, ← add_assoc]
  --> ⊢ ∑ i ∈ range (cE ds - tL ds), Sv b * (sg r * ρ * sg (b_v ds) * (… * (sg (Kap (b_row ds * NI + tL ds + i)) * ↑(KMag (b_row ds * NI + tL ds + i)) * Φ ((bop ds) (iv (tL ds + i)))))) = ∑ i ∈ range (cE ds - tL ds), … * (Sv b * (… * (sg (Kap (b_row ds * NI + tL ds + i)) * Φ ((bop ds) (iv (tL ds + i)))))) / …
  refine sumc fun i hi => ?_
  --> i : ℕ;  hi : i < cE ds - tL ds  ⊢ (long)
  by_cases u : UMag (min nest 1 * NI + tL ds + i) = 0
  --> u : UMag (min nest 1 * NI + tL ds + i) = 0  ⊢ (long)
  · simp [u, show KMag (b_row ds * NI + tL ds + i) = 0 from ω[u, (l i hi).1]]
  --> u : ¬UMag (min nest 1 * NI + tL ds + i) = 0  ⊢ (long)
  field_simp
theorem walk_spec (sol : Solved) (C : Ctx nest G Φ) : Spec fuel nest G Φ := by
  induction' fuel using Nat.strong_induction_on with fuel ih generalizing nest G Φ
  --> ih : ∀ m < fuel, ∀ {nest : ℕ} {G : Finset Λ → ℝ} {Φ : B →ₗ[ℝ] ℝ}, Ctx nest G Φ → Spec m nest G Φ
  have H {p} (h : ¬ (fuel < 8 ∨ p)) : Hyp fuel nest G Φ := ⟨C, sol, not_lt.1 (h ∘ .inl), fun C h => ih _ h C⟩
  refine ⟨@fun pos bu b hint eta k w0 w1 w2 w3 w4 w5 w6 n c0 c1 c2 c3 c4 c5 c6 x pend S T hS hT hx hp hb => ?_, fun hb => ?_⟩ <;> simp only [Walk_d fuel, if_true, Nat.reduceEqDiff, if_false] <;>
    refine .ite (fun _ => .fail ?_) fun h => ?_
  rotate_left 2
  --> hb : b✝ / 2 * WW nest 3 + 268435456 ≤ 1024 * bu✝
  --> x✝ : fuel < 8 ∨ bu✝ < 1099511627776 ∨ 70931694131085312 ≤ bu✝
  --> ⊢ 0 ≤ ↑bu✝ - Sv b✝ * Φ (pv nest u✝ x✝¹)
  · exact afford C.pv ω[hb]
  --> hb : b✝ / 2 * WW nest 3 + 268435456 ≤ 1024 * bu✝
  --> h : ¬(fuel < 8 ∨ bu✝ < 1099511627776 ∨ 70931694131085312 ≤ bu✝)
  --> ⊢ Tr (pay G) (Ix pos✝ fuel fuel (range 3)) (fun dr sel => if u✝ < NC then w_tail fuel pos✝ dr nest sel bu✝ b✝ (Chunk u✝) else if u✝ < NC + NB then w_cell fuel pos✝ dr nest sel bu✝ b✝ x✝ (u✝ - NC) else if sel = 0 then bu✝ else 0) (↑bu✝ - Sv b✝ * Φ (pv nest u✝ x✝))
  · refine .ite (fun g => by rw [pv, if_pos g]; exact (H h).tail hb ω[h] (valid g)) fun g => .ite (fun k => ?_) fun k => .done (by simp [pv, g, k])
    --> g : ¬u✝ < NC;  k : u✝ < NC + NB
    --> ⊢ Tr (pay G) (Ix pos✝ fuel fuel (range 3)) (fun dr sel => …) (↑bu✝ - Sv b✝ * Φ (pv nest u✝ x✝))
    rename_i u x
    --> u x : ℕ;  g : ¬u < NC;  k : u < NC + NB
    --> ⊢ Tr (pay G) (Ix pos✝ fuel fuel (range 3)) (fun dr sel => w_cell fuel pos✝ dr nest sel bu✝ b✝ x (u - NC)) (↑bu✝ - Sv b✝ * Φ (pv nest u x))
    simp only [w_cell_d, pv, if_neg g, if_pos k, Oct_eq (x.mod_lt ω[]), add_assoc (_ * NI)]
    rw [← bD, ← bA, ← cB, ← eI, ← eK, ← eCl, ← eR, ← eZ]
    --> ⊢ Tr (pay G) (Ix pos✝ fuel fuel (range 3)) (fun dr sel => if x / 16 < eZ nest (u - NC) (x % 16) then w_launch fuel pos✝ dr nest sel bu✝ b✝ (bD (u - NC)) (eI (u - NC) (x % 16)) (Ratio b✝ (eR (u - NC) (x % 16)) (eZ nest (u - NC) (x % 16))) (eR (u - NC) (x % 16)) else if sel = 0 then bu✝ else 0) (↑bu✝ - Sv b✝ * Φ (if x / 16 < eZ nest (u - NC) (x % 16) then ev nest (u - NC) (x % 16) else 0))
    refine .ite (fun c => ?_) fun c => .done (by simp [c])
    --> c : x / 16 < eZ nest (u - NC) (x % 16)
    --> ⊢ Tr (pay G) (Ix pos✝ fuel fuel (range 3)) (fun dr sel => …) …
    rw [if_pos c]; /-> ⊢ Tr (pay G) (Ix pos✝ fuel fuel (range 3)) … (↑bu✝ - Sv b✝ * Φ (ev nest (u - NC) (x % 16))) -/ exact (H h).direct hb ω[h] (blk_ok ω[g, k]) ((cell_ok ω[g, k] ω[]).2.2.2 (c.ne_bot ∘ eZ_zero) _)
  --> pos bu b hint eta k w0 w1 w2 w3 w4 w5 w6 n c0 c1 c2 c3 c4 c5 c6 x pend : ℕ;  S T : Finset Λ
  --> hS : Has 126 S k w0 w1 w2 w3 w4 w5 w6;  hT : Has 63 T n c0 c1 c2 c3 c4 c5 c6;  hx : In 63 x
  --> hp : PendOk pend;  hb : b / 2 * WW nest (2 * (k + n) + eta) ≤ 1024 * bu
  --> x✝ : fuel < 8 ∨ bu < 1099511627776 ∨ 70931694131085312 ≤ bu
  --> ⊢ 0 ≤ ↑bu - Sv b * Φ ((op eta S (pt x)) (mon T * pendv pend))
  all_goals have nn := afford (C.bd.op (e := eta) (S := S) (C := T) (norm_pendv (a := pend)) (pt x)) (b := b) (bu := bu) (by rwa [hS.card, hT.card])
  --> nn : 0 ≤ ↑bu - Sv b * Φ ((op eta S (pt x)) (mon T * pendv pend))
  · exact nn
  --> h : ¬(fuel < 8 ∨ bu < 1099511627776 ∨ 70931694131085312 ≤ bu)
  --> nn : 0 ≤ ↑bu - Sv b * Φ ((op eta S (pt x)) (mon T * pendv pend))
  --> ⊢ Tr (pay G) (Ix pos fuel fuel (range 3)) (fun dr sel => if pend = 1 then if k < NC then w_tail fuel pos dr nest sel bu b (Chunk k) else if k < NC + NB then w_cell fuel pos dr nest sel bu b x (k - NC) else if sel = 0 then bu else 0 else w_mul fuel pos dr nest sel bu b hint eta k w0 w1 w2 w3 w4 w5 w6 n c0 c1 c2 c3 c4 c5 c6 x pend) (↑bu - …)
  have p : pend ≠ 1 ∧ pend ≠ 2 := ω[hp.imp_right (·.1)]
  simp -zeta only [p, if_false, w_mul_d]; lets
  --> d0 : ℕ;  d0_ : d0 = if 0 < n then Mov c0 (n - 0) x else 0;  d1 : ℕ
  --> d1_ : d1 = if 4 < n then Mov c1 (n - 4) x else 0;  d2 : ℕ
  --> d2_ : d2 = if 8 < n then Mov c2 (n - 8) x else 0;  d3 : ℕ
  --> d3_ : d3 = if 12 < n then Mov c3 (n - 12) x else 0;  d4 : ℕ
  --> d4_ : d4 = if 16 < n then Mov c4 (n - 16) x else 0;  d5 : ℕ
  --> d5_ : d5 = if 20 < n then Mov c5 (n - 20) x else 0;  d6 : ℕ
  --> d6_ : d6 = if 24 < n then Mov c6 (n - 24) x else 0;  z0 : ℕ
  --> z0_ : z0 = if 0 < k + n then Cat w0 0 0 0 0 0 0 n d0 else 0;  z1 : ℕ
  --> z1_ : z1 = if 4 < k + n then Cat w1 w0 0 0 0 0 0 n d1 else 0;  z2 : ℕ
  --> z2_ : z2 = if 8 < k + n then Cat w2 w1 w0 0 0 0 0 n d2 else 0;  z3 : ℕ
  --> z3_ : z3 = if 12 < k + n then Cat w3 w2 w1 w0 0 0 0 n d3 else 0;  z4 : ℕ
  --> z4_ : z4 = if 16 < k + n then Cat w4 w3 w2 w1 w0 0 0 n d4 else 0;  z5 : ℕ
  --> z5_ : z5 = if 20 < k + n then Cat w5 w4 w3 w2 w1 w0 0 n d5 else 0;  z6 : ℕ
  --> z6_ : z6 = if 24 < k + n then Cat w6 w5 w4 w3 w2 w1 w0 n d6 else 0
  --> ⊢ Tr (pay G) (Ix pos fuel fuel (range 3)) (fun dr sel => if 28 < k + n then 0 else if Clash k w0 w1 w2 w3 w4 w5 w6 n d0 d1 d2 d3 d4 d5 d6 ≠ 0 then if sel = 0 then bu else 0 else if pend < 1 then w_state fuel pos dr nest sel bu b hint eta (k + n) z0 z1 z2 z3 z4 z5 z6 else w_factor fuel pos dr nest sel bu b hint eta x pend (k + n) z0 z1 z2 z3 z4 z5 z6) …
  have D := (hT.mov hx le_rfl).trim d0_ d1_ d2_ d3_ d4_ d5_ d6_
  --> D : Has (63 + 63) (image (⇑(sy (pt x) 0)) T) n d0 d1 d2 d3 d4 d5 d6
  refine .ite (fun _ => .fail nn) fun l => ?_
  --> l : ¬28 < k + n  ⊢ Tr (pay G) (Ix pos fuel fuel (range 3)) (fun dr sel => …) …
  simp only [Ne, hS.clash D]
  --> ⊢ Tr (pay G) (Ix pos fuel fuel (range 3)) (fun dr sel => if ¬Disjoint S (image (⇑(sy (pt x) 0)) T) then if sel = 0 then bu else 0 else …) …
  refine .ite (fun d => .done (by simp only [op_ap, map_mul (tr _), mv_mon, ← mul_assoc, mon_mul, if_neg d]; simp)) fun d => ?_
  --> d : ¬¬Disjoint S (image (⇑(sy (pt x) 0)) T)
  --> ⊢ Tr (pay G) (Ix pos fuel fuel (range 3)) (fun dr sel => …) …
  rw [not_not] at d
  --> d : Disjoint S (image (⇑(sy (pt x) 0)) T)
  have Z := (hS.cat D d ω[l]).trim z0_ z1_ z2_ z3_ z4_ z5_ z6_
  --> Z : Has 126 (S ∪ image (⇑(sy (pt x) 0)) T) (k + n) z0 z1 z2 z3 z4 z5 z6
  rw [op_ap, map_mul (tr _), mv_mon, ← mul_assoc, mon_mul, if_pos d]
  --> ⊢ Tr (pay G) (Ix pos fuel fuel (range 3)) … (↑bu - Sv b * Φ ((Par eta) (mon (S ∪ image (⇑(sy (pt x) 0)) T) * (tr (pt x)) (pendv pend))))
  generalize S ∪ _ = U at Z
  --> U : Finset Λ;  Z : Has 126 U (k + n) z0 z1 z2 z3 z4 z5 z6
  --> ⊢ Tr (pay G) (Ix pos fuel fuel (range 3)) … (↑bu - Sv b * Φ ((Par eta) (mon U * (tr (pt x)) (pendv pend))))
  refine .ite (fun p => ?_) fun p => ?_
  --> p : pend < 1  ⊢ Tr (pay G) (Ix pos fuel fuel (range 3)) (fun dr sel => …) …
  · rw [pendv_zero ω[p], map_one, mul_one]; /-> ⊢ Tr (pay G) (Ix pos fuel fuel (range 3)) … (↑bu - Sv b * Φ ((Par eta) (mon U))) -/ exact (H h).state Z ω[h] hb
  --> p : ¬pend < 1  ⊢ Tr (pay G) (Ix pos fuel fuel (range 3)) (fun dr sel => …) …
  obtain ⟨p, R⟩ := hp.resolve_left ω[p]
  --> p : 5 ≤ pend % 8;  R : Rng (Item pend)
  have N := Next_spec (a := pend + 1) ω[p]
  --> N : PendOk (Next (pend + 1)) ∧ pendv (Next (pend + 1)) = pendv (pend + 1)
  rw [← op_ap, pendv_step p, ← N.2]
  --> ⊢ Tr (pay G) (Ix pos fuel fuel (range 3)) … (↑bu - Sv b * Φ ((op eta U (pt x)) (lz (Item pend) * pendv (Next (pend + 1)))))
  exact Fx.factor (L := Φ ∘ₗ op eta U (pt x) ∘ₗ .mulRight ℝ (pendv (Next (pend + 1)))) ⟨fun h => Z.card ▸ C.bd.op1 (nmul h norm_pendv) _,
    fun hC hb hf => (H h).mul Z hC hx N.1 (by grw [WW_anti (Nat.le_add_right _ _), hb]) hf⟩ (H h) hb ω[h] R

end Numerics
end
end

section -- G.Bet

noncomputable section
set_option autoImplicit false set_option maxHeartbeats 400000 set_option maxRecDepth 1500 open Finset
/-! A bet against the bound would not have paid 10⁹ times the stake. -/
open Chance
namespace Numerics
pace
lemma Score_le (r) : (Score r / 68719476736 - 5 : ℝ).exp ≤ 1 + 31 / 32 * (r - 65 * 281474976710656 - 262144) / 18014398509481984 := by
  rw [Score_d]; lets
  --> y : ℕ;  y_ : y = min (r / 262144) 274877906944 * 31 / 32;  p : ℕ;  p_ : p = y - 67612180481;  n : ℕ
  --> n_ : n = 67612180481 - y;  s : ℕ;  s_ : s = (p + n) / 256 + 1
  --> ⊢ Real.exp (↑(max (343597383680 + p - n - (s * s / ((68719476736 - n) / 32768) + 1)) 57037165690) / 68719476736 - 5) ≤ …
  generalize d_ : (68719476736 - n) / 32768 = d
  --> d : ℕ;  d_ : (68719476736 - n) / 32768 = d
  --> ⊢ Real.exp (↑(max (343597383680 + p - n - (s * s / d + 1)) 57037165690) / 68719476736 - 5) ≤ …
  obtain ⟨e, z⟩ : p + 67612180481 = y + n ∧ (p = 0 ∨ n = 0) := ω[p_, n_]
  obtain ⟨d0, hd⟩ : 0 < d ∧ 32768 * d + n ≤ 68719476736 := ω[d_, n_]
  have hq := (Nat.lt_mul_div_succ (s * s) d0).le
  --> hq : s * s ≤ d * (s * s / d + 1)
  generalize s * s / d + 1 = q at hq
  --> q : ℕ;  hq : s * s ≤ d * q
  --> ⊢ Real.exp (↑(max (343597383680 + p - n - q) 57037165690) / 68719476736 - 5) ≤ …
  replace hq : (p + n) * (p + n) + 2 * n * q ≤ 2 * 68719476736 * q := by grw [show p + n ≤ 256 * s from ω[s_], ← hd]; /-> ⊢ 256 * s * (256 * s) + 2 * n * q ≤ 2 * (32768 * d + n) * q -/ linarith only [hq]
  have hy : 8388608 * y ≤ 31 * r := ω[y_]
  clear * - e z hq hy
  rify at e hq hy
  --> e : ↑p + 67612180481 = ↑y + ↑n;  hq : (↑p + ↑n) * (↑p + ↑n) + 2 * ↑n * ↑q ≤ 2 * 68719476736 * ↑q
  --> hy : 8388608 * ↑y ≤ 31 * ↑r
  obtain ⟨u, hu⟩ : ∃ u : ℝ, p - n = 68719476736 * (u - 1) := ⟨1 + (p - n) / 68719476736, by ring⟩
  have u0 : 0.016 ≤ u := by linarith [y.cast_nonneg (α := ℝ)]
  refine ((Real.le_log_iff_exp_le (y := u) pos!).1 ?_).trans (by linarith)
  --> ⊢ ↑(max (343597383680 + p - n - q) 57037165690) / 68719476736 - 5 ≤ Real.log u
  generalize m_ : max (_ - q) _ = m
  --> m : ℕ;  m_ : max (343597383680 + p - n - q) 57037165690 = m  ⊢ ↑m / 68719476736 - 5 ≤ Real.log u
  obtain rfl | h : m = 57037165690 ∨ m + q + n = 5 * 68719476736 + p := ω[m_]
  --> ⊢ ↑57037165690 / 68719476736 - 5 ≤ Real.log u
  · have := Real.one_sub_inv_le_log_of_pos (x := 2 ^ 6 * 0.016) pos!
    --> this : 1 - (2 ^ 6 * 16e-3)⁻¹ ≤ Real.log (2 ^ 6 * 16e-3)
    rw [Real.log_mul pos! pos!, Real.log_pow] at this
    --> this : 1 - (2 ^ 6 * 16e-3)⁻¹ ≤ ↑6 * Real.log 2 + Real.log 16e-3
    grw [← u0]; push_cast at this ⊢; /-> this : 1 - (2 ^ 6 * 16e-3)⁻¹ ≤ 6 * Real.log 2 + Real.log 16e-3  ⊢ 57037165690 / 68719476736 - 5 ≤ Real.log 16e-3 -/ linarith [Real.log_two_lt_d9]
  rify at h
  --> h : ↑m + ↑q + ↑n = 5 * 68719476736 + ↑p
  obtain rfl | rfl := z <;> push_cast at hu hq h
  --> e : ↑0 + 67612180481 = ↑y + ↑n;  m_ : max (343597383680 + 0 - n - q) 57037165690 = m
  --> hu : 0 - ↑n = 68719476736 * (u - 1);  hq : (0 + ↑n) * (0 + ↑n) + 2 * ↑n * ↑q ≤ 2 * 68719476736 * ↑q
  --> h : ↑m + ↑q + ↑n = 5 * 68719476736 + 0
  · rw [show (n : ℝ) = 68719476736 * (1 - u) by linarith] at hq h
    --> hq : (0 + 68719476736 * (1 - u)) * (0 + 68719476736 * (1 - u)) + 2 * (68719476736 * (1 - u)) * ↑q ≤ 2 * 68719476736 * ↑q
    --> h : ↑m + ↑q + 68719476736 * (1 - u) = 5 * 68719476736 + 0
    grw [← Real.sinh_le_self_iff.2 (Real.log_nonpos (x := u) pos! (by linarith [n.cast_nonneg (α := ℝ)])), Real.sinh_log pos!]
    --> ⊢ ↑m / 68719476736 - 5 ≤ (u - u⁻¹) / 2
    field_simp; /-> ⊢ (↑m - 68719476736 * 5) * u * 2 ≤ 68719476736 * (u ^ 2 - 1) -/ linear_combination 2 * u * h + hq / 68719476736
  --> e : ↑p + 67612180481 = ↑y + ↑0;  m_ : max (343597383680 + p - 0 - q) 57037165690 = m
  --> hu : ↑p - 0 = 68719476736 * (u - 1);  hq : (↑p + 0) * (↑p + 0) + 2 * 0 * ↑q ≤ 2 * 68719476736 * ↑q
  --> h : ↑m + ↑q + 0 = 5 * 68719476736 + ↑p
  rw [sub_zero] at hu; rw [hu] at hq h
  --> hu : ↑p = 68719476736 * (u - 1)
  --> hq : (68719476736 * (u - 1) + 0) * (68719476736 * (u - 1) + 0) + 2 * 0 * ↑q ≤ 2 * 68719476736 * ↑q
  --> h : ↑m + ↑q + 0 = 5 * 68719476736 + 68719476736 * (u - 1)
  have u1 : 0 ≤ u - 1 := by linarith [p.cast_nonneg (α := ℝ)]
  grw [← add_sub_cancel 1 u, ← Real.le_log_one_add_of_nonneg u1, show (m / 68719476736 - 5 : ℝ) ≤ u - 1 - (u - 1) ^ 2 / 2 by linarith, le_div_iff₀ pos!]
  --> ⊢ (u - 1 - (u - 1) ^ 2 / 2) * (u - 1 + 2) ≤ 2 * (u - 1)
  linarith [pow_nonneg u1 3]
lemma Side_lt : Side < 2 := by rw [Side_d]; /-> ⊢ 0 < 2 -/ decide
variable [Big] [OK] [Env]
def gain (u x : ℕ) := 31 / 32 * ((Shift u x - 4194304) / 268435456 - sg Side * (cf ∘ₗ GR) (pv 0 u x))
lemma Shift_sum : ∑ u ∈ range (16 * (16384 * NQ)), ∑ p ∈ range (UnitSize 0 u), (Shift u (Aim 0 u p) - 4194304 : ℝ) ≤ Fixed := by
  have this (b) : ∑ t ∈ range (16), MissSize 0 (if b < NB then Code b else 0) * ((if oct (if b < NB then Code b else 0) t = 2 then Guess b t else 4194304 : ℕ) - 4194304 : ℝ) ≤ Shifts b - 1125899906842624 := by
    rw [Shifts_d]; lets; rw [← cw_, ← z_, ← mul_sum, sum_sub_distrib, ← Nat.cast_sum]; unroll [mul_comm z 67108864]
    --> cw : ℕ;  cw_ : cw = if b < NB then Code b else 0;  z : ℕ;  z_ : z = MissSize 0 cw  ⊢ (long)
    have this (s : ℕ) : z * (s - 67108864 : ℝ) ≤ (1125899906842624 + z * s - 67108864 * z : ℕ) - 1125899906842624 := by
      have := (Nat.cast_le (α := ℝ)).2 (le_tsub_add (b := 1125899906842624 + z * s) (a := 67108864 * z)); push_cast at this; /-> this : 1125899906842624 + ↑z * ↑s ≤ ↑(1125899906842624 + z * s - 67108864 * z) + 67108864 * ↑z -/ linarith
    exact le_trans (congr_arg _ (congr_arg₂ _ rfl (by norm_num))).le (this _)
  have e : Fixed = ∑ b ∈ range ((NB / 1024 + 1) * 1024), (Shifts b - 1125899906842624 : ℝ) := by rw [Fixed_d, sum_mulr]; /-> ⊢ ∑ g ∈ range (NB / 1024 + 1), (↑(ShiftRun g) - 1152921504606846976) = ∑ i ∈ range (NB / 1024 + 1), ∑ p ∈ range 1024, (↑(Shifts (1024 * i + p)) - 1125899906842624) -/ exact sumc fun _ _ => by rw [ShiftRun_d, sum_sub_distrib, Nat.cast_sum, sum_const, card_range, nsmul_eq_mul]; /-> x✝¹ : ℕ;  x✝ : x✝¹ < NB / 1024 + 1  ⊢ ∑ x ∈ range 1024, ↑(Shifts (1024 * x✝¹ + x)) - 1152921504606846976 = ∑ x ∈ range 1024, ↑(Shifts (1024 * x✝¹ + x)) - ↑1024 * 1125899906842624 -/ exact congr_arg _ (by norm_num)
  grw [e, ← suml fun b _ => this b, unit_sum, sumz fun u h => by simp [Shift_d, h.not_ge], zero_add, sum_cut (n := _ * 1024) (m := NB) ω[] fun b _ h => by simp [h.not_gt, oct]]
  --> ⊢ ∑ b ∈ range NB, ∑ p ∈ range (UnitSize 0 (NC + b)), (↑(Shift (NC + b) (Aim 0 (NC + b) p)) - 4194304) ≤ ∑ i ∈ range NB, ∑ t ∈ range 16, ↑(MissSize 0 (if i < NB then Code i else 0)) * (↑(if oct (if i < NB then Code i else 0) t = 2 then Guess i t else 4194304) - 4194304)
  refine (sumc fun b h => (Aim_sum h (fun x => (Shift _ x - 4194304 : ℝ)) (fun t => (Shift (NC + b) t - 4194304 : ℝ)) (by simp [Shift_d])).trans (sumc fun t g => ?_)).le
  --> b : ℕ;  h : b < NB;  t : ℕ;  g : t < 16
  --> ⊢ eZ 0 b t • (↑(Shift (NC + b) t) - 4194304) = ↑(MissSize 0 (if b < NB then Code b else 0)) * (↑(if oct (if b < NB then Code b else 0) t = 2 then Guess b t else 4194304) - 4194304)
  by_cases k : oct (Code b) t = 2 <;> simp [Shift_d, h, Nat.mod_eq_of_lt g, Oct_eq g, k, eZ, CellSize_d, Open_d, f_Code.2.2]
variable (sol : Solved)
include sol
pace
lemma sample_gen {S : Draw → ℕ} {fuel pos bu b u x} (e : ∀ dr, S dr = Score (Walk fuel pos dr 0 0 bu b 0 0 u 0 0 0 0 0 0 0 0 0 0 0 0 0 0 0 x 1 + 67108864 * Shift u x))
    (hu : bu = 18014398509744128) (hb : b = 36028797018963968 + Side) : Tr Real.exp (Ix pos fuel fuel (range 3)) (fun dr => S dr / 68719476736 - 5) (1 + gain u x) := by
  have := (walk_spec (fuel := fuel) sol ctx_top).src (pos := pos) (bu := bu) (b := b) (hint := 0) (u := u) (x := x) (by rw [WW, if_pos rfl, f_Wt.1]; /-> ⊢ b / 2 * 1024 + 268435456 ≤ 1024 * bu -/ om [Side_lt, hu, hb])
  --> this : Tr (pay 0) (Ix pos fuel fuel (range 3)) (fun dr sel => Walk fuel pos dr 0 sel bu b 0 0 u 0 0 0 0 0 0 0 0 0 0 0 0 0 0 0 x 1) (↑bu - Sv b * (cf ∘ₗ GR) (pv 0 u x))
  simp only [e]
  --> ⊢ Tr Real.exp (Ix pos fuel fuel (range 3)) (fun dr => ↑(Score (Walk fuel pos dr 0 0 bu b 0 0 u 0 0 0 0 0 0 0 0 0 0 0 0 0 0 0 x 1 + 67108864 * Shift u x)) / 68719476736 - 5) (1 + gain u x)
  refine this.map (fun o => (Score (o 0 + 67108864 * Shift u x) / 68719476736 - 5 : ℝ)) (u := 31 / 576460752303423488) pos! fun o => ?_
  --> o : ℕ → ℕ
  --> ⊢ Real.exp (↑(Score (o 0 + 67108864 * Shift u x)) / 68719476736 - 5) ≤ 31 / 576460752303423488 * (pay 0 o - (↑bu - Sv b * (cf ∘ₗ GR) (pv 0 u x))) + (1 + gain u x)
  grw [Score_le, Sv_of (n := 18014398509481984) (b := Side) ω[Side_lt, hb], pay, ← le_max_right, Pi.zero_apply, hu, gain]; push_cast; /-> ⊢ 1 + 31 / 32 * (↑(o 0) + 67108864 * ↑(Shift u x) - 65 * 281474976710656 - 262144) / 18014398509481984 ≤ 31 / 576460752303423488 * (↑(o 0) - Sv (o 1) * 0 - (18014398509744128 - sg Side * 18014398509481984 * (⇑cf ∘ ⇑GR) (pv 0 u x))) + (1 + 31 / 32 * ((↑(Shift u x) - 4194304) / 268435456 - sg Side * (⇑cf ∘ ⇑GR) (pv 0 u x))) -/ linarith only
lemma draw_mg {st id n t m} (u x : ℕ → ℕ) (h : st ≠ 0) (hm : 67108864 * (id + 1) = m + 1) : Mg (67108864 * id) (67108864 * (id + 1))
    (fun dr => (if t + randint dr m st < n then Sample dr id (u (t + randint dr m st)) (x (t + randint dr m st)) else 343597383680 : ℕ) / 68719476736 - 5)
    ((∑ r ∈ range (st), if t + r < n then gain (u (t + r)) (x (t + r)) else 0) / st) := by
  unfold Mg; hoist randint; generalize hF : (fun (_ : ℕ) (_ : Draw) => (_ : ℝ)) = F
  --> F : ℕ → Draw → ℝ
  --> hF : (fun x_1 x_2 => ↑(if t + x_1 < n then Sample x_2 id (u (t + x_1)) (x (t + x_1)) else 343597383680) / 68719476736 - 5) = F
  --> ⊢ Tr Real.exp (Set.Ico (67108864 * id) (67108864 * (id + 1))) (bnd (fun dr => randint dr m st) F) (Real.exp …)
  refine Tr.node (j := m) F (fun r => 1 + if t + r < n then gain (u (t + r)) (x (t + r)) else 0) ?_ h (fun r _ => ?_) ?_
  --> ⊢ m ∈ Set.Ico (67108864 * id) (67108864 * (id + 1))
  · exact Set.mem_Ico.2 ω[hm]
  --> r : ℕ;  x✝ : r < st
  --> ⊢ Tr Real.exp (Set.Ico (67108864 * id) (67108864 * (id + 1)) \ {m}) (F r) (1 + …)
  · subst hF; dsimp only; split_ifs
    --> h✝ : t + r < n
    --> ⊢ Tr Real.exp … (fun x_1 => ↑(Sample x_1 id (u (t + r)) (x (t + r))) / 68719476736 - 5) (1 + gain (u (t + r)) (x (t + r)))
    · refine (sample_gen sol (Sample_d · id _ _) rfl rfl).mono (fun i => ?_) le_rfl
      --> i : ℕ
      --> ⊢ i ∈ Ix (16777216 * id) 16777214 16777214 (range 3) → i ∈ Set.Ico (67108864 * id) (67108864 * (id + 1)) \ {m}
      simp only [Ix, Set.mem_setOf, Set.mem_diff, Set.mem_singleton_iff, Set.mem_Ico, mem_range]; /-> ⊢ 4 * (16777216 * id) ≤ i ∧ i < 4 * (16777216 * id + 16777214) ∨ 4 * (16777216 * id + 16777214) ≤ i ∧ i - 4 * (16777216 * id + 16777214) < 3 → (67108864 * id ≤ i ∧ i < 67108864 * (id + 1)) ∧ ¬i = m -/ om [hm]
    --> h✝ : ¬t + r < n  ⊢ Tr Real.exp … (fun x => ↑343597383680 / 68719476736 - 5) (1 + 0)
    exact .pure (by norm_num)
  --> ⊢ ∑ r ∈ range st, (1 + …) ≤ ↑st * Real.exp ((∑ r ∈ range st, if t + r < n then gain (u (t + r)) (x (t + r)) else 0) / ↑st)
  grw [← Real.add_one_le_exp, sum_add_distrib]; simp; field_simp; /-> ⊢ (↑st + ∑ x_1 ∈ range st, if t + x_1 < n then gain (u (t + x_1)) (x (t + x_1)) else 0) ≤ (∑ x_1 ∈ range st, if t + x_1 < n then gain (u (t + x_1)) (x (t + x_1)) else 0) + ↑st -/ rw [add_comm]
def gid (i g : ℕ) := 8589934592 * i + (GCum (2 * g) / 32768 + g)
lemma group_mg {st} (h : 32768 ≤ st) (i g) : Mg (67108864 * gid i g) (67108864 * gid i (g + 1)) (fun dr => 256 - Group dr i st g / 68719476736)
    ((∑ t ∈ range (16), ∑ p ∈ range (UnitSize 0 (16 * g + t)), gain (16 * g + t) (Aim 0 (16 * g + t) p)) / st) ∧ gid i g ≤ gid i (g + 1) := by
  simp only [Group_d, g_f_d, g_at_d, USize_d]; rw [← gid]
  have s : GSize (2 * g) = ∑ t ∈ range (16), UnitSize 0 (16 * g + t) := by simp [GSize_d, USize_d]
  have c : GCum (2 * (g + 1)) = GCum (2 * g) + GSize (2 * g) := by rw [GCum_d]; /-> ⊢ (if 2 * (g + 1) < 2 then 0 else GCum (2 * (g + 1) - 2) + GSize (2 * (g + 1) - 2)) = GCum (2 * g) + GSize (2 * g) -/ simp [mul_add]
  generalize GSize _ = T at s c
  --> T : ℕ;  s : T = ∑ t ∈ range 16, UnitSize 0 (16 * g + t);  c : GCum (2 * (g + 1)) = GCum (2 * g) + T
  --> ⊢ (long)
  have l : T ≤ (T + st - 1) / st * st ∧ (T + st - 1) / st ≤ T / 32768 + 1 := ⟨ω[Nat.lt_div_mul_add (a := T + st - 1) (b := st) ω[h]], by grw [Nat.sub_le, Nat.add_div_right _ ω[h]]; /-> ⊢ T / st + 1 ≤ T / 32768 + 1 -/ gcongr⟩
  generalize _ / st = n at l
  --> n : ℕ;  l : T ≤ n * st ∧ n ≤ T / 32768 + 1  ⊢ (long)
  have e : gid i g + n ≤ gid i (g + 1) := by unfold gid; /-> ⊢ 8589934592 * i + (GCum (2 * g) / 32768 + g) + n ≤ 8589934592 * i + (GCum (2 * (g + 1)) / 32768 + (g + 1)) -/ om [c, l.2]
  let F (x) := First x (UnitSize 0 (16 * g + 0)) (UnitSize 0 (16 * g + 1)) (UnitSize 0 (16 * g + 2)) (UnitSize 0 (16 * g + 3)) (UnitSize 0 (16 * g + 4)) (UnitSize 0 (16 * g + 5)) (UnitSize 0 (16 * g + 6)) (UnitSize 0 (16 * g + 7)) (UnitSize 0 (16 * g + 8)) (UnitSize 0 (16 * g + 9)) (UnitSize 0 (16 * g + 10)) (UnitSize 0 (16 * g + 11)) (UnitSize 0 (16 * g + 12)) (UnitSize 0 (16 * g + 13)) (UnitSize 0 (16 * g + 14)) (UnitSize 0 (16 * g + 15))
  have := Mg.sum (n := n) (fun t => 67108864 * (gid i g + t)) (fun _ _ h => ω[h]) fun t _ =>
    draw_mg sol (st := st) (id := gid i g + t) (n := T) (t := st * t) (m := 67108864 * (gid i g + t) + 67108863) (16 * g + F · % 16) (fun x => Aim 0 (16 * g + F x % 16) (F x / 16)) ω[h] ω[]
  replace := this.map (G := Real.exp) (min 256) zero_le_one fun a => (Real.exp_le_exp.2 (min_le_right _ a)).trans ((sub_add_cancel _ _).ge.trans (add_le_add (one_mul _).ge le_rfl))
  refine ⟨.mono ((congr_arg (Tr _ _ · _) (funext fun dr => ?_)).mp this) (Set.Ico_subset_Ico ω[] ω[e]) (le_of_eq ?_), ω[e]⟩
  --> dr : Draw  ⊢ (long)
  · have this (s : ℕ) : 256 - (17592186044416 + 343597383680 * n - s : ℕ) / 68719476736 = min 256 (s / 68719476736 - n * 5 : ℝ) := by
      rw [← tsub_min (b := s), Nat.cast_sub (min_le_left _ _)]; push_cast; /-> ⊢ 256 - (17592186044416 + 343597383680 * ↑n - min (17592186044416 + 343597383680 * ↑n) ↑s) / 68719476736 = min 256 (↑s / 68719476736 - ↑n * 5) -/ gr []
    simp only [this, sum_sub_distrib, ← sum_div, sum_const, card_range, nsmul_eq_mul, ← Nat.cast_sum, F]
  --> ⊢ Real.exp (∑ t ∈ range n, (∑ r ∈ range st, if st * t + r < T then gain (16 * g + F (st * t + r) % 16) (Aim 0 (16 * g + F (st * t + r) % 16) (F (st * t + r) / 16)) else 0) / ↑st) = Real.exp …
  rw [← sum_div, ← sum_mulr fun x => if x < T then gain (16 * g + F x % 16) (Aim 0 (16 * g + F x % 16) (F x / 16)) else 0, sum_cut l.1 fun _ _ h => if_neg h.not_gt, sumc fun _ h => if_pos h, s, sum_pre]
  --> ⊢ Real.exp ((∑ i ∈ range 16, ∑ p ∈ range (UnitSize 0 (16 * g + i)), gain (16 * g + F (∑ j ∈ range i, UnitSize 0 (16 * g + j) + p) % 16) (Aim 0 (16 * g + F (∑ j ∈ range i, UnitSize 0 (16 * g + j) + p) % 16) (F (∑ j ∈ range i, UnitSize 0 (16 * g + j) + p) / 16))) / ↑st) = …
  congr 2; /-> ⊢ ∑ i ∈ range 16, … = ∑ t ∈ range 16, … -/ exact sumc fun t h => sumc fun p k => by simp only [F, First_eq (UnitSize 0 <| 16 * g + ·) h k, sixteen h]
pace
lemma round_mg {st} (h : 32768 ≤ st) (k : 0 ≤ Known + Err + sg Side * cf (GR (rests 0))) (i) : Mg (576460752303423488 * i) (576460752303423488 * (i + 1)) (Round · i st) 0 := by
  have g := group_mg sol h i
  --> g : ∀ (g : ℕ), Mg (67108864 * gid i g) (67108864 * gid i (g + 1)) (fun dr => 256 - ↑(Group dr i st g) / 68719476736) ((∑ t ∈ range 16, ∑ p ∈ range (UnitSize 0 (16 * g + t)), gain (16 * g + t) (Aim 0 (16 * g + t) p)) / ↑st) ∧ gid i g ≤ gid i (g + 1)
  have := (Mg.sum (n := 16384 * NQ) (67108864 * gid i ·) (monotone_nat_of_le_succ fun t => ω[(g t).2]) fun t _ => (g t).1).shift (C := 0) (-31 / 32 * (576460752303423488 * (Known + Err) + Fixed / 268435456) / st)
  simp only [sub_zero] at this
  refine .mono ((congr_arg (Tr _ _ · _) (funext fun dr => ?_)).mp this) (Set.Ico_subset_Ico (by rw [gid]; om []) (by rw [gid, ← mul_assoc, show 2 * 16384 = 32768 from rfl]; om [f_NQ.2, show GCum (32768 * NQ) ≤ 140737488355328 from mod_cast f_NQ.1])) (Real.exp_le_exp.2 ?_)
  --> dr : Draw
  --> ⊢ -31 / 32 * (576460752303423488 * (Known + Err) + Fixed / 268435456) / ↑st + ∑ t ∈ range (16384 * NQ), (256 - ↑(Group dr i st t) / 68719476736) = Round dr i st
  · simp only [Round_d, r_f_d, sum_sub_distrib, ← sum_div, sum_const, card_range, nsmul_eq_mul, ← Nat.cast_sum]
    --> ⊢ … + (↑(16384 * NQ) * 256 - ↑(∑ x ∈ range (16384 * NQ), Group dr i st x) / 68719476736) = ↑(4194304 * NQ) - ↑(∑ x ∈ range 512, ∑ q ∈ range NQ, ∑ t ∈ range 32, Group dr i st (32 * (512 * q + x) + t)) / 68719476736 - 31 / 32 * (576460752303423488 * (Known + Err) + Fixed / 268435456) / ↑st
    rw [sum_comm, ← sum_mulr fun g => ∑ t ∈ range (32), Group dr i st (32 * g + t), ← sum_mulr, show NQ * 512 * 32 = 16384 * NQ by ring]; push_cast; /-> ⊢ … + (16384 * ↑NQ * 256 - (∑ x ∈ range (16384 * NQ), ↑(Group dr i st x)) / 68719476736) = 4194304 * ↑NQ - (∑ x ∈ range (16384 * NQ), ↑(Group dr i st x)) / 68719476736 - … -/ ring
  --> ⊢ -31 / 32 * (576460752303423488 * (Known + Err) + Fixed / 268435456) / ↑st + ∑ t ∈ range (16384 * NQ), (∑ t_1 ∈ range 16, ∑ p ∈ range (UnitSize 0 (16 * t + t_1)), gain (16 * t + t_1) (Aim 0 (16 * t + t_1) p)) / ↑st ≤ 0
  rw [← sum_div, ← sum_mulr fun u => ∑ p ∈ range (UnitSize 0 u), gain u (Aim 0 u p), ← add_div, mul_comm _ 16]
  --> ⊢ (… + ∑ x ∈ range (16 * (16384 * NQ)), ∑ p ∈ range (UnitSize 0 x), gain x (Aim 0 x p)) / ↑st ≤ 0
  refine div_nonpos_of_nonpos_of_nonneg ?_ pos!
  --> ⊢ -31 / 32 * (576460752303423488 * (Known + Err) + Fixed / 268435456) + ∑ x ∈ range (16 * (16384 * NQ)), ∑ p ∈ range (UnitSize 0 x), gain x (Aim 0 x p) ≤ 0
  have s := Shift_sum
  --> s : ∑ u ∈ range (16 * (16384 * NQ)), ∑ p ∈ range (UnitSize 0 u), (↑(Shift u (Aim 0 u p)) - 4194304) ≤ Fixed
  simp only [gain, rests, ← mul_sum, sum_sub_distrib, ← sum_div, ← map_sum, map_smul, smul_eq_mul, cf.comp_apply] at s k ⊢; linarith only [s, k]
theorem bet : Known + sg Side * cf (GR rho) < 0 := by
  by_contra! h
  --> h : 0 ≤ Known + sg Side * cf (GR rho)  ⊢ False
  replace h : 0 ≤ Known + Err + sg Side * cf (GR (rests 0)) := by
    have := abs_le.1 ((ctx_top.bd.norm ω[] _).trans (rho_err (nest := 0)))
    --> this : -Err ≤ (cf ∘ₗ GR) (rho - rests 0) ∧ (cf ∘ₗ GR) (rho - rests 0) ≤ Err
    simp only [map_sub, cf.comp_apply, sg_eq] at this h ⊢; /-> this : -Err ≤ cf (GR rho) - cf (GR (rests 0)) ∧ cf (GR rho) - cf (GR (rests 0)) ≤ Err;  h : 0 ≤ Known + (if Side % 2 = 1 then -1 else 1) * cf (GR rho)  ⊢ 0 ≤ Known + Err + (if Side % 2 = 1 then -1 else 1) * cf (GR (rests 0)) -/ split_ifs at h ⊢ <;> linarith
  have R (s) := round_mg sol (le_max_left _ s) h
  --> R : ∀ (s i : ℕ), Mg (576460752303423488 * i) (576460752303423488 * (i + 1)) (fun x => Round x i (max 32768 s)) 0
  generalize 576460752303423488 = m at R
  --> m : ℕ;  R : ∀ (s i : ℕ), Mg (m * i) (m * (i + 1)) (fun x => Round x i (max 32768 s)) 0
  have this (n w) : Tr Nat.cast (.Iio (m * n)) (Test n · w) (w - 20.7233).exp := by
    induction' n with n i generalizing w
    --> ⊢ Tr Nat.cast (Set.Iio (m * 0)) (fun x => Test 0 x w) (Real.exp (w - 20.7233))
    · rw [funext fun d => (Test_d 0 d w).trans (if_pos rfl)]; /-> ⊢ Tr Nat.cast (Set.Iio (m * 0)) (fun d => 0) (Real.exp (w - 20.7233)) -/ exact .pure (by simp; /-> ⊢ 0 ≤ Real.exp (w - 20.7233) -/ positivity)
    --> i : ∀ (w : ℝ), Tr Nat.cast (Set.Iio (m * n)) (fun x => Test n x w) (Real.exp (w - 20.7233))
    --> ⊢ Tr Nat.cast (Set.Iio (m * (n + 1))) (fun x => Test (n + 1) x w) (Real.exp (w - 20.7233))
    simp only [Test_d (n + 1), Nat.add_one_ne_zero, if_false, Nat.add_sub_cancel]
    --> ⊢ Tr Nat.cast (Set.Iio (m * (n + 1))) (fun x => if 20.7233 ≤ w then 1 else Test n x (w + Round x n (max 32768 (Stride (n + 1) w)))) (Real.exp (w - 20.7233))
    split_ifs
    --> h✝ : 20.7233 ≤ w  ⊢ Tr Nat.cast (Set.Iio (m * (n + 1))) (fun x => 1) (Real.exp (w - 20.7233))
    · exact .pure (by simpa)
    --> h✝ : ¬20.7233 ≤ w  ⊢ Tr Nat.cast (Set.Iio (m * (n + 1))) (fun x => …) (Real.exp (w - 20.7233))
    refine (((R (Stride (n + 1) w) n).shift w).seq _ i fun _ => by simp only [Set.mem_Ico, Set.mem_Iio, mul_add]; om []).le ?_
    --> ⊢ Real.exp (w + 0 - 20.7233) ≤ Real.exp (w - 20.7233)
    gcongr; /-> ⊢ w + 0 ≤ w -/ simp
  refine f_law.not_ge <| (MeasureTheory.measureReal_mono fun d h => ?_).trans (((this 31 0).markov Nat.cast_nonneg).trans ?_)
  --> d : Draw;  h : d ∈ {d | Passes d}  ⊢ d ∈ {d | 1 ≤ ↑(Test 31 d 0)}
  · exact (Nat.one_le_cast (α := ℝ)).2 h.2.1.ge
  --> ⊢ Real.exp (0 - 20.7233) ≤ 1 / 10 ^ 9
  grw [Real.exp_sub, Real.exp_zero, ← Real.sum_le_exp_of_nonneg pos! 45]
  --> ⊢ 1 / ∑ i ∈ range 45, 20.7233 ^ i / ↑i.factorial ≤ 1 / 10 ^ 9
  norm_num [sum_range_succ, Nat.factorial]

end Numerics
end
end

section -- G.Main


noncomputable section
set_option autoImplicit false set_option maxHeartbeats 400000 set_option maxRecDepth 1500 open Finset
open Numerics Filter
theorem bracket [OK] : (if Side = 0 then Δ else -2) ≤ value ∧ value ≤ if Side = 0 then 2 else Δ := by
  have this (L) [NeZero L] (h : 1000 ≤ L) : Problem.lowest L (-1) - Problem.lowest L 1 ∈ Set.Icc (if Side = 0 then Δ else -2) (if Side = 0 then 2 else Δ) := by
    obtain ⟨b, rfl⟩ := exists_big L h
    --> b : Big;  h : 1000 ≤ Big.L  ⊢ Problem.lowest Big.L (-1) - Problem.lowest Big.L 1 ∈ …
    obtain ⟨E, sol, h⟩ := solve
    --> E : Env;  sol : Solved
    --> h : ∀ (m : ℝ), m = src Δ - Sv (Misc 1) / 1152921504606846976 + cf (GR rho) → (m < 0 → Δ ≤ low (-1) - low 1) ∧ (0 < m → low (-1) - low 1 ≤ Δ)
    obtain ⟨h1, h2⟩ := h _ rfl
    --> h1 : src Δ - Sv (Misc 1) / 1152921504606846976 + cf (GR rho) < 0 → Δ ≤ low (-1) - low 1
    --> h2 : 0 < src Δ - Sv (Misc 1) / 1152921504606846976 + cf (GR rho) → low (-1) - low 1 ≤ Δ
    have k := bet sol
    --> k : Known + sg Side * cf (GR rho) < 0
    have l1 := low_le (.inl rfl)
    --> l1 : low (-1) ≤ low 1 + 2
    have l2 := low_le (.inr rfl)
    --> l2 : low (- -1) ≤ low (-1) + 2
    rw [Known_d, ← Δ, ← src, sg] at k
    --> k : (1 - 2 * ↑Side) * (src Δ - Sv (Misc 1) / 1152921504606846976) + (-1) ^ Side * cf (GR rho) < 0
    simp only [low, neg_neg] at h1 h2 l1 l2
    --> h1 : … → Δ ≤ Problem.lowest Big.L (-1) + NN - (Problem.lowest Big.L 1 + NN)
    --> h2 : … → Problem.lowest Big.L (-1) + NN - (Problem.lowest Big.L 1 + NN) ≤ Δ
    --> l1 : Problem.lowest Big.L (-1) + NN ≤ Problem.lowest Big.L 1 + NN + 2
    --> l2 : Problem.lowest Big.L 1 + NN ≤ Problem.lowest Big.L (-1) + NN + 2
    obtain s | s : Side = 0 ∨ Side = 1 := ω[Side_lt]
    all_goals simp [s] at k ⊢
    --> k : src Δ - Sv (Misc 1) / 1152921504606846976 + cf (GR rho) < 0
    --> ⊢ Δ ≤ … ∧ Problem.lowest Big.L (-1) ≤ 2 + Problem.lowest Big.L 1
    exacts [⟨by linarith [h1 k], by linarith⟩, ⟨by linarith, by linarith [h2 (by linarith)]⟩]
  have h := (eventually_ge_atTop 1000).mono fun n h => this (n + 1) ω[h]
  --> h : ∀ᶠ (x : ℕ) in atTop, Problem.lowest (x + 1) (-1) - Problem.lowest (x + 1) 1 ∈ Set.Icc (if Side = 0 then Δ else -2) (if Side = 0 then 2 else Δ)
  exact ⟨le_limsup_of_frequently_le (h.mono fun _ => (·.1)).frequently ⟨_, h.mono fun _ => (·.2)⟩,
    limsup_le_of_le (isCoboundedUnder_le_of_eventually_le _ (h.mono fun _ => (·.1))) (h.mono fun _ => (·.2))⟩
theorem main : Facts → Lower (1.085204973737972977687604725360870361328125) := fun h => by
  --> ⊢ Lower 1.085204973737972977687604725360870361328125
  have := @bracket ⟨h⟩
  --> this : (if Side = 0 then Δ else -2) ≤ value ∧ value ≤ if Side = 0 then 2 else Δ
  norm_num [Side_d, Δ, GapN_d, Lower, Upper] at this ⊢; /-> this : 4772781948581 / 4398046511104 ≤ value ∧ value ≤ 2  ⊢ 4772781948581 / 4398046511104 ≤ value -/ linarith

end
end
```

## Numerical facts for the upper bound

The proof assumes some finite numerical facts, as the proposition `Facts`, with their definitions in the namespace `Numerics`. They were checked in ball arithmetic by a generated program, which isn't shown.

Some assertions are random. `Passes d` says that those hold for a draw `d` of independent uniform numbers, whose law is `Chance.law`. Of them, `Facts` says only that they hold with probability above 10⁻⁹.

## Proof for the upper bound

What is the same as in the lower bound's proof, or nearly so, is left out.

```lean
-- Left out here: 800 repetitive declarations (setScoped, _aux_Proof___elabRules_tacticLets_1, _aux_Proof___elabRules_commandPace_1, …, bracket).
section
noncomputable section
open Finset
open Numerics Filter
theorem main : Facts → Upper (1.0852049740100255803554318845272064208984375) := fun h => by
  --> ⊢ Upper 1.0852049740100255803554318845272064208984375
  have := @bracket ⟨h⟩
  --> this : (if Side = 0 then Δ else -2) ≤ value ∧ value ≤ if Side = 0 then 2 else Δ
  norm_num [Side_d, Δ, GapN_d, Lower, Upper] at this ⊢; /-> this : -2 ≤ value ∧ value ≤ 9545563899555 / 8796093022208  ⊢ value ≤ 9545563899555 / 8796093022208 -/ linarith

end
end
```
